# BeH₆: mass polarisation: bounds proved in Lean

## Problem

I want rigorous lower and upper bounds on the correlation of the electrons' momenta, which sets the specific mass shift, in the ground state of the complex (H₂)₂·BeH₂. That is the mean of pᵢ · pⱼ summed over the pairs of electrons, in atomic units. The Hamiltonian is the nonrelativistic Coulomb one, with fixed point nuclei, whose positions the Lean file below gives in bohr. If the lowest level is degenerate, I want the least value over its real wave functions.

## Result

The exact value is between -4.7345 and 18.1695.

## The claim in Lean 4

```lean
import Mathlib

open MeasureTheory

abbrev Space := EuclideanSpace ℝ (Fin 3)

/-- `N` quantum particles: their masses, their potential energy, and a condition on their wave function. -/
structure Particles (N : ℕ) where
  mass : Fin N → ℝ
  potential : (Fin N → Space) → ℝ
  Allowed : ((Fin N → Space) → ℝ) → Prop

def Particles.IsState {N : ℕ} (S : Particles N) (ψ : (Fin N → Space) → ℝ) : Prop :=
  ContDiff ℝ (⊤ : ℕ∞) ψ ∧ HasCompactSupport ψ ∧ S.Allowed ψ ∧ ∫ x, ψ x ^ 2 = 1

noncomputable def kinetic {N : ℕ} (mass : Fin N → ℝ) (ψ : (Fin N → Space) → ℝ)
    (x : Fin N → Space) : ℝ :=
  ∑ i, ∑ k, fderiv ℝ ψ x (Pi.single i (EuclideanSpace.single k 1)) ^ 2 / (2 * mass i)

noncomputable def Particles.energy {N : ℕ} (S : Particles N) (ψ : (Fin N → Space) → ℝ) : ℝ :=
  ∫ x, (kinetic S.mass ψ x + S.potential x * ψ x ^ 2)

noncomputable def Particles.groundEnergy {N : ℕ} (S : Particles N) : ℝ :=
  sInf (S.energy '' {ψ | S.IsState ψ})

/-- The Pauli principle for electrons, of which the first `up` have spin up and the rest spin down. -/
def Pauli {N : ℕ} (up : ℕ) (ψ : (Fin N → Space) → ℝ) : Prop :=
  ∀ i j : Fin N, i ≠ j → (i.val < up ↔ j.val < up) → ∀ x, ψ (x ∘ Equiv.swap i j) = -ψ x

/-- The Coulomb energy of electrons at `x`, among nuclei given as (charge, position). -/
noncomputable def coulomb {N : ℕ} (nuclei : List (ℝ × Space)) (x : Fin N → Space) : ℝ :=
  ∑ i, ((∑ j ∈ Finset.Iio i, 1 / ‖x i - x j‖) - (nuclei.map fun n => n.1 / ‖x i - n.2‖).sum)

/-- The Coulomb repulsion of the nuclei, with each pair counted once. -/
noncomputable def nuclearRepulsion : List (ℝ × Space) → ℝ
  | [] => 0
  | n :: rest => (rest.map fun m => n.1 * m.1 / ‖n.2 - m.2‖).sum + nuclearRepulsion rest

/-- `N` electrons, `up` of them with spin up, among fixed nuclei. -/
noncomputable def molecule (N up : ℕ) (nuclei : List (ℝ × Space)) : Particles N where
  mass _ := 1
  potential x := coulomb nuclei x + nuclearRepulsion nuclei
  Allowed := Pauli up

/-- The same particles, with a further condition on their wave function. -/
def Particles.restrict {N : ℕ} (S : Particles N) (P : ((Fin N → Space) → ℝ) → Prop) : Particles N :=
  { S with Allowed := fun ψ => S.Allowed ψ ∧ P ψ }

/-- The same particles, with `V` added to their potential energy. -/
def Particles.perturb {N : ℕ} (S : Particles N) (V : (Fin N → Space) → ℝ) : Particles N :=
  { S with potential := fun x => S.potential x + V x }

/-- The energy levels, by the min-max principle. They are counted from 0, with multiplicity. -/
noncomputable def Particles.level {N : ℕ} (S : Particles N) (k : ℕ) : ℝ :=
  sInf {E | ∃ ψ : Fin (k + 1) → (Fin N → Space) → ℝ, ∀ c : Fin (k + 1) → ℝ, ∑ a, c a ^ 2 = 1 →
    S.IsState (∑ a, c a • ψ a) ∧ S.energy (∑ a, c a • ψ a) ≤ E}

noncomputable def mean {N : ℕ} (f ψ : (Fin N → Space) → ℝ) : ℝ :=
  ∫ x, f x * ψ x ^ 2

/-- The value of `A` in the ground state, or its least value if there are several: the lower limit of
`A ψ` as the energy of `ψ` tends to the lowest. -/
noncomputable def Particles.groundValue {N : ℕ} (S : Particles N) (A : ((Fin N → Space) → ℝ) → ℝ) : ℝ :=
  sSup {a | ∃ ε > 0, ∀ ψ, S.IsState ψ → S.energy ψ ≤ S.groundEnergy + ε → a ≤ A ψ}

/-- The mean of pᵢ · pⱼ, summed over the pairs of electrons. -/
noncomputable def momentumCorrelation {N : ℕ} (ψ : (Fin N → Space) → ℝ) : ℝ :=
  ∫ x, ∑ i, ∑ j ∈ Finset.Iio i, ∑ k,
    fderiv ℝ ψ x (Pi.single i (EuclideanSpace.single k 1)) *
      fderiv ℝ ψ x (Pi.single j (EuclideanSpace.single k 1))

noncomputable def nuclei : List (ℝ × Space) :=
  [(1, !₂[-0.067, -3.563, -4.252]), (1, !₂[-0.067, -2.826, -2.977]), (1, !₂[0.067, 3.563, -4.252]),
   (1, !₂[0.067, 2.826, -2.977]), (4, !₂[0, 0, 2.414]), (1, !₂[-0.178, 2.411, 2.401]),
   (1, !₂[0.178, -2.411, 2.401])]

noncomputable def quantity : ℝ :=
  (molecule 10 5 nuclei).groundValue momentumCorrelation

def Claim (bound : ℝ) : Prop :=
  bound ≤ quantity
```

## Numerical facts

These assertions were checked in ball arithmetic. The proof assumes them, as the proposition `Facts` about exact real numbers, with their definitions in the namespace `Numerics`. A body of `...` stands for an array in the certificate.

```python
bits = 64

# ---------- Gaussians exp(-ex |x - cx|^2) and their integrals ----------
def sz(i: Nat) -> Nat: ...
def ex(j: Nat) -> Real: ...
def cfree(j: Nat, k: Nat) -> Real: ...
def cnuc(j: Nat) -> Nat: ...
nA = sz(0)
assert all(0 < ex(j) for j in range(nA))
spi = sqrt(pi)
p32 = pi * spi

def nuZ(a: Nat) -> Real:
    return 4 if a == 4 else 1

@table(7, 3)
def nuR(a: Nat, k: Nat) -> Real:
    return ((-0.067 if a < 2 else 0.067 if a < 4 else 0 if a == 4 else -0.178 if a == 5 else 0.178) if k == 0 else
            (-3.563 if a == 0 else -2.826 if a == 1 else 3.563 if a == 2 else 2.826 if a == 3 else 0 if a == 4 else 2.411 if a == 5 else -2.411) if k == 1 else
            (-4.252 if a == 0 else -2.977 if a == 1 else -4.252 if a == 2 else -2.977 if a == 3 else 2.414 if a == 4 else 2.401))

@table(nA, 3)
def cx(j: Nat, k: Nat) -> Real:
    return nuR(cnuc(j), k) if cnuc(j) < 7 else cfree(j, k)

def sq3(x: Real, y: Real, z: Real) -> Real:
    return x * x + y * y + z * z

def de(i: Nat, j: Nat) -> Real:
    return real(1) if i == j else real(0)

def dN(a: Nat, b: Nat) -> Real:
    return sq3(nuR(a, 0) - nuR(b, 0), nuR(a, 1) - nuR(b, 1), nuR(a, 2) - nuR(b, 2))

enuc = sum(nuZ(b) * nuZ(a) / sqrt(dN(b, a)) for a in range(7) for b in range(a))

def volu(a: Real) -> Real:
    return pi / a * sqrt(pi / a)

hsp = spi / 2

# b0, b1, b2 are the integrals of u^(2n) exp(-d u^2) from 0 to 1/sqrt(s).
def b0(d: Real, s: Real) -> Real:
    t = d / s
    return hsp * erf(sqrt(t)) / sqrt(d) if 0.00123 < t else boys(0, t) / sqrt(s)

def b1(d: Real, s: Real) -> Real:
    return (b0(d, s) - exp(-d / s) / sqrt(s)) / (2 * d) if 0.123 < d / s else boys(1, d / s) / sqrt(s) ** 3

def b2(d: Real, s: Real) -> Real:
    return (3 * b1(d, s) - exp(-d / s) / sqrt(s) ** 3) / (2 * d) if 1.23 < d / s else boys(2, d / s) / sqrt(s) ** 5

def dG(i: Nat, j: Nat) -> Real:
    return sq3(cx(i, 0) - cx(j, 0), cx(i, 1) - cx(j, 1), cx(i, 2) - cx(j, 2))

def rex(i: Nat, j: Nat) -> Real:
    return ex(i) * ex(j) / (ex(i) + ex(j))

@table(nA, nA)
def ov(i: Nat, j: Nat) -> Real:
    return exp(-rex(i, j) * dG(i, j)) * volu(ex(i) + ex(j))

@table(nA, nA)
def ps(i: Nat, j: Nat) -> Real:
    return 1 / (ex(i) + ex(j))

@table(nA, nA, 3)
def pc(i: Nat, j: Nat, k: Nat) -> Real:
    return cx(i, k) + ex(j) * ps(i, j) * (cx(j, k) - cx(i, k))

def kn(i: Nat, j: Nat) -> Real:
    return rex(i, j) * (6 - 4 * rex(i, j) * dG(i, j)) * ov(i, j)

def dr(k: Nat, i: Nat, j: Nat) -> Real:
    return -2 * rex(i, j) * (cx(i, k) - cx(j, k)) * ov(i, j)

def dr2(k: Nat, l: Nat, i: Nat, j: Nat) -> Real:
    return (2 * rex(i, j) * de(k, l) - 4 * rex(i, j) ** 2 * (cx(i, k) - cx(j, k)) * (cx(i, l) - cx(j, l))) * ov(i, j)

def dNP(a: Nat, i: Nat, j: Nat) -> Real:
    return sq3(nuR(a, 0) - pc(i, j, 0), nuR(a, 1) - pc(i, j, 1), nuR(a, 2) - pc(i, j, 2))

def dPP(i: Nat, j: Nat, k: Nat, l: Nat) -> Real:
    return sq3(pc(i, j, 0) - pc(k, l, 0), pc(i, j, 1) - pc(k, l, 1), pc(i, j, 2) - pc(k, l, 2))

# ---------- The trial function: five strongly orthogonal geminals ----------
oT = sz(1)
nT = sz(2)
mT = sz(3)
assert oT + nT <= nA
def tC0(p: Nat, j: Nat) -> Real: ...
def town(p: Nat) -> Nat: ...
def tamp(p: Nat) -> Real: ...

@table(mT, mT)
def tS(p: Nat, q: Nat) -> Real:
    return sum(tC0(p, i) * sum(tC0(q, j) * ov(oT + i, oT + j) for j in range(nT)) for i in range(nT))

@table(mT, mT)
def tU(j: Nat, i: Nat) -> Real:
    return tS(j, i) - sum(tU(k, j) / tU(k, k) * tU(k, i) for k in range(j))

@table(mT, nT)
def tE(j: Nat, i: Nat) -> Real:
    return tC0(j, i) - sum(tU(k, j) / tU(k, k) * tE(k, i) for k in range(j))

assert all(0 < tU(j, j) for j in range(mT))

@table(mT, nT)
def tC(j: Nat, i: Nat) -> Real:
    return tE(j, i) / sqrt(tU(j, j))

def tw0(k: Nat, p: Nat) -> Real:
    return tamp(p) if p < mT and town(p) == k else 0

@table(5)
def tn(k: Nat) -> Real:
    return sum(tw0(k, p) * tw0(k, p) for p in range(mT))

assert all(0 < tn(k) for k in range(5))

@table(5, mT)
def tw(k: Nat, p: Nat) -> Real:
    return tw0(k, p) / sqrt(tn(k))

@table(nT, nT, 5)
def tG(i: Nat, j: Nat, k: Nat) -> Real:
    return sum(tw(k, p) * tC(p, i) * tC(p, j) for p in range(mT))

@table(nT, nT, 5)
def tD(i: Nat, j: Nat, k: Nat) -> Real:
    return sum(tw(k, p) ** 2 * tC(p, i) * tC(p, j) for p in range(mT))

@table(nT, nT, 5)
def tO(i: Nat, j: Nat, k: Nat) -> Real:
    return sum((sum(tw(l, p) ** 2 for l in range(5)) - tw(k, p) ** 2) * tC(p, i) * tC(p, j) for p in range(mT))

@table(nT, nT)
def tq(i: Nat, j: Nat) -> Real:
    return (2 - de(i, j)) * ov(oT + i, oT + j)

def tW(i: Nat, j: Nat, k: Nat, l: Nat) -> Real:
    return (sum(tD(i, j, g) * tO(k, l, g) for g in range(5)) * 4 +
            sum(tG(i, k, g) * tG(j, l, g) + tG(i, l, g) * tG(j, k, g) - tD(i, k, g) * tO(j, l, g) - tD(i, l, g) * tO(j, k, g) for g in range(5)))

tE1 = sum(sum(tD(i, j, g) for g in range(5)) * (kn(oT + i, oT + j) - 4 / spi * ov(oT + i, oT + j) *
          sum(nuZ(a) * b0(dNP(a, oT + i, oT + j), ps(oT + i, oT + j)) for a in range(7))) for i in range(nT) for j in range(nT))

@table(nT, nT)
def tRow(i: Nat, k: Nat) -> Real:
    return sum(tq(i, j) * sum(tq(k, l) * tW(i, j, k, l) * b0(dPP(oT + i, oT + j, oT + k, oT + l), ps(oT + i, oT + j) + ps(oT + k, oT + l))
               for l in range(k + 1)) for j in range(i + 1)) if k <= i else 0

Etrial = show(tE1 + sum((2 - de(i, k)) * tRow(i, k) for i in range(nT) for k in range(i + 1)) / spi + enuc)

# ---------- Radial inequalities ----------
# The Gaussians below nU make the orbitals. The next nC carry potentials: nY of them have a correcting
# operator, nH a Hartree charge, nW any coefficient, and those from n0 on a weight in Poincare's inequality.
nU = sz(4)
nY = sz(5)
nH = sz(6)
nW = sz(7)
n0 = sz(8)
nG = sz(9)
nK = sz(10)
nC = n0 + nG
assert nY <= nH and nH <= nW and nW <= nC and nU + nC <= nA
def kal(k: Nat) -> Real: ...
def kco(k: Nat) -> Real: ...
def rco(k: Nat) -> Real: ...
def yk(k: Nat) -> Nat: ...
def qh(k: Nat) -> Real: ...
def qn(a: Nat, k: Nat) -> Real: ...
def t0(a: Nat) -> Real: ...
def cst(a: Nat) -> Real: ...

def rpol(r: Real) -> Real:
    return rco(2) + r * (rco(3) + r * (rco(4) + r * (rco(5) + r * rco(6))))

def wker(r: Real) -> Real:
    return sum(kco(k) * exp(-kal(k) * r ** 2) for k in range(nK))

def wpt(i: Nat) -> Real:
    return 3 * (exp(i / 50000) - 1)

assert all(0 < kal(k) and 0 < kco(k) for k in range(nK)) and all(0 < rco(k + 2) for k in range(5))
assert all(wker(wpt(i)) * (1 + wpt(i + 1) * rpol(wpt(i))) <= rpol(wpt(i)) for i in range(sz(11)))
assert 1 <= wpt(sz(11)) * rco(2) and 2 * sum(kco(k) / kal(k) for k in range(nK)) <= wpt(sz(11))
assert all(yk(k) < nK and ex(nU + k) == kal(yk(k)) for k in range(nH))

def npt(a: Nat, i: Nat) -> Real:
    return exp(i / 400) / (2 / spi * t0(a))

def ntan(a: Nat, m: Real, r: Real) -> Real:
    return cst(a) + sum(qn(a, k) * (exp(-ex(nU + k) * m) * (1 - ex(nU + k) * (r ** 2 - m))) if 0 < qn(a, k) else 0 for k in range(nW))

assert all(0 < t0(a) and nuZ(a) / npt(a, sz(12)) <= cst(a) and
           all(qn(a, k) == 0 or (0 < qn(a, k) and cnuc(nU + k) == a) for k in range(nW)) for a in range(7))
assert all(nuZ(a) / npt(a, i + j) <= ntan(a, npt(a, i) * npt(a, i + 1), npt(a, i + j)) for a in range(7) for i in range(sz(12)) for j in range(2))

@table(nW)
def wc(k: Nat) -> Real:
    return (qh(k) if k < nH else 0) - sum(qn(a, k) for a in range(7))

# ---------- Pointwise inequalities in space ----------
def pth(s: Nat, k: Nat) -> Real: ...
def pka(s: Nat) -> Nat: ...
def ptop(s: Nat) -> Nat: ...
def cP(s: Nat, k: Nat) -> Nat: ...
def cN(s: Nat, k: Nat) -> Nat: ...
def cT(s: Nat, k: Nat) -> Nat: ...
def gax(g: Nat) -> Nat: ...
def goff(g: Nat) -> Nat: ...
def glen(g: Nat) -> Nat: ...
def gx(i: Nat) -> Real: ...
def UP(i: Nat, k: Nat) -> Nat: ...
def LO(i: Nat, k: Nat) -> Nat: ...
def gy(s: Nat, i: Nat) -> Nat: ...
def gz(s: Nat, i: Nat, j: Nat) -> Nat: ...
nGr = sz(13)

def reqU(e: Real, a: Real, b: Real, x: Real) -> Real:
    return exp(e * (b - a) ** 2 / 4 - e * x ** 2) if e * (b - a) ** 2 < 1.2 else exp(-e * max(max(a, -b), 0) ** 2)

def reqL(e: Real, a: Real, b: Real, x: Real) -> Real:
    m = (a + b) / 2
    return exp(-e * m ** 2) * (1 - 2 * e * m * (x - m) - e * (b - a) ** 2 / 4) if e * (b - a) * (abs(m) + (b - a) / 4) < 0.999 else 0

assert all(8192 * reqU(ex(nU + k), gx(goff(g) + i) - cx(nU + k, gax(g)), gx(goff(g) + (i + 1)) - cx(nU + k, gax(g)), gx(goff(g) + (i + j)) - cx(nU + k, gax(g))) <= UP(goff(g) + (i + j), k) and
           LO(goff(g) + (i + j), k) <= 8192 * reqL(ex(nU + k), gx(goff(g) + i) - cx(nU + k, gax(g)), gx(goff(g) + (i + 1)) - cx(nU + k, gax(g)), gx(goff(g) + (i + j)) - cx(nU + k, gax(g)))
           for k in range(nC) for g in range(nGr) for i in range(glen(g)) for j in range(2))
assert all(gx(goff(g)) <= cx(nU + k, gax(g)) and cx(nU + k, gax(g)) <= gx(goff(g) + glen(g)) and
           all(LO(goff(g) + j * glen(g), k) == 0 and 8192 * exp(-ex(nU + k) * (gx(goff(g) + j * glen(g)) - cx(nU + k, gax(g))) ** 2) <= UP(goff(g) + j * glen(g), k) for j in range(2))
           for k in range(nC) for g in range(nGr))

def column(s: Nat, i: Nat, j: Nat, g: Nat) -> Nat:
    @table(nC)
    def xN(k: Nat) -> Nat:
        return cN(s, k) * UP(i, k) * UP(j, k)
    @table(nC)
    def xP(k: Nat) -> Nat:
        return cP(s, k) * LO(i, k) * LO(j, k)
    @table(nC)
    def xT(k: Nat) -> Nat:
        return cT(s, k) * UP(i, k) * UP(j, k)
    o = goff(g)
    return sum(0 if sum(xN(k) * UP(o + l, k) for k in range(nW)) <= pka(s) * 549755813888 + sum(xP(k) * LO(o + l, k) for k in range(nC)) and
               sum(xT(k) * UP(o + l, k) for k in range(nC)) <= ptop(s) * 549755813888 else 1 for l in range(glen(g) + 1))

assert 0 < nGr and gax(0) == 0 and all(gy(s, i) < nGr and gax(gy(s, i)) == 1 and
       all(gz(s, i, j) < nGr and gax(gz(s, i, j)) == 2 and column(s, goff(0) + i, goff(gy(s, i)) + j, gz(s, i, j)) == 0 for j in range(glen(gy(s, i)) + 1))
       for s in range(2) for i in range(glen(0) + 1))
assert all(0 <= pth(s, k) and (n0 <= k or pth(s, k) == 0) and 16384 * pth(s, k) <= cT(s, k) and
           cP(s, k) <= 16384 * (pth(s, k) * ex(nU + k)) + (16384 * wc(k) + cN(s, k) if k < nW else 0) for s in range(2) for k in range(nC))

# ---------- Orthonormal orbitals ----------
nB = sz(14)
n = sz(15)
assert 5 <= n and n <= nB and nB <= nU
def oC0(p: Nat, j: Nat) -> Real: ...

@table(nU, nU)
def oS1(q: Nat, i: Nat) -> Real:
    return sum(oC0(q, j) * ov(i, j) for j in range(nU))

@table(nU, nU)
def oS(j: Nat, i: Nat) -> Real:
    return sum(oC0(j, k) * oS1(i, k) for k in range(nU))

@table(nU, nU)
def oU(j: Nat, i: Nat) -> Real:
    return oS(j, i) - sum(oU(k, j) / oU(k, k) * oU(k, i) for k in range(j))

@table(nU, nU)
def oV(j: Nat, i: Nat) -> Real:
    return de(j, i) - sum(oU(k, j) / oU(k, k) * oV(k, i) for k in range(j))

@table(nU, nU)
def oN(j: Nat, i: Nat) -> Real:
    return oV(j, i) / sqrt(oU(j, j))

@table(nU, nU)
def oC(j: Nat, i: Nat) -> Real:
    return sum(oN(j, k) * oC0(k, i) for k in range(nU))

assert all(0 < oU(j, j) for j in range(nU)) and all(j < nB or oC(p, j) == 0 for p in range(nB) for j in range(nU))

# ---------- The short-range repulsion ----------
nP = sz(16)
nE = sz(17)
nZ = nP + nE
def pa(a: Nat) -> Nat: ...
def qa(a: Nat) -> Nat: ...
def th(e: Nat, p: Nat, q: Nat) -> Real: ...
def Rd(g: Nat, a: Nat, b: Nat) -> Real: ...
def Yd(g: Nat, b: Nat, a: Nat) -> Real: ...
tsp = 2 / spi

def rval(s: Real, d: Real) -> Real:
    m = tsp * b0(d, s)
    s2 = s * s
    m1 = (d + 0.5 * s) * m + exp(-d / s) * sqrt(s) / spi
    m2 = d + 1.5 * s
    m3 = (d + 2.5 * s) * m1 - 0.5 * s2 * m
    m4 = (d + 3.5 * s) * m2 - 1.5 * s2
    return m1 + rco(2) * m2 + rco(3) * m3 + rco(4) * m4 + rco(5) * ((d + 4.5 * s) * m3 - 3 * s2 * m1) + rco(6) * ((d + 5.5 * s) * m4 - 5 * s2 * m2)

@table(nB, nB)
def tri(i: Nat, j: Nat) -> Nat:
    return max(i, j) * (max(i, j) + 1) // 2 + min(i, j)

nTri = nB * (nB + 1) // 2
assert all(pa(tri(i, j)) == max(i, j) and qa(tri(i, j)) == min(i, j) for i in range(nB) for j in range(nB))

@table(nTri, nTri)
def RT(a: Nat, b: Nat) -> Real:
    return ov(pa(a), qa(a)) * ov(pa(b), qa(b)) * rval(ps(pa(a), qa(a)) + ps(pa(b), qa(b)), dPP(pa(a), qa(a), pa(b), qa(b))) if b <= a else 0

def RS(a: Nat, b: Nat) -> Real:
    return RT(max(a, b), min(a, b))

@table(nTri, nB, n)
def R1(a: Nat, k: Nat, p: Nat) -> Real:
    return sum(oC0(p, l) * RS(a, tri(k, l)) for l in range(nB))

@table(nP, nTri)
def R2(b: Nat, a: Nat) -> Real:
    return sum(oC0(pa(b), k) * R1(a, k, qa(b)) for k in range(nB))

@table(nP, nB, n)
def R3(b: Nat, k: Nat, p: Nat) -> Real:
    return sum(oC0(p, l) * R2(b, tri(k, l)) for l in range(nB))

@table(nP, nP)
def R4(b: Nat, a: Nat) -> Real:
    return sum(oC0(pa(a), k) * R3(b, k, qa(a)) for k in range(nB))

assert all(tri(p, q) < nP for p in range(n) for q in range(n)) and all(pa(a) < n and qa(a) <= pa(a) and tri(pa(a), qa(a)) == a for a in range(nP))

@table(nE, nB, nB)
def th1(e: Nat, p: Nat, j: Nat) -> Real:
    return sum(th(e, p, q) * oC0(q, j) for q in range(nB))

@table(nE, nB, nB)
def th2(e: Nat, i: Nat, j: Nat) -> Real:
    return sum(oC0(p, i) * th1(e, p, j) for p in range(nB))

@table(nB, nB, nE)
def RE1(k: Nat, l: Nat, e: Nat) -> Real:
    return sum(th2(e, i, j) * RS(tri(i, k), tri(j, l)) for i in range(nB) for j in range(nB))

@table(nE, nB, nB)
def RE2(e: Nat, k: Nat, s: Nat) -> Real:
    return sum(oC0(s, l) * RE1(k, l, e) for l in range(nB))

@table(nE, nB, nB)
def RE(e: Nat, r: Nat, s: Nat) -> Real:
    return sum(oC0(r, k) * RE2(e, k, s) for k in range(nB))

def sn(g: Nat) -> Real:
    return real(1) if g == 0 else -1

def RZ(g: Nat, a: Nat, b: Nat) -> Real:
    return (R4(tri(pa(a), pa(b)), tri(qa(a), qa(b))) + sn(g) * R4(tri(pa(a), qa(b)), tri(qa(a), pa(b))) if a < nP else
            RE(a - nP, pa(b), qa(b)) + sn(g) * RE(a - nP, qa(b), pa(b)) if b < nP else
            sum(th(b - nP, r, s) * (RE(a - nP, r, s) + sn(g) * RE(a - nP, s, r)) for r in range(nB) for s in range(nB)))

@table(2, nZ, nZ)
def Ru(g: Nat, a: Nat, b: Nat) -> Real:
    return Rd(g, max(a, b), min(a, b))

def Rw(g: Nat, a: Nat) -> Real: ...

def Rdiff(g: Nat, a: Nat, b: Nat) -> Real:
    return Ru(g, a, b) - RZ(g, max(a, b), min(a, b))

assert all(0 < Rw(g, a) and sum(abs(Rdiff(g, a, b)) * Rw(g, b) for b in range(nZ)) <= 2 * Rdiff(g, a, a) * Rw(g, a) for g in range(2) for a in range(nZ))

@table(2, nP, nZ)
def RY(g: Nat, c: Nat, a: Nat) -> Real:
    return sum(Ru(g, a, b) * Yd(g, c, b) for b in range(nZ))

@table(2, nP, nP)
def YRY(g: Nat, c: Nat, d: Nat) -> Real:
    return sum(Yd(g, c, a) * RY(g, d, a) for a in range(nZ))

def sgp(g: Nat, r: Nat, s: Nat) -> Real:
    return sn(g) if r < s else 1

def Yc(g: Nat, a: Nat, r: Nat, s: Nat) -> Real:
    return sgp(g, r, s) * Yd(g, tri(r, s), a)

def par(i: Nat) -> Real: ...

# The pair functions use the orbitals before orthonormalisation, which moves each by at most par(4).
assert (all((r < 5 and s < 5) or Yd(g, tri(r, s), nP + e) == 0 for g in range(2) for e in range(nE) for r in range(n) for s in range(n)) and 0 < par(4) and par(4) < 0.01 and
        all(all(j < nB or oC0(p, j) == 0 for j in range(nU)) and
            sum(oS(k, l) * ((de(p, k) - oN(p, k)) * (de(p, l) - oN(p, l))) for k in range(nU) for l in range(nU)) <= par(4) ** 2 for p in range(nB)))

def Wbaz(p: Nat, q: Nat, r: Nat, s: Nat) -> Real:
    return sum(((1 if q <= p else 0) + (sn(g) if p <= q else 0)) * Yc(g, tri(p, q), r, s) - sgp(g, p, q) * sgp(g, r, s) * YRY(g, tri(p, q), tri(r, s)) for g in range(2))

@table(nB, nB, 5, 5)
def Theta(p: Nat, q: Nat, i: Nat, j: Nat) -> Real:
    return sum((th(e, p, q) + sn(g) * th(e, q, p)) * Yc(g, nP + e, i, j) for g in range(2) for e in range(nE))

Sabs = (sum(abs(Wbaz(p, q, r, s)) for p in range(n) for q in range(n) for r in range(n) for s in range(n)) +
        sum(abs(Theta(p, q, i, j)) for p in range(nB) for q in range(nB) for i in range(5) for j in range(5)))

# ---------- Squares that absorb the pair functions outside the active orbitals ----------
nX = sz(18)
def chi(d: Nat, x: Nat, p: Nat) -> Real: ...
def tu(d: Nat, x: Nat, i: Nat, j: Nat, q: Nat) -> Real: ...
def om(d: Nat, x: Nat, i: Nat, j: Nat) -> Real: ...
assert all(0 < om(d, x, i, j) for d in range(2) for x in range(nX) for i in range(5) for j in range(5))

@table(2, nB, nB, 5, 5)
def Src(d: Nat, p: Nat, q: Nat, i: Nat, j: Nat) -> Real:
    return sum(chi(d, x, p) * tu(d, x, i, j, q) for x in range(nX))

def Res(d: Nat, p: Nat, q: Nat, i: Nat, j: Nat) -> Real:
    return Theta(p, q, i, j) - Src(d, p, q, i, j) - Src(d, q, p, j, i)

@table(2, nX)
def oms(d: Nat, x: Nat) -> Real:
    return sum(om(d, x, i, j) for i in range(5) for j in range(5))

@table(2, nB, nB)
def Eps(d: Nat, p: Nat, q: Nat) -> Real:
    return sum(chi(d, x, p) * chi(d, x, q) + 4 * oms(d, x) * sum(tu(d, x, i, j, p) * tu(d, x, i, j, q) / om(d, x, i, j) for i in range(5) for j in range(5)) for x in range(nX))

@table(2, 5, 5, 5, 5)
def Cost(d: Nat, i: Nat, j: Nat, k: Nat, l: Nat) -> Real:
    return sum(tu(d, x, i, j, q) * tu(d, x, k, l, q) for x in range(nX) for q in range(nB))

# ---------- The long-range repulsion ----------
def yd(k: Nat, p: Nat, q: Nat) -> Real: ...

@table(nY, n, n)
def yy(k: Nat, p: Nat, q: Nat) -> Real:
    return yd(k, p, q) - yd(k, q, p)

@table(nH, nH)
def KH(k: Nat, l: Nat) -> Real:
    return exp(-ex(nU + k) * dG(nU + k, nU + l)) / kco(yk(k)) if yk(l) == yk(k) else 0

@table(nY, n, n)
def Ky(k: Nat, p: Nat, q: Nat) -> Real:
    return sum(KH(k, l) * yy(l, p, q) for l in range(nY))

@table(n, n, n, n)
def ZY(p: Nat, q: Nat, r: Nat, s: Nat) -> Real:
    return sum(yy(k, p, q) * Ky(k, r, s) for k in range(nY))

Ehar = 5 * sum(kco(k) for k in range(nK)) + sum(KH(k, l) * (qh(k) * qh(l)) for k in range(nH) for l in range(nH)) / 2

# ---------- The momentum ----------
def lam(d: Nat) -> Real: ...
def Dd(k: Nat, p: Nat, q: Nat) -> Real: ...
def gd(d: Nat, k: Nat, p: Nat, q: Nat) -> Real: ...
def hd(k: Nat, p: Nat, q: Nat) -> Real: ...
def MB(q: Nat, p: Nat, r: Nat) -> Real: ...
def MA(d: Nat, c: Nat, p: Nat, r: Nat) -> Real: ...
def LamC(d: Nat, c: Nat) -> Real: ...
def Lam(q: Nat) -> Real: ...
eta = par(1)
kpr = par(2)
sdr = par(3)

def ss(d: Nat) -> Real:
    return 0 if d == 0 else par(0)

assert 0 < lam(0) and lam(1) < 0 and 0 < lam(1) / 2 + par(0) and 0 < eta and 0 < kpr and 0 < sdr

def DA(k: Nat, p: Nat, q: Nat) -> Real:
    return Dd(k, p, q) - Dd(k, q, p) if p < n and q < n else 0

def gA(d: Nat, k: Nat, p: Nat, q: Nat) -> Real:
    return gd(d, k, p, q) + gd(d, k, q, p) if p < n and q < n else 0

def gR(k: Nat, p: Nat, q: Nat) -> Real:
    return hd(k, p, q) + hd(k, q, p) if p < nB and q < nB else 0

@table(2, 3, n, n)
def gK(d: Nat, k: Nat, p: Nat, q: Nat) -> Real:
    return gA(d, k, p, q) + lam(d) / 2 * DA(k, p, q)

# An electron's one-body bound depends on whether its partner is in an occupied, another active, or any other orbital.
def kind(b: Nat) -> Nat:
    return 0 if b < 5 else 1 if b < n else 2

assert all(LamC(d, c) <= Lam(d if c == 0 else 2 * d) and psd(nB, lambda p, r: MB(d if c == 0 else 2 * d, p, r) + (Lam(d if c == 0 else 2 * d) - LamC(d, c)) * de(p, r)
           - Eps(d, p, r) - (MA(d, c, p, r) if p < n and r < n else 0)) for d in range(2) for c in range(3))

# ---------- The sum of squares in the active orbitals ----------
def cls(p: Nat, q: Nat) -> Nat: ...
def rk(d: Nat, f: Nat) -> Nat: ...
def LI(d: Nat, f: Nat, p: Nat, q: Nat, r: Nat) -> Nat: ...
def Lsc(d: Nat, f: Nat, p: Nat, q: Nat) -> Real: ...
def L0(d: Nat, r: Nat) -> Real: ...
def LN(d: Nat, f: Nat, p: Nat, r: Nat) -> Real: ...
def LS(d: Nat) -> Real: ...

def LF(d: Nat, f: Nat, p: Nat, q: Nat, r: Nat) -> Real:
    return Lsc(d, f, p, q) * (real(LI(d, f, p, q, r)) - 67108864)

@table(2, 3, n, n)
def Lsum(d: Nat, f: Nat, p: Nat, q: Nat) -> Nat:
    return sum(LI(d, f, p, q, t) for t in range(rk(d, f)))

def Lprod(d: Nat, f: Nat, p: Nat, q: Nat, r: Nat, s: Nat) -> Real:
    return Lsc(d, f, p, q) * Lsc(d, f, r, s) * (real(sum(LI(d, f, p, q, t) * LI(d, f, r, s, t) for t in range(rk(d, f))) + rk(d, f) * 67108864 * 67108864)
                                                - 67108864 * (Lsum(d, f, p, q) + Lsum(d, f, r, s)))

@table(2, 3, n, n, n, n)
def ZF(d: Nat, f: Nat, p: Nat, q: Nat, r: Nat, s: Nat) -> Real:
    return Lprod(d, f, p, q, r, s) if cls(p, q) % 2 == cls(r, s) % 2 else 0

@table(2, 2, n, n)
def ZN(d: Nat, f: Nat, p: Nat, q: Nat) -> Real:
    return sum(LN(d, f, p, t) * LN(d, f, q, t) for t in range(n))

@table(2, n, n, n, n)
def ZG(d: Nat, p: Nat, q: Nat, r: Nat, s: Nat) -> Real:
    return (sum(lam(d) / 2 * (DA(k, p, q) * DA(k, r, s)) - 1 / (lam(d) / 2 + ss(d)) * (gK(d, k, p, q) * gK(d, k, r, s)) for k in range(3))
            - 0.5 * ZY(p, q, r, s) - ZF(d, 0, p, q, r, s) + 0.5 * ZF(d, 1, p, q, r, s))

def Wtot(d: Nat, p: Nat, q: Nat, r: Nat, s: Nat) -> Real:
    return (Wbaz(p, q, r, s) + (Res(d, p, q, r, s) if r < 5 and s < 5 else 0) - (Cost(d, p, q, r, s) if p < 5 and q < 5 and r < 5 and s < 5 else 0)
            + ZG(d, r, p, q, s) + ZF(d, 1, s, p, q, r) - ZF(d, 2, p, q, r, s)
            + (ZN(d, 0, p, r) - ZN(d, 1, p, r) - LS(d) ** 2 * de(p, r)) * de(q, s)
            + 1 / 9 * ((MA(d, kind(q), p, r) - MA(d, 2, p, r)) * de(q, s)))

def Atot(d: Nat, p: Nat, q: Nat) -> Real:
    return (MA(d, 2, p, q) + de(p, q) * (LamC(d, kind(p)) - LamC(d, 2)) + sum(ZG(d, k, p, k, q) for k in range(n)) - 2 * sum(ZF(d, 1, k, p, k, q) for k in range(n))
            + sum(2 * ZF(d, 2, k, p, k, q) + 2 * ZF(d, 2, p, k, q, k) - ZF(d, 2, k, p, q, k) - ZF(d, 2, p, k, k, q) for k in range(n))
            - 9 * ZN(d, 0, p, q) + 9 * ZN(d, 1, p, q) + (2 * sum(ZN(d, 1, k, k) for k in range(n)) + 18 * LS(d) ** 2) * de(p, q))

@table(2)
def Low(d: Nat) -> Real:
    return show(enuc - Ehar - 450 * par(4) * Sabs + 10 * LamC(d, 2) - sum(L0(d, t) ** 2 for t in range(rk(d, 0)))
                - sum(4 * ZF(d, 2, p, q, p, q) - 2 * ZF(d, 2, p, q, q, p) for p in range(n) for q in range(n))
                - 20 * sum(ZN(d, 1, k, k) for k in range(n)) - 90 * LS(d) ** 2
                - 4 * sum(0 if p < n and q < n else abs(Res(d, p, q, i, j)) for p in range(nB) for q in range(nB) for i in range(5) for j in range(5)))

def Z0(d: Nat, p: Nat, q: Nat) -> Real:
    return sum(L0(d, t) * LF(d, 0, p, q, t) for t in range(rk(d, 0))) if cls(p, q) % 2 == 0 else 0

assert all(psd(n, lambda p, q: Atot(d, p, q) - 2 * Z0(d, p, q)) and psd(n * n, lambda a, b: Wtot(d, a // n, a % n, b // n, b % n) + Wtot(d, a % n, a // n, b % n, b // n)) for d in range(2))

# ---------- The one-electron inequalities ----------
@table(n, nY, nB)
def sco(p: Nat, k: Nat, j: Nat) -> Real:
    return ov(nU + k, j) * sum(yy(k, q, p) * oC(q, j) for q in range(n))

def ngf(s: Real, d: Real) -> Real:
    return exp(-d / s) / (p32 * (s * sqrt(s)))

@table(nY, nY, nB, nB)
def o4(k: Nat, l: Nat, i: Nat, j: Nat) -> Real:
    return ngf(ps(nU + k, i) + ps(nU + l, j), dPP(nU + k, i, nU + l, j)) if l <= k else 0

@table(nY, nB, n)
def NS1(k: Nat, i: Nat, q: Nat) -> Real:
    return sum((2 - de(k, l)) * sum(o4(k, l, i, j) * sco(q, l, j) for j in range(nB)) for l in range(k + 1))

@table(n, n)
def NS(p: Nat, q: Nat) -> Real:
    return sum(sco(p, k, i) * NS1(k, i, q) for k in range(nY) for i in range(nB))

# The integral of Gaussian g times the unit Gaussian charge of the product of i and j.
def o3(g: Nat, i: Nat, j: Nat) -> Real:
    return volu(ex(g)) * ngf(1 / ex(g) + ps(i, j), sq3(cx(g, 0) - pc(i, j, 0), cx(g, 1) - pc(i, j, 1), cx(g, 2) - pc(i, j, 2)))

@table(nU, nW, nU)
def o3t(g: Nat, k: Nat, j: Nat) -> Real:
    return o3(g, nU + k, j)

@table(n, nU)
def SY1(p: Nat, g: Nat) -> Real:
    return sum(sco(p, k, j) * o3t(g, k, j) for k in range(nY) for j in range(nB))

@table(nU, n)
def SY(b: Nat, p: Nat) -> Real:
    return sum(oC(b, g) * SY1(p, g) for g in range(nU))

def keep(j: Nat, k: Nat) -> Nat: ...
oW = nU + nG
oD = oW + nU
oK = oD + 3 * nB
nF = oK + nU

def fg(a: Nat) -> Nat:
    return a if a < nU else a + n0

def flen(a: Nat) -> Nat:
    return 1 if a < oW else nW

@table(oD, nW)
def fk(a: Nat, t: Nat) -> Nat:
    return 1 if a < oW else keep(a - oW, t)

@table(oD, nW)
def fq(a: Nat, t: Nat) -> Real:
    return volu(ex(fg(a))) if a < oW else wc(t) * ov(nU + t, a - oW)

@table(oD, nW)
def fs(a: Nat, t: Nat) -> Real:
    return 1 / ex(fg(a)) if a < oW else ps(nU + t, a - oW)

@table(oD, nW, 3)
def fc(a: Nat, t: Nat, k: Nat) -> Real:
    return cx(fg(a), k) if a < oW else pc(nU + t, a - oW, k)

def dF(a: Nat, t: Nat, b: Nat, u: Nat) -> Real:
    return sq3(fc(a, t, 0) - fc(b, u, 0), fc(a, t, 1) - fc(b, u, 1), fc(a, t, 2) - fc(b, u, 2))

# The Gram matrix of the fields that represent the functionals, for b <= a.
@table(nF, nF)
def Gam0(a: Nat, b: Nat) -> Real:
    i = (a - oD) % nB
    k = (a - oD) // nB
    j = (b - oD) % nB
    l = (b - oD) // nB
    return (0 if a < b else
            sum(fq(a, t) * sum(fq(b, u) * b0(dF(a, t, b, u), fs(a, t) + fs(b, u)) if fk(b, u) == 1 else 0 for u in range(flen(b))) if fk(a, t) == 1 else 0 for t in range(flen(a))) / (2 * p32) if a < oD else
            (volu(ex(i)) * sum(fq(b, u) * ((fc(b, u, k) - cx(i, k)) * b1(dF(b, u, i, 0), fs(b, u) + 1 / ex(i)) / p32) if fk(b, u) == 1 else 0 for u in range(flen(b))) if b < oD else
             volu(ex(i)) * volu(ex(j)) * (de(l, k) * b1(dG(i, j), 1 / ex(i) + 1 / ex(j)) - 2 * (cx(i, k) - cx(j, k)) * (cx(i, l) - cx(j, l)) * b2(dG(i, j), 1 / ex(i) + 1 / ex(j))) / p32) if a < oK else
            ov(fg(b), a - oK) if b < oW else
            sum(fq(b, u) * o3t(a - oK, u, b - oW) if fk(b, u) == 1 else 0 for u in range(nW)) if b < oD else
            dr(l, j, a - oK) if b < oK else kn(b - oK, a - oK))

def Gam(a: Nat, b: Nat) -> Real:
    return Gam0(max(a, b), min(a, b))

def reg(a: Nat) -> Real: ...
def Uu(a: Nat, j: Nat) -> Real: ...
assert all(0 < reg(a) for a in range(nF))

@table(nF, nF)
def Ge(b: Nat, a: Nat) -> Real:
    return Gam(a, b) + de(a, b) * reg(a)

@table(nF, nG)
def Le(b: Nat, k: Nat) -> Real:
    return Ge(b, nU + k) - sum(Gam(nU + k, oK + j) * Uu(b, j) for j in range(nU))

@table(2, nF, nG)
def Lp(s: Nat, b: Nat, k: Nat) -> Real:
    return pth(s, n0 + k) * ex(nU + (n0 + k)) / volu(ex(nU + (n0 + k))) * Le(b, k)

@table(2, nF, nF)
def PP(s: Nat, a: Nat, b: Nat) -> Real:
    return sum(Le(a, k) * Lp(s, b, k) for k in range(nG)) if b <= a else 0

@table(nF, nU)
def Ly0(b: Nat, p: Nat) -> Real:
    return sum(oC0(p, j) * Ge(b, j) for j in range(nU))

@table(nF, 3, nU)
def Lz0(b: Nat, k: Nat, p: Nat) -> Real:
    return sum(oC0(p, j) * Ge(b, oD + (k * nB + j)) for j in range(nB))

@table(nF, 3, nB)
def Lz(b: Nat, k: Nat, p: Nat) -> Real:
    return sum(oN(p, r) * Lz0(b, k, r) for r in range(nU))

@table(nU)
def drop(j: Nat) -> Real:
    return sum(0 if keep(j, k) == 1 else abs(wc(k) * ov(nU + k, j)) * sqrt(b0(0, ps(nU + k, j) + ps(nU + k, j)) / (2 * p32)) for k in range(nW))

@table(nU, nU)
def Tl(i: Nat, j: Nat) -> Real:
    return sum(nuZ(a) * tsp * (ov(i, j) * (b0(dNP(a, i, j), ps(i, j)) - b0(dNP(a, i, j), ps(i, j) + 1 / t0(a) ** 2))) for a in range(7))

@table(nU, nU)
def Wuu(i: Nat, j: Nat) -> Real:
    return sum(wc(k) * (ov(nU + k, j) * o3t(i, k, j)) for k in range(nW))

# Inequality 0 is for the lower bound, and 1 and 2 are for the upper one.
def sb(q: Nat) -> Real:
    return ss(min(q, 1)) * (9 if q == 2 else 9 * eta)

def qt(q: Nat) -> Real:
    return 1 / 2 - (lam(min(q, 1)) / 2 + ss(min(q, 1)) + sb(q))

@table(3)
def qs(q: Nat) -> Real:
    return qt(q) - ptop(q // 2) / 16384 / 2 - sum(nuZ(a) * tsp * (2 / t0(a)) for a in range(7)) - sdr

@table(3)
def qk(q: Nat) -> Real:
    return -Lam(q) - kpr - sum(cst(a) for a in range(7))

assert all(0 <= qs(q) and pka(q // 2) / 16384 <= qk(q) for q in range(3))

@table(3, nU)
def wb(q: Nat, b: Nat) -> Real:
    return sb(q) * (1 / eta if b < 5 else 1)

@table(3, nU, 3, nU)
def Gq(q: Nat, p: Nat, k: Nat, b: Nat) -> Real:
    return gA(min(q, 1), k, b, p) - ss(min(q, 1)) * DA(k, b, p) + wb(q, b) * (gR(k, b, p) - DA(k, b, p))

@table(3, nU, 3, nU)
def Hq(q: Nat, p: Nat, k: Nat, b: Nat) -> Real:
    return (ss(min(q, 1)) + wb(q, b)) * DA(k, b, p) - 2 * gA(min(q, 1), k, b, p) - 2 * wb(q, b) * gR(k, b, p)

@table(3, nU, nU)
def Mq(q: Nat, p: Nat, r: Nat) -> Real:
    return (sum(DA(k, b, p) * Hq(q, r, k, b) + gR(k, b, p) * ((ss(min(q, 1)) + wb(q, b)) * gR(k, b, r)) for k in range(3) for b in range(nU))
            + (MB(q, p, r) if p < nB and r < nB else 0)
            + (SY(p, r) if r < n else 0) - kpr * de(p, r)
            + 1 / (4 * kpr) * (NS(p, r) - sum(SY(b, p) * SY(b, r) for b in range(nU)) if p < n and r < n else 0))

def Md(q: Nat, p: Nat, r: Nat) -> Real: ...

@table(3, nU, nU)
def MN1(q: Nat, j: Nat, p: Nat) -> Real:
    return sum(Mq(q, p, r) * oN(r, j) for r in range(nU))

def MN(q: Nat, i: Nat, j: Nat) -> Real:
    return sum(oN(p, i) * MN1(q, j, p) for p in range(nU))

@table(3, nU, 3, nB)
def GN(q: Nat, i: Nat, k: Nat, b: Nat) -> Real:
    return sum(oN(p, i) * Gq(q, p, k, b) for p in range(nU))

@table(3, nF, nU)
def Zy(q: Nat, a: Nat, p: Nat) -> Real:
    return 2 * sum(GN(q, p, k, b) * Lz(a, k, b) for k in range(3) for b in range(nB)) + sum(Md(q, p, r) * Ly0(a, r) for r in range(nU))

@table(3, nU, nU)
def Auu(q: Nat, i: Nat, j: Nat) -> Real:
    return (qs(q) - qt(q)) * kn(i, j) - qk(q) * ov(i, j) + Wuu(i, j) - 2 * Gam(oW + i, oK + j) - 2 * Tl(i, j) - nU / sdr * (de(i, j) * drop(i) ** 2)

@table(3, nF, nU)
def Zu(q: Nat, a: Nat, i: Nat) -> Real:
    return 2 * ((qt(q) - qs(q)) * Ge(a, oK + i) + qk(q) * Ge(a, i) + Ge(a, oW + i)) + sum(Auu(q, i, j) * Uu(a, j) for j in range(nU))

def Big(q: Nat, a: Nat, b: Nat) -> Real:
    return (qs(q) * Ge(b, a) - PP(q // 2, max(a, b), min(a, b)) + sum(Uu(a, i) * Zu(q, b, i) for i in range(nU)) - sum(Ly0(a, p) * Zy(q, b, p) for p in range(nU))
            - sb(q) * (1 / eta - 1) * sum(Lz(a, k, i) * Lz(b, k, i) for k in range(3) for i in range(5)))

assert all(psd(nU, lambda p, r: Md(q, p, r) - MN(q, p, r)) and psd(nF, lambda a, b: Big(q, a, b)) for q in range(3))

# ---------- The result ----------
assert Etrial + 0.0000001 + lam(0) * -4.7345 <= Low(0) and Etrial + 0.0000001 + lam(1) * 18.1695 < Low(1)
```

## Proof

Comments that start with `-->` or `/->` are Lean's own output: what is new in the first goal and its hypotheses before the next tactic, apart from very long entries. In them, … is a subterm that hasn't changed since that goal or hypothesis was last shown.

```lean
noncomputable section
namespace QM
open Finset
open scoped RealInnerProductSpace

/-! ## A representation of the canonical anticommutation relations -/
abbrev SO := ℕ × Bool
def FS := Finset SO →₀ ℝ
instance : AddCommGroup FS := inferInstanceAs (AddCommGroup (Finset SO →₀ ℝ))
instance : Module ℝ FS := inferInstanceAs (Module ℝ (Finset SO →₀ ℝ))
def fb : Module.Basis (Finset SO) ℝ FS := Finsupp.basisSingleOne
def fip : FS →ₗ[ℝ] FS →ₗ[ℝ] ℝ := fb.toDual
lemma fip_b (s t) : fip (fb s) (fb t) = if s = t then 1 else 0 := fb.toDual_apply s t
lemma fip_self (u : FS) : fip u u = ∑ s ∈ (fb.repr u).support, fb.repr u s * fb.repr u s := by
  have h : fip u u = fip u (Finsupp.linearCombination ℝ fb (fb.repr u)) := by simp
  rw [h, Finsupp.linearCombination_apply, Finsupp.sum, map_sum]
  --> ⊢ ∑ x ∈ (fb.repr u).support, (fip u) ((fb.repr u) x • fb x) = …
  simp [fip, Module.Basis.toDual_apply_left]
@[reducible] def fcore : InnerProductSpace.Core ℝ FS where
  inner u v := fip u v
  conj_inner_symm u v := by
    --> ⊢ (starRingEnd ℝ) ((fip v) u) = (fip u) v
    have : fip.flip = fip := fb.ext fun s => fb.ext fun t => by simp [fip_b, eq_comm]
    exact LinearMap.congr_fun₂ this u v
  re_inner_nonneg u := by
    --> ⊢ 0 ≤ RCLike.re ((fip u) u)
    show 0 ≤ fip u u
    rw [fip_self]; /-> ⊢ 0 ≤ ∑ s ∈ (fb.repr u).support, (fb.repr u) s * (fb.repr u) s -/ exact sum_nonneg fun _ _ => mul_self_nonneg _
  add_left := by simp
  smul_left := by simp
  definite u h := by
    --> ⊢ u = 0
    rw [fip_self, sum_mul_self_eq_zero_iff] at h
    --> h : ∀ i ∈ (fb.repr u).support, (fb.repr u) i = 0
    apply fb.repr.injective; ext s; /-> s : Finset SO  ⊢ (fb.repr u) s = (fb.repr 0) s -/ simpa using h s
instance : NormedAddCommGroup FS := @InnerProductSpace.Core.toNormedAddCommGroup ℝ FS _ _ _ fcore
instance : InnerProductSpace ℝ FS := InnerProductSpace.ofCore fcore.toCore

def sg1 (p q : SO) : ℝ := if Encodable.encode q < Encodable.encode p then -1 else 1
def sg (p : SO) (s : Finset SO) : ℝ := ∏ q ∈ s, sg1 p q
lemma sg_sq (p s) : sg p s * sg p s = 1 := by
  rw [sg, ← prod_mul_distrib]; apply prod_eq_one; intro q _; unfold sg1; /-> q : SO;  a✝ : q ∈ s  ⊢ ((if Encodable.encode q < Encodable.encode p then -1 else 1) * if Encodable.encode q < Encodable.encode p then -1 else 1) = 1 -/ split_ifs <;> norm_num
lemma sg1_self (p) : sg1 p p = 1 := by simp [sg1]
lemma sg1_anti {p q} (h : p ≠ q) : sg1 q p = -sg1 p q := by
  have := Encodable.encode_injective.ne h
  --> this : Encodable.encode p ≠ Encodable.encode q
  unfold sg1; /-> ⊢ (if Encodable.encode p < Encodable.encode q then -1 else 1) = -if Encodable.encode q < Encodable.encode p then -1 else 1 -/ split_ifs <;> first | omega | norm_num
lemma sg_ins (p) {q s} (h : q ∉ s) : sg p (insert q s) = sg1 p q * sg p s := prod_insert h
lemma sg_er (p) {q s} (h : q ∈ s) : sg p (s.erase q) = sg1 p q * sg p s := by
  rw [sg, sg, ← mul_prod_erase s _ h]; unfold sg1; /-> ⊢ (∏ q ∈ s.erase q, if Encodable.encode q < Encodable.encode p then -1 else 1) = (if Encodable.encode q < Encodable.encode p then -1 else 1) * ((if Encodable.encode q < Encodable.encode p then -1 else 1) * ∏ x ∈ s.erase q, if Encodable.encode x < Encodable.encode p then -1 else 1) -/ split_ifs <;> simp

theorem car_exists : ∃ (a c : SO → FS →ₗ[ℝ] FS) (v : FS), (∀ p u w, ⟪c p u, w⟫ = ⟪u, a p w⟫) ∧
    (∀ p q u, a p (c q u) + c q (a p u) = (if p = q then 1 else 0 : ℝ) • u) ∧
    (∀ p q u, a p (a q u) + a q (a p u) = 0) ∧ (∀ p, a p v = 0) ∧ ⟪v, v⟫ = 1 := by
  let a (p : SO) : FS →ₗ[ℝ] FS := fb.constr ℝ fun s => if p ∈ s then sg p s • fb (s.erase p) else 0
  let c (p : SO) : FS →ₗ[ℝ] FS := fb.constr ℝ fun s => if p ∈ s then 0 else sg p s • fb (insert p s)
  have ha (p s) : a p (fb s) = if p ∈ s then sg p s • fb (s.erase p) else 0 := fb.constr_basis ..
  have hc (p s) : c p (fb s) = if p ∈ s then 0 else sg p s • fb (insert p s) := fb.constr_basis ..
  clear_value a c
  refine ⟨a, c, fb ∅, fun p u w => ?_, fun p q u => ?_, fun p q u => ?_, by simp [ha], ?_⟩
  --> p : SO;  u w : FS  ⊢ ⟪(c p) u, w⟫ = ⟪u, (a p) w⟫
  · have : fip.comp (c p) = fip.compl₂ (a p) := fb.ext fun s => fb.ext fun t => by
      --> s t : Finset SO  ⊢ ((fip ∘ₗ c p) (fb s)) (fb t) = ((fip.compl₂ (a p)) (fb s)) (fb t)
      by_cases h : p ∈ s <;> by_cases h' : p ∈ t <;> simp [ha, hc, h, h', fip_b]
      --> h : p ∈ s;  h' : p ∈ t  ⊢ s = t.erase p → 0 = sg p t
      · rintro rfl; /-> h : p ∈ t.erase p -/ simp at h
      --> h : p ∉ s;  h' : p ∈ t
      --> ⊢ (if insert p s = t then sg p s else 0) = if s = t.erase p then sg p t else 0
      · by_cases e : insert p s = t
        --> e : insert p s = t
        · subst e; /-> h' : p ∈ insert p s  ⊢ (if insert p s = insert p s then sg p s else 0) = if s = (insert p s).erase p then sg p (insert p s) else 0 -/ simp [h, sg_ins, sg1_self]
        --> e : ¬insert p s = t
        · rw [if_neg e, if_neg]; rintro rfl; /-> h : p ∉ t.erase p;  e : ¬insert p (t.erase p) = t  ⊢ False -/ exact e (insert_erase h')
      --> h : p ∉ s;  h' : p ∉ t  ⊢ insert p s = t → sg p s = 0
      · rintro rfl; /-> h' : p ∉ insert p s -/ simp at h'
    exact LinearMap.congr_fun₂ this u w
  --> p q : SO;  u : FS  ⊢ (a p) ((c q) u) + (c q) ((a p) u) = (if p = q then 1 else 0) • u
  · have : a p ∘ₗ c q + c q ∘ₗ a p = (if p = q then 1 else 0 : ℝ) • LinearMap.id := fb.ext fun s => by
      --> s : Finset SO  ⊢ (a p ∘ₗ c q + c q ∘ₗ a p) (fb s) = ((if p = q then 1 else 0) • LinearMap.id) (fb s)
      by_cases e : p = q
      --> e : p = q
      · subst e
        --> ⊢ (a p ∘ₗ c p + c p ∘ₗ a p) (fb s) = ((if p = p then 1 else 0) • LinearMap.id) (fb s)
        by_cases h : p ∈ s <;> simp [ha, hc, h, sg_ins, sg_er, sg1_self, smul_smul, sg_sq]
      --> e : ¬p = q
      · by_cases h : p ∈ s <;> by_cases h' : q ∈ s <;>
          simp [ha, hc, h, h', e, Ne.symm e, sg_ins, sg_er, sg1_anti e, erase_insert_of_ne (Ne.symm e)]
        --> h : p ∈ s;  h' : q ∉ s
        --> ⊢ sg q s • (sg1 p q * sg p s) • fb (insert q (s.erase p)) + -(sg p s • (sg1 p q * sg q s) • fb (insert q (s.erase p))) = 0
        module
    exact LinearMap.congr_fun this u
  --> p q : SO;  u : FS  ⊢ (a p) ((a q) u) + (a q) ((a p) u) = 0
  · have : a p ∘ₗ a q + a q ∘ₗ a p = 0 := fb.ext fun s => by
      --> s : Finset SO  ⊢ (a p ∘ₗ a q + a q ∘ₗ a p) (fb s) = 0 (fb s)
      by_cases e : p = q
      --> e : p = q
      · subst e
        --> ⊢ (a p ∘ₗ a p + a p ∘ₗ a p) (fb s) = 0 (fb s)
        by_cases h : p ∈ s <;> simp [ha, h]
      --> e : ¬p = q
      · by_cases h : p ∈ s <;> by_cases h' : q ∈ s <;>
          simp [ha, h, h', e, Ne.symm e, sg_er, sg1_anti e]
        --> h : p ∈ s;  h' : q ∈ s
        --> ⊢ sg q s • (sg1 p q * sg p s) • fb ((s.erase q).erase p) + -(sg p s • (sg1 p q * sg q s) • fb ((s.erase p).erase q)) = 0
        rw [erase_right_comm]; /-> ⊢ sg q s • (sg1 p q * sg p s) • fb ((s.erase p).erase q) + … = 0 -/ module
    exact LinearMap.congr_fun this u
  --> ⊢ ⟪fb ∅, fb ∅⟫ = 1
  · show fip _ _ = 1
    --> ⊢ (fip (fb ∅)) (fb ∅) = 1
    simp [fip_b]

@[irreducible] def an : SO → FS →ₗ[ℝ] FS := car_exists.choose
@[irreducible] def cr : SO → FS →ₗ[ℝ] FS := car_exists.choose_spec.choose
@[irreducible] def vac : FS := car_exists.choose_spec.choose_spec.choose
def dl {α} [DecidableEq α] (p q : α) : ℝ := if p = q then 1 else 0
lemma car : (∀ p u w, ⟪cr p u, w⟫ = ⟪u, an p w⟫) ∧
    (∀ p q u, an p (cr q u) + cr q (an p u) = dl p q • u) ∧
    (∀ p q u, an p (an q u) + an q (an p u) = 0) ∧ (∀ p, an p vac = 0) ∧ ⟪vac, vac⟫ = 1 := by
  unfold an cr vac; exact car_exists.choose_spec.choose_spec.choose_spec
lemma cr_l (p u w) : ⟪cr p u, w⟫ = ⟪u, an p w⟫ := car.1 p u w
lemma cr_r (p u w) : ⟪u, cr p w⟫ = ⟪an p u, w⟫ := by rw [real_inner_comm, cr_l, real_inner_comm]
lemma an_cr (p q u) : an p (cr q u) = dl p q • u - cr q (an p u) := eq_sub_of_add_eq (car.2.1 p q u)
lemma an_an (p q u) : an p (an q u) = -an q (an p u) := eq_neg_of_add_eq_zero_left (car.2.2.1 p q u)
lemma cr_cr (p q u) : cr p (cr q u) = -cr q (cr p u) :=
  ext_inner_right ℝ fun v => by simp only [inner_neg_left, cr_l]; /-> ⊢ ⟪u, (an q) ((an p) v)⟫ = -⟪u, (an p) ((an q) v)⟫ -/ rw [an_an, inner_neg_right]
@[simp] lemma an_vac (p) : an p vac = 0 := car.2.2.2.1 p
lemma vac_vac : ⟪vac, vac⟫ = 1 := car.2.2.2.2
lemma dl_comm {α} [DecidableEq α] (p q : α) : dl p q = dl q p := by simp [dl, eq_comm]
@[simp] lemma dl_self {α} [DecidableEq α] (p : α) : dl p p = 1 := by simp [dl]
lemma dl_pair (p q : ℕ) (s t : Bool) : dl (p, s) (q, t) = dl p q * dl s t := by
  by_cases h : p = q <;> simp [dl, h]
@[simp] lemma dl_tf : dl true false = 0 := by simp [dl]
@[simp] lemma dl_ft : dl false true = 0 := by simp [dl]

def EE (p q : ℕ) : FS →ₗ[ℝ] FS := ∑ s, cr (p, s) ∘ₗ an (q, s)
lemma EE_apply (p q u) : EE p q u = ∑ s, cr (p, s) (an (q, s) u) := by simp [EE]
def g1 (Φ : FS) (p q : ℕ) : ℝ := ∑ s, ⟪an (p, s) Φ, an (q, s) Φ⟫
def g2 (Φ : FS) (p q r s : ℕ) : ℝ := ∑ a, ∑ b, ⟪an (q, b) (an (p, a) Φ), an (s, b) (an (r, a) Φ)⟫
lemma EE_adj (p q u v) : ⟪EE p q u, v⟫ = ⟪u, EE q p v⟫ := by
  simp only [EE_apply, sum_inner, inner_sum, cr_l, cr_r]
lemma g1_eq (Φ p q) : ⟪Φ, EE p q Φ⟫ = g1 Φ p q := by simp only [EE_apply, inner_sum, cr_r, g1]
lemma g2_eq (Φ p q r s) : ⟪Φ, EE p r (EE q s Φ)⟫ = g2 Φ p q r s + dl r q * g1 Φ p s := by
  have h (a b) := an_an (r, a) (s, b) Φ
  --> h : ∀ (a b : Bool), (an (r, a)) ((an (s, b)) Φ) = -(an (s, b)) ((an (r, a)) Φ)
  simp only [EE_apply, map_sum, inner_sum, cr_r, an_cr, inner_sub_right, inner_smul_right, h,
    inner_neg_right, g1, g2, dl_pair]
  --> ⊢ ∑ x, ∑ x_1, (dl r q * dl x_1 x * ⟪(an (p, x_1)) Φ, (an (s, x)) Φ⟫ - -⟪(an (q, x)) ((an (p, x_1)) Φ), (an (s, x)) ((an (r, x_1)) Φ)⟫) = ∑ a, ∑ b, ⟪(an (q, b)) ((an (p, a)) Φ), (an (s, b)) ((an (r, a)) Φ)⟫ + dl r q * ∑ s_1, ⟪(an (p, s_1)) Φ, (an (s, s_1)) Φ⟫
  simp; ring
lemma EE_cr (p q r s u) : EE p q (cr (r, s) u) = dl q r • cr (p, s) u + cr (r, s) (EE p q u) := by
  have h (a v) := cr_cr (p, a) (r, s) v
  --> h : ∀ (a : Bool) (v : FS), (cr (p, a)) ((cr (r, s)) v) = -(cr (r, s)) ((cr (p, a)) v)
  simp only [EE_apply, an_cr, map_sub, map_smul, h, dl_pair, map_sum]
  --> ⊢ ∑ x, ((dl q r * dl x s) • (cr (p, x)) u - -(cr (r, s)) ((cr (p, x)) ((an (q, x)) u))) = dl q r • (cr (p, s)) u + ∑ x, (cr (r, s)) ((cr (p, x)) ((an (q, x)) u))
  cases s <;> simp <;> module

/-! ## Slater determinants -/
def ket : {n : ℕ} → (Fin n → SO) → FS
  | 0, _ => vac
  | _ + 1, I => cr (I 0) (ket fun i => I i.succ)

lemma an_ket (p : SO) : ∀ {n} (I : Fin (n + 1) → SO),
    an p (ket I) = ∑ j : Fin (n + 1), ((-1) ^ (j : ℕ) * dl p (I j)) • ket fun i => I (j.succAbove i)
  | 0, I => by simp [ket, an_cr]
  | n + 1, I => by
    --> ⊢ (an p) (ket I) = ∑ j, ((-1) ^ ↑j * dl p (I j)) • ket fun i => I (j.succAbove i)
    rw [ket, an_cr, an_ket p, Fin.sum_univ_succ (n := n + 1), map_sum, sub_eq_add_neg, ← sum_neg_distrib]
    --> ⊢ (dl p (I 0) • ket fun i => I i.succ) + ∑ x, -(cr (I 0)) (((-1) ^ ↑x * dl p (I x.succ)) • ket fun i => I (x.succAbove i).succ) = (((-1) ^ ↑0 * dl p (I 0)) • ket fun i => I (Fin.succAbove 0 i)) + ∑ i, ((-1) ^ ↑i.succ * dl p (I i.succ)) • ket fun i_1 => I (i.succ.succAbove i_1)
    congr 1
    --> ⊢ (dl p (I 0) • ket fun i => I i.succ) = ((-1) ^ ↑0 * dl p (I 0)) • ket fun i => I (Fin.succAbove 0 i)
    · simp
    --> ⊢ ∑ x, -(cr (I 0)) (((-1) ^ ↑x * dl p (I x.succ)) • ket fun i => I (x.succAbove i).succ) = ∑ i, ((-1) ^ ↑i.succ * dl p (I i.succ)) • ket fun i_1 => I (i.succ.succAbove i_1)
    · refine sum_congr rfl fun j _ => ?_
      --> j : Fin (n + 1);  x✝ : j ∈ univ
      --> ⊢ -(cr (I 0)) (((-1) ^ ↑j * dl p (I j.succ)) • ket fun i => I (j.succAbove i).succ) = ((-1) ^ ↑j.succ * dl p (I j.succ)) • ket fun i => I (j.succ.succAbove i)
      rw [ket]; /-> ⊢ … = ((-1) ^ ↑j.succ * dl p (I j.succ)) • (cr (I (j.succ.succAbove 0))) (ket fun i => I (j.succ.succAbove i.succ)) -/ simp [pow_succ]

lemma ket_det : ∀ {n} (I J : Fin n → SO), ⟪ket I, ket J⟫ = (Matrix.of fun i j => dl (I i) (J j)).det
  | 0, _, _ => by simp only [ket, vac_vac, Matrix.det_fin_zero]
  | n + 1, I, J => by
    --> ⊢ ⟪ket I, ket J⟫ = (Matrix.of fun i j => dl (I i) (J j)).det
    rw [ket, cr_l, an_ket, Matrix.det_succ_row_zero, inner_sum]
    --> ⊢ ∑ i, ⟪ket fun i => I i.succ, ((-1) ^ ↑i * dl (I 0) (J i)) • ket fun i_1 => J (i.succAbove i_1)⟫ = ∑ j, (-1) ^ ↑j * Matrix.of (fun i j => dl (I i) (J j)) 0 j * (….submatrix Fin.succ j.succAbove).det
    refine sum_congr rfl fun j _ => ?_
    --> j : Fin (n + 1);  x✝ : j ∈ univ
    --> ⊢ ⟪ket fun i => I i.succ, ((-1) ^ ↑j * dl (I 0) (J j)) • ket fun i => J (j.succAbove i)⟫ = …
    rw [inner_smul_right, ket_det]; /-> ⊢ (-1) ^ ↑j * dl (I 0) (J j) * (Matrix.of fun i j_1 => dl (I i.succ) (J (j.succAbove j_1))).det = … -/ rfl

def sket {n} (σ : Fin n → Bool) (I : Fin n → ℕ) : FS := ket fun i => (I i, σ i)

lemma EE_sket (p q : ℕ) : ∀ {n} (σ : Fin n → Bool) (I : Fin n → ℕ),
    EE p q (sket σ I) = ∑ i, dl q (I i) • sket σ (Function.update I i p)
  | 0, _, _ => by simp [sket, ket, EE_apply]
  | n + 1, σ, I => by
    --> ⊢ (EE p q) (sket σ I) = ∑ i, dl q (I i) • sket σ (Function.update I i p)
    have := EE_sket p q (fun i : Fin n => σ i.succ) (fun i => I i.succ)
    --> this : (EE p q) (sket (fun i => σ i.succ) fun i => I i.succ) = ∑ i, dl q (I i.succ) • sket (fun i => σ i.succ) (Function.update (fun i => I i.succ) i p)
    simp only [sket] at this ⊢
    --> this : (EE p q) (ket fun i => (I i.succ, σ i.succ)) = ∑ i, dl q (I i.succ) • ket fun i_1 => (Function.update (fun i => I i.succ) i p i_1, σ i_1.succ)
    --> ⊢ (EE p q) (ket fun i => (I i, σ i)) = ∑ i, dl q (I i) • ket fun i_1 => (Function.update I i p i_1, σ i_1)
    rw [ket, EE_cr, this, Fin.sum_univ_succ, map_sum]
    --> ⊢ dl q (I 0) • (cr (p, σ 0)) (ket fun i => (I i.succ, σ i.succ)) + ∑ x, (cr (I 0, σ 0)) (dl q (I x.succ) • ket fun i => (Function.update (fun i => I i.succ) x p i, σ i.succ)) = (dl q (I 0) • ket fun i => (Function.update I 0 p i, σ i)) + ∑ i, dl q (I i.succ) • ket fun i_1 => (Function.update I i.succ p i_1, σ i_1)
    simp [ket, Function.update_apply, (Fin.succ_ne_zero _).symm]

abbrev Pm := Equiv.Perm (Fin 10)
def spin (i : Fin 10) : Bool := decide (i.val < 5)
def Keep (π : Pm) : Prop := ∀ i, spin (π i) = spin i
def sgn (π : Pm) : ℝ := ((Equiv.Perm.sign π : ℤ) : ℝ)
lemma sgn_mul (a b) : sgn (a * b) = sgn a * sgn b := by simp [sgn]
lemma sgn_sq (a) : sgn a * sgn a = 1 := by
  rcases Int.units_eq_one_or (Equiv.Perm.sign a) with h | h <;> simp [sgn, h]
lemma sgn_inv (a) : sgn a⁻¹ = sgn a := by simp [sgn]
lemma exGp : ∃ G : Finset Pm, ∀ π, π ∈ G ↔ Keep π := (Set.toFinite {π | Keep π}).exists_finset
def Gp : Finset Pm := exGp.choose
lemma mem_Gp {π} : π ∈ Gp ↔ Keep π := exGp.choose_spec π
lemma Keep.mul {a b} (h : Keep a) (h' : Keep b) : Keep (a * b) := fun i => (h _).trans (h' i)
lemma Keep.inv {a} (h : Keep a) : Keep a⁻¹ := fun i => by simpa using (h (a⁻¹ i)).symm
def KK : ℝ := Gp.card
lemma KK_pos : 0 < KK := Nat.cast_pos.2 (card_pos.2 ⟨1, mem_Gp.2 fun _ => rfl⟩)
def Anti {α} (u : (Fin 10 → α) → ℝ) : Prop := ∀ π, Keep π → ∀ x, u (x ∘ π) = sgn π * u x
def As {α} (u : (Fin 10 → α) → ℝ) (x : Fin 10 → α) : ℝ := ∑ π ∈ Gp, sgn π / KK * u (x ∘ π)
lemma Anti.As_eq {α} {u : (Fin 10 → α) → ℝ} (h : Anti u) : As u = u := by
  funext x
  --> x : Fin 10 → α  ⊢ As u x = u x
  rw [As, sum_congr rfl (g := fun _ => u x / KK), sum_const, nsmul_eq_mul]
  --> ⊢ ↑(#Gp) * (u x / KK) = u x
  · exact mul_div_cancel₀ _ KK_pos.ne'
  --> ⊢ ∀ x_1 ∈ Gp, sgn x_1 / KK * u (x ∘ ⇑x_1) = u x / KK
  · intro π hπ; rw [h π (mem_Gp.1 hπ)]; /-> π : Pm;  hπ : π ∈ Gp  ⊢ sgn π / KK * (sgn π * u x) = u x / KK -/ linear_combination u x / KK * sgn_sq π
lemma As_anti {α} (u : (Fin 10 → α) → ℝ) : Anti (As u) := by
  intro π h x
  --> π : Pm;  h : Keep π;  x : Fin 10 → α  ⊢ As u (x ∘ ⇑π) = sgn π * As u x
  rw [As, As, mul_sum]
  --> ⊢ ∑ π_1 ∈ Gp, sgn π_1 / KK * u ((x ∘ ⇑π) ∘ ⇑π_1) = ∑ i ∈ Gp, sgn π * (sgn i / KK * u (x ∘ ⇑i))
  refine sum_equiv (Equiv.mulLeft π) (fun a => ?_) (fun a _ => ?_)
  --> a : Pm  ⊢ a ∈ Gp ↔ (Equiv.mulLeft π) a ∈ Gp
  · simp only [mem_Gp, Equiv.coe_mulLeft]
    --> ⊢ Keep a ↔ Keep (π * a)
    exact ⟨h.mul, fun k => by simpa using h.inv.mul k⟩
  --> a : Pm;  x✝ : a ∈ Gp
  --> ⊢ sgn a / KK * u ((x ∘ ⇑π) ∘ ⇑a) = sgn π * (sgn ((Equiv.mulLeft π) a) / KK * u (x ∘ ⇑((Equiv.mulLeft π) a)))
  · simp only [Equiv.coe_mulLeft, sgn_mul, Equiv.Perm.coe_mul, Function.comp_assoc]
    --> ⊢ sgn a / KK * u (x ∘ ⇑π ∘ ⇑a) = sgn π * (sgn π * sgn a / KK * u (x ∘ ⇑π ∘ ⇑a))
    linear_combination -(sgn a / KK * u (x ∘ π ∘ a)) * sgn_sq π
lemma keep_swap {i j} (h : spin i = spin j) : Keep (Equiv.swap i j) := fun k => by
  --> ⊢ spin ((Equiv.swap i j) k) = spin k
  rw [Equiv.swap_apply_def]; /-> ⊢ spin (if k = i then j else if k = j then i else k) = spin k -/ split_ifs <;> simp_all
lemma pauli_iff (ψ) : Pauli 5 ψ ↔ Anti ψ := by
  constructor
  --> ⊢ Pauli 5 ψ → Anti ψ
  · intro h π
    --> h : Pauli 5 ψ;  π : Pm  ⊢ Keep π → ∀ (x : Fin 10 → Space), ψ (x ∘ ⇑π) = sgn π * ψ x
    induction hn : π.support.card using Nat.strong_induction_on generalizing π with | _ n ih
    --> n : ℕ
    --> ih : ∀ m < n, ∀ (π : Pm), #(Equiv.Perm.support π) = m → Keep π → ∀ (x : Fin 10 → Space), ψ (x ∘ ⇑π) = sgn π * ψ x
    --> hn : #(Equiv.Perm.support π) = n
    intro hk x
    --> hk : Keep π;  x : Fin 10 → Space
    by_cases h1 : ∀ i, π i = i
    --> h1 : ∀ (i : Fin 10), π i = i
    · obtain rfl : π = 1 := Equiv.ext h1
      --> ⊢ ψ (x ∘ ⇑1) = sgn 1 * ψ x
      simp [sgn]
    --> h1 : ¬∀ (i : Fin 10), π i = i
    obtain ⟨i, hi⟩ := not_forall.1 h1
    --> i : Fin 10;  hi : ¬π i = i
    have := ih _ (hn ▸ Equiv.Perm.card_support_swap_mul hi) _ rfl ((keep_swap (hk i).symm).mul hk)
      (x ∘ Equiv.swap i (π i))
    --> this : ψ ((x ∘ ⇑(Equiv.swap i (π i))) ∘ ⇑(Equiv.swap i (π i) * π)) = sgn (Equiv.swap i (π i) * π) * ψ (x ∘ ⇑(Equiv.swap i (π i)))
    rw [h i (π i) (Ne.symm hi) (by simpa [spin] using (hk i).symm), sgn_mul] at this
    --> this : ψ ((x ∘ ⇑(Equiv.swap i (π i))) ∘ ⇑(Equiv.swap i (π i) * π)) = sgn (Equiv.swap i (π i)) * sgn π * -ψ x
    simpa [sgn, Ne.symm hi, Function.comp_def] using this
  --> ⊢ Anti ψ → Pauli 5 ψ
  · intro h i j hij hs x
    --> h : Anti ψ;  i j : Fin 10;  hij : i ≠ j;  hs : ↑i < 5 ↔ ↑j < 5;  x : Fin 10 → Space
    --> ⊢ ψ (x ∘ ⇑(Equiv.swap i j)) = -ψ x
    rw [h _ (keep_swap (by simpa [spin] using hs))]; /-> ⊢ sgn (Equiv.swap i j) * ψ x = -ψ x -/ simp [sgn, hij]

lemma det_keep {n} (σ : Fin n → Bool) (G : Finset (Equiv.Perm (Fin n)))
    (hG : ∀ π, π ∈ G ↔ ∀ i, σ (π i) = σ i) {m} (I J : Fin n → Fin m) :
    ⟪sket σ fun i => I i, sket σ fun i => J i⟫ = ∑ π ∈ G, ((Equiv.Perm.sign π : ℤ) : ℝ) * dl (I ∘ π) J := by
  rw [sket, sket, ket_det, Matrix.det_apply', ← Fintype.sum_extend_by_zero G]
  --> ⊢ ∑ σ_1, ↑↑(Equiv.Perm.sign σ_1) * ∏ i, Matrix.of (fun i j => dl (↑(I i), σ i) (↑(J j), σ j)) (σ_1 i) i = ∑ i, if i ∈ G then ↑↑(Equiv.Perm.sign i) * dl (I ∘ ⇑i) J else 0
  refine sum_congr rfl fun π _ => ?_
  --> π : Equiv.Perm (Fin n);  x✝ : π ∈ univ
  --> ⊢ ↑↑(Equiv.Perm.sign π) * ∏ i, Matrix.of … (π i) i = if π ∈ G then ↑↑(Equiv.Perm.sign π) * dl (I ∘ ⇑π) J else 0
  simp only [dl, Matrix.of_apply, Fintype.prod_boole, Prod.mk.injEq, forall_and, ← hG, funext_iff,
    Function.comp, Fin.val_inj]
  --> ⊢ (↑↑(Equiv.Perm.sign π) * if (∀ (x : Fin n), I (π x) = J x) ∧ π ∈ G then 1 else 0) = if π ∈ G then ↑↑(Equiv.Perm.sign π) * if ∀ (x : Fin n), I (π x) = J x then 1 else 0 else 0
  by_cases h : π ∈ G <;> simp [h]

def fket {m} (I : Fin 10 → Fin m) : FS := sket spin fun i => I i
def Ph {m} (c : (Fin 10 → Fin m) → ℝ) : FS := ∑ I, c I • fket I
lemma Ph_ket {m} (c : (Fin 10 → Fin m) → ℝ) (I) : ⟪Ph c, fket I⟫ = KK * As c I := by
  rw [real_inner_comm]
  --> ⊢ ⟪fket I, Ph c⟫ = KK * As c I
  simp only [Ph, fket, inner_sum, inner_smul_right, det_keep spin Gp (fun _ => mem_Gp), As, mul_sum]
  --> ⊢ ∑ x, ∑ i ∈ Gp, c x * (↑↑(Equiv.Perm.sign i) * dl (I ∘ ⇑i) x) = ∑ i ∈ Gp, KK * (sgn i / KK * c (I ∘ ⇑i))
  rw [sum_comm]
  --> ⊢ ∑ y ∈ Gp, ∑ x, c x * (↑↑(Equiv.Perm.sign y) * dl (I ∘ ⇑y) x) = ∑ i ∈ Gp, KK * (sgn i / KK * c (I ∘ ⇑i))
  refine sum_congr rfl fun π _ => ?_
  --> π : Equiv.Perm (Fin 10);  x✝ : π ∈ Gp
  --> ⊢ ∑ x, c x * (↑↑(Equiv.Perm.sign π) * dl (I ∘ ⇑π) x) = KK * (sgn π / KK * c (I ∘ ⇑π))
  have := KK_pos.ne'
  --> this : KK ≠ 0
  simp [dl, sgn]; /-> ⊢ c (I ∘ ⇑π) * ↑↑(Equiv.Perm.sign π) = KK * (↑↑(Equiv.Perm.sign π) / KK * c (I ∘ ⇑π)) -/ field_simp
lemma Ph_As {m} (c : (Fin 10 → Fin m) → ℝ) : Ph (As c) = Ph c := by
  have (d : (Fin 10 → Fin m) → ℝ) : ⟪Ph (As c) - Ph c, Ph d⟫ = 0 := by
    rw [Ph.eq_1 d]
    --> ⊢ ⟪Ph (As c) - Ph c, ∑ I, d I • fket I⟫ = 0
    simp only [inner_sum, inner_smul_right, inner_sub_left, Ph_ket, (As_anti c).As_eq, sub_self,
      mul_zero, sum_const_zero]
  rw [← sub_eq_zero, ← inner_self_eq_zero (𝕜 := ℝ), inner_sub_right, this, this, sub_self]
lemma EE_fket {m} (p q : Fin m) (I : Fin 10 → Fin m) :
    EE p q (fket I) = ∑ i, dl q (I i) • fket (Function.update I i p) := by
  rw [fket, EE_sket]
  --> ⊢ ∑ i, dl ↑q ↑(I i) • sket spin (Function.update (fun i => ↑(I i)) i ↑p) = …
  refine sum_congr rfl fun i _ => ?_
  --> i : Fin 10;  x✝ : i ∈ univ
  --> ⊢ dl ↑q ↑(I i) • sket spin (Function.update (fun i => ↑(I i)) i ↑p) = dl q (I i) • fket (Function.update I i p)
  congr 1
  --> ⊢ dl ↑q ↑(I i) = dl q (I i)
  · simp [dl, Fin.val_inj]
  --> ⊢ sket spin (Function.update (fun i => ↑(I i)) i ↑p) = fket (Function.update I i p)
  · unfold fket; congr 1; funext j; simp only [Function.update_apply]; /-> j : Fin 10  ⊢ (if j = i then ↑p else ↑(I j)) = ↑(if j = i then p else I j) -/ split_ifs <;> rfl
def HasN (m : ℕ) (k : ℝ) (Φ : FS) : Prop := ∑ p ∈ range m, EE p p Φ = k • Φ
lemma Ph_N {m} (c : (Fin 10 → Fin m) → ℝ) : HasN m 10 (Ph c) := by
  simp only [HasN, sum_range, Ph, map_sum, map_smul]
  --> ⊢ ∑ i, ∑ x, c x • (EE ↑i ↑i) (fket x) = 10 • ∑ I, c I • fket I
  rw [sum_comm, smul_sum]
  --> ⊢ ∑ y, ∑ x, c y • (EE ↑x ↑x) (fket y) = ∑ x, 10 • c x • fket x
  refine sum_congr rfl fun I _ => ?_
  --> I : Fin 10 → Fin m;  x✝ : I ∈ univ  ⊢ ∑ x, c I • (EE ↑x ↑x) (fket I) = 10 • c I • fket I
  rw [← smul_sum, smul_comm]; congr 1
  --> ⊢ ∑ x, (EE ↑x ↑x) (fket I) = 10 • fket I
  simp only [EE_fket]; rw [sum_comm]; simp [dl]; /-> ⊢ 10 • fket I = 10 • fket I -/ module

lemma Ph_g1 {m} {c : (Fin 10 → Fin m) → ℝ} (h : Anti c) (p q : Fin m) :
    g1 (Ph c) p q = ∑ J, ∑ i, dl q (J i) * (KK * c J * c (Function.update J i p)) := by
  rw [← g1_eq]; nth_rw 2 [Ph]
  --> ⊢ ⟪Ph c, (EE ↑p ↑q) (∑ I, c I • fket I)⟫ = ∑ J, ∑ i, dl q (J i) * (KK * c J * c (Function.update J i p))
  simp only [map_sum, map_smul, inner_sum, inner_smul_right, EE_fket, Ph_ket, h.As_eq, mul_sum]
  --> ⊢ ∑ x, ∑ i, c x * (dl q (x i) * (KK * c (Function.update x i p))) = …
  exact sum_congr rfl fun _ _ => sum_congr rfl fun _ _ => by ring
lemma Ph_g2 {m} {c : (Fin 10 → Fin m) → ℝ} (h : Anti c) (p q r s : Fin m) :
    g2 (Ph c) p q r s = ∑ J, ∑ j, ∑ i ∈ univ.erase j,
      dl r (J i) * (dl s (J j) * (KK * c J * c (Function.update (Function.update J j q) i p))) := by
  rw [eq_sub_of_add_eq (g2_eq ..).symm, Ph_g1 h]; nth_rw 2 [Ph]
  --> ⊢ ⟪Ph c, (EE ↑p ↑r) ((EE ↑q ↑s) (∑ I, c I • fket I))⟫ - dl ↑r ↑q * ∑ J, ∑ i, dl s (J i) * (KK * c J * c (Function.update J i p)) = …
  simp only [map_sum, map_smul, inner_sum, inner_smul_right, EE_fket, Ph_ket, h.As_eq, mul_sum,
    ← sum_sub_distrib]
  --> ⊢ ∑ x, ∑ x_1, (∑ i, c x * (dl s (x x_1) * (dl r (Function.update x x_1 q i) * (KK * c (Function.update (Function.update x x_1 q) i p)))) - dl ↑r ↑q * (dl s (x x_1) * (KK * c x * c (Function.update x x_1 p)))) = …
  refine sum_congr rfl fun J _ => sum_congr rfl fun j _ => ?_
  --> J : Fin 10 → Fin m;  x✝¹ : J ∈ univ;  j : Fin 10;  x✝ : j ∈ univ
  --> ⊢ ∑ i, c J * (dl s (J j) * (dl r (Function.update J j q i) * (KK * …))) - dl ↑r ↑q * (dl s (J j) * (KK * c J * c (Function.update J j p))) = ∑ i ∈ univ.erase j, dl r (J i) * (dl s (J j) * (KK * c J * c (Function.update (Function.update J j q) i p)))
  rw [← sum_erase_add _ _ (mem_univ j), sub_eq_iff_eq_add]
  --> ⊢ ∑ x ∈ univ.erase j, c J * (dl s (J j) * (dl r (Function.update J j q x) * (KK * c (Function.update (Function.update J j q) x p)))) + c J * (dl s (J j) * (dl r (Function.update J j q j) * (KK * c (Function.update (Function.update J j q) j p)))) = … + dl ↑r ↑q * (dl s (J j) * (KK * c J * c (Function.update J j p)))
  congr 1
  --> ⊢ ∑ x ∈ univ.erase j, c J * (dl s (J j) * (dl r (Function.update J j q x) * (KK * c (Function.update (Function.update J j q) x p)))) = ∑ i ∈ univ.erase j, dl r (J i) * (dl s (J j) * (KK * c J * c (Function.update (Function.update J j q) i p)))
  · refine sum_congr rfl fun i hi => ?_
    --> i : Fin 10;  hi : i ∈ univ.erase j
    --> ⊢ c J * (dl s (J j) * (dl r (Function.update J j q i) * (KK * …))) = dl r (J i) * (dl s (J j) * (KK * c J * c (Function.update (Function.update J j q) i p)))
    rw [Function.update_of_ne (ne_of_mem_erase hi)]; /-> ⊢ c J * (dl s (J j) * (dl r (J i) * …)) = … -/ ring
  --> ⊢ c J * (dl s (J j) * (dl r (Function.update J j q j) * (KK * c (Function.update (Function.update J j q) j p)))) = dl ↑r ↑q * (dl s (J j) * (KK * c J * c (Function.update J j p)))
  · simp only [Function.update_self, Function.update_idem, dl, Fin.val_inj]; /-> ⊢ c J * ((if s = J j then 1 else 0) * ((if r = q then 1 else 0) * (KK * c (Function.update J j p)))) = (if r = q then 1 else 0) * ((if s = J j then 1 else 0) * …) -/ ring
lemma Ph_g0 {m} {c : (Fin 10 → Fin m) → ℝ} (h : Anti c) : ⟪Ph c, Ph c⟫ = KK * ∑ J, c J * c J := by
  nth_rw 2 [Ph]
  --> ⊢ ⟪Ph c, ∑ I, c I • fket I⟫ = KK * ∑ J, c J * c J
  simp only [inner_sum, inner_smul_right, Ph_ket, h.As_eq, mul_sum]
  --> ⊢ ∑ x, c x * (KK * c x) = ∑ i, KK * (c i * c i)
  exact sum_congr rfl fun _ _ => by ring

end QM
end

noncomputable section
namespace QM
open Finset MeasureTheory
open scoped RealInnerProductSpace

/-! ## Spaces of one-electron functions -/
def ee (k : Fin 3) : Space := EuclideanSpace.single k 1
def dd (k : Fin 3) (f : Space → ℝ) (x : Space) : ℝ := fderiv ℝ f x (ee k)

structure BI (f : Space → ℝ) : Prop where
  cont : Continuous f
  int : Integrable f
  bdd : ∃ C, ∀ x, |f x| ≤ C

lemma BI.mulb {f g} (hf : BI f) (hg : Continuous g) (hb : ∃ C, ∀ x, |g x| ≤ C) : BI fun x => g x * f x := by
  obtain ⟨C, hC⟩ := hb; obtain ⟨D, hD⟩ := hf.bdd
  --> C : ℝ;  hC : ∀ (x : Space), |g x| ≤ C;  D : ℝ;  hD : ∀ (x : Space), |f x| ≤ D
  exact ⟨hg.mul hf.cont, hf.int.bdd_mul hg.aestronglyMeasurable (.of_forall hC), C * D, fun x => by
    --> x : Space  ⊢ |g x * f x| ≤ C * D
    rw [abs_mul]; /-> ⊢ |g x| * |f x| ≤ C * D -/ exact mul_le_mul (hC x) (hD x) (abs_nonneg _) ((abs_nonneg _).trans (hC x))⟩
lemma BI.abs {f} (hf : BI f) : BI fun x => |f x| := ⟨hf.cont.abs, hf.int.abs, by simpa using hf.bdd⟩
lemma BI.of_cs {f : Space → ℝ} (h : Continuous f) (hs : HasCompactSupport f) : BI f :=
  ⟨h, h.integrable_of_hasCompactSupport hs, h.bounded_above_of_compact_support hs⟩

def BIs : Submodule ℝ (Space → ℝ) where
  carrier := {f | BI f}
  zero_mem' := ⟨continuous_const, integrable_zero _ _ _, 0, by simp⟩
  add_mem' := by
    --> ⊢ ∀ {a b : Space → ℝ}, a ∈ {f | BI f} → b ∈ {f | BI f} → a + b ∈ {f | BI f}
    rintro f g ⟨a, b, C, h⟩ ⟨a', b', C', h'⟩
    --> f g : Space → ℝ;  a : Continuous f;  b : Integrable f volume;  C : ℝ;  h : ∀ (x : Space), |f x| ≤ C
    --> a' : Continuous g;  b' : Integrable g volume;  C' : ℝ;  h' : ∀ (x : Space), |g x| ≤ C'
    --> ⊢ f + g ∈ {f | BI f}
    exact ⟨a.add a', b.add b', C + C', fun x => (abs_add_le _ _).trans (add_le_add (h x) (h' x))⟩
  smul_mem' c f h := BI.mulb h continuous_const ⟨|c|, fun _ => le_rfl⟩

def BF : Type := BIs
instance : AddCommGroup BF := inferInstanceAs (AddCommGroup BIs)
instance : Module ℝ BF := inferInstanceAs (Module ℝ BIs)
@[coe] def BF.fn (f : BF) : Space → ℝ := f.1
instance : CoeFun BF fun _ => Space → ℝ := ⟨BF.fn⟩
lemma BF.bi (f : BF) : BI f := f.2
@[fun_prop] lemma BF.cont (f : BF) : Continuous f.fn := f.bi.cont
def BF.mk (f) (h : BI f) : BF := ⟨f, h⟩
@[ext] lemma BF.ext {f g : BF} (h : ∀ x, f x = g x) : f = g := Subtype.ext (funext h)
@[simp] lemma BF.mk_fn (f h) : (BF.mk f h).fn = f := rfl
@[simp] lemma BF.add_apply (f g : BF) (x) : (f + g) x = f x + g x := rfl
@[simp] lemma BF.sub_apply (f g : BF) (x) : (f - g) x = f x - g x := rfl
@[simp] lemma BF.neg_apply (f : BF) (x) : (-f) x = -f x := rfl
@[simp] lemma BF.zero_apply (x) : (0 : BF) x = 0 := rfl
@[simp] lemma BF.smul_apply (c : ℝ) (f : BF) (x) : (c • f) x = c * f x := rfl
@[simp] lemma BF.sum_apply {ι} (s : Finset ι) (f : ι → BF) (x) : (∑ i ∈ s, f i) x = ∑ i ∈ s, f i x := by
  classical induction s using Finset.induction <;> simp_all
def mu : BF →ₗ[ℝ] BF →ₗ[ℝ] BF := LinearMap.mk₂ ℝ (fun f g => BF.mk _ (g.bi.mulb f.cont f.bi.bdd))
  (by intros; ext; simp; ring) (by intros; ext; simp; ring) (by intros; ext; simp; ring) (by intros; ext; simp; /-> c✝ : ℝ;  m✝ n✝ : BF;  x✝ : Space  ⊢ ↑m✝ x✝ * (c✝ * ↑n✝ x✝) = c✝ * (↑m✝ x✝ * ↑n✝ x✝) -/ ring)
@[simp] lemma mu_apply (f g : BF) (x) : mu f g x = f x * g x := rfl
lemma mu_comm (f g) : mu f g = mu g f := by ext; simp [mul_comm]
def tot : BF →ₗ[ℝ] ℝ where
  toFun f := ∫ x, f x
  map_add' f g := integral_add f.bi.int g.bi.int
  map_smul' c f := integral_const_mul c f
lemma tot_apply (f : BF) : tot f = ∫ x, f x := rfl
lemma tot_mono {f g : BF} (h : ∀ x, f x ≤ g x) : tot f ≤ tot g := integral_mono f.bi.int g.bi.int h
@[reducible] def bcore : InnerProductSpace.Core ℝ BF where
  inner f g := tot (mu f g)
  conj_inner_symm f g := by simp [mu_comm]
  re_inner_nonneg f := integral_nonneg fun x => mul_self_nonneg (f x)
  add_left := by simp
  smul_left := by simp
  definite f h := by
    --> ⊢ f = 0
    have := (integral_eq_zero_iff_of_nonneg (fun x => mul_self_nonneg (f x)) (mu f f).bi.int).1 h
    --> this : (fun x => ↑f x * ↑f x) =ᵐ[volume] 0
    have := ((mu f f).cont.ae_eq_iff_eq volume continuous_const).1 this
    --> this : ↑((mu f) f) = fun x => Real.zero✝
    ext x; /-> x : Space  ⊢ ↑f x = ↑0 x -/ exact mul_self_eq_zero.1 (congr_fun this x)
instance : NormedAddCommGroup BF := @InnerProductSpace.Core.toNormedAddCommGroup ℝ BF _ _ _ bcore
instance : InnerProductSpace ℝ BF := InnerProductSpace.ofCore bcore.toCore
lemma inner_tot (f g : BF) : ⟪f, g⟫ = tot (mu f g) := rfl
lemma inner_int (f g : BF) : ⟪f, g⟫ = ∫ x, f x * g x := rfl

lemma dd_add {f g : Space → ℝ} (hf : Differentiable ℝ f) (hg : Differentiable ℝ g) (k) :
    dd k (f + g) = dd k f + dd k g := by funext x; /-> x : Space  ⊢ dd k (f + g) x = (dd k f + dd k g) x -/ simp [dd, fderiv_add (hf x) (hg x)]
lemma dd_smul {f : Space → ℝ} (hf : Differentiable ℝ f) (c : ℝ) (k) : dd k (c • f) = c • dd k f := by
  funext x; /-> x : Space  ⊢ dd k (c • f) x = (c • dd k f) x -/ simp [dd, fderiv_const_smul (hf x)]
def NF : Submodule ℝ BF where
  carrier := {f | ContDiff ℝ (⊤ : ℕ∞) f.fn ∧ ∀ k, BI (dd k f)}
  zero_mem' := ⟨contDiff_const (c := (0 : ℝ)), fun k => by
    --> ⊢ BI (dd k ↑0)
    have : dd k (0 : BF) = 0 := by funext x; show fderiv ℝ (fun _ => (0 : ℝ)) x _ = 0; /-> x : Space  ⊢ (fderiv ℝ (fun x => 0) x) (ee k) = 0 -/ simp
    rw [this]; /-> ⊢ BI 0 -/ exact BIs.zero_mem⟩
  add_mem' {f g} a b := ⟨a.1.add b.1, fun k => by
    --> ⊢ BI (dd k ↑(f + g))
    show BI (dd k (f.fn + g.fn))
    rw [dd_add (a.1.differentiable (by simp)) (b.1.differentiable (by simp))]
    --> ⊢ BI (dd k ↑f + dd k ↑g)
    exact BIs.add_mem (a.2 k) (b.2 k)⟩
  smul_mem' c f a := ⟨a.1.const_smul c, fun k => by
    --> ⊢ BI (dd k ↑(c • f))
    show BI (dd k (c • f.fn))
    rw [dd_smul (a.1.differentiable (by simp))]; /-> ⊢ BI (c • dd k ↑f) -/ exact BIs.smul_mem c (a.2 k)⟩
lemma NF_diff (f : NF) : Differentiable ℝ f.1.fn := f.2.1.differentiable (by simp)
def DD (k : Fin 3) : NF →ₗ[ℝ] BF where
  toFun f := BF.mk _ (f.2.2 k)
  map_add' f g := BF.ext (congr_fun (dd_add (NF_diff f) (NF_diff g) k))
  map_smul' c f := BF.ext (congr_fun (dd_smul (NF_diff f) c k))
lemma DD_apply (k) (f : NF) (x) : DD k f x = fderiv ℝ f.1.fn x (ee k) := rfl
lemma DD_anti (k) (f g : NF) : ⟪f.1, DD k g⟫ = -⟪DD k f, g.1⟫ :=
  integral_mul_fderiv_eq_neg_fderiv_mul_of_integrable (mu (DD k f) g).bi.int (mu f (DD k g)).bi.int
    (mu f g).bi.int (fun x _ => NF_diff f x) (fun x _ => NF_diff g x)
def ofCS (f : Space → ℝ) (h : ContDiff ℝ (⊤ : ℕ∞) f) (hs : HasCompactSupport f) : NF :=
  ⟨BF.mk f (.of_cs h.continuous hs), h, fun k =>
    .of_cs ((h.continuous_fderiv (by simp)).clm_apply continuous_const) (hs.fderiv_apply ℝ _)⟩

/-! ## Coulomb integrals -/
lemma coul_bound (f : BF) : ∃ K, ∀ c : Space, Integrable (fun x => f x / ‖x - c‖) ∧ ∫ x, |f x / ‖x - c‖| ≤ K := by
  obtain ⟨C, hC⟩ := f.bi.bdd
  --> C : ℝ;  hC : ∀ (x : Space), |↑f x| ≤ C
  let u : Space → ℝ := (Metric.ball 0 1).indicator fun x => ‖x‖⁻¹
  have hu : Integrable u := (integrable_indicator_iff measurableSet_ball).2 <|
    integrableOn_ball_of_norm_le_rpow (by simp) (C := 1) (α := 1) (by simp)
      (.of_forall fun x => by simp [Real.rpow_neg_one]) (by fun_prop : Measurable _).aestronglyMeasurable
  refine ⟨C * (∫ x, u x) + ∫ x, |f x|, fun c => ?_⟩
  --> c : Space  ⊢ … ∧ ∫ (x : Space), |↑f x / ‖x - c‖| ≤ (C * ∫ (x : Space), u x) + ∫ (x : Space), |↑f x|
  have hb (x) : |f x / ‖x - c‖| ≤ C * u (x - c) + |f x| := by
    rw [abs_div, abs_norm]
    --> ⊢ |↑f x| / ‖x - c‖ ≤ C * u (x - c) + |↑f x|
    by_cases h : ‖x - c‖ < 1
    --> h : ‖x - c‖ < 1
    · simp only [u, Set.indicator_of_mem (mem_ball_zero_iff.2 h), div_eq_mul_inv]
      --> ⊢ |↑f x| * ‖x - c‖⁻¹ ≤ C * ‖x - c‖⁻¹ + |↑f x|
      exact le_add_of_le_of_nonneg (by gcongr; exact hC x) (abs_nonneg _)
    --> h : ¬‖x - c‖ < 1
    · simp only [u, Set.indicator_of_notMem (mt mem_ball_zero_iff.1 h), mul_zero, zero_add]
      --> ⊢ |↑f x| / ‖x - c‖ ≤ |↑f x|
      exact div_le_self (abs_nonneg _) (not_lt.1 h)
  have h1 := (hu.comp_sub_right c).const_mul C
  --> h1 : Integrable (fun x => C * u (x - c)) volume
  have hi : Integrable (fun x => f x / ‖x - c‖) := (h1.add f.bi.int.abs).mono'
    (f.cont.measurable.div (by fun_prop)).aestronglyMeasurable (.of_forall hb)
  refine ⟨hi, (integral_mono hi.abs (h1.add f.bi.int.abs) hb).trans ?_⟩
  --> ⊢ ∫ (x : Space), ((fun x => C * u (x - c)) + fun a => |↑f a|) x ≤ …
  rw [integral_add' h1 f.bi.int.abs, integral_const_mul, integral_sub_right_eq_self]
lemma pot_int (f : BF) (c : Space) : Integrable (fun x => f x / ‖x - c‖) := ((coul_bound f).choose_spec c).1
def pot (c : Space) : BF →ₗ[ℝ] ℝ where
  toFun f := ∫ x, f x / ‖x - c‖
  map_add' f g := by simp only [BF.add_apply, add_div]; /-> ⊢ ∫ (x : Space), ↑f x / ‖x - c‖ + ↑g x / ‖x - c‖ = (∫ (x : Space), ↑f x / ‖x - c‖) + ∫ (x : Space), ↑g x / ‖x - c‖ -/ exact integral_add (pot_int f c) (pot_int g c)
  map_smul' a f := by simp [mul_div_assoc, integral_const_mul]
lemma pot_apply (c) (f : BF) : pot c f = ∫ x, f x / ‖x - c‖ := rfl
lemma coul_int (f g : BF) : Integrable (fun z : Space × Space => 1 / ‖z.1 - z.2‖ * (f z.1 * g z.2)) := by
  obtain ⟨K, hK⟩ := coul_bound g
  --> K : ℝ
  --> hK : ∀ (c : Space), Integrable (fun x => ↑g x / ‖x - c‖) volume ∧ ∫ (x : Space), |↑g x / ‖x - c‖| ≤ K
  have e : (fun z : Space × Space => 1 / ‖z.1 - z.2‖ * (f z.1 * g z.2)) = fun z => f z.1 * (g z.2 / ‖z.2 - z.1‖) := by
    funext z; rw [norm_sub_rev]; /-> z : Space × Space  ⊢ 1 / ‖z.2 - z.1‖ * (↑f z.1 * ↑g z.2) = ↑f z.1 * (↑g z.2 / ‖z.2 - z.1‖) -/ ring
  have hm : AEStronglyMeasurable (fun z : Space × Space => f z.1 * (g z.2 / ‖z.2 - z.1‖)) (volume.prod volume) := by
    have := f.cont.measurable; have := g.cont.measurable
    --> this✝ : Measurable ↑f;  this : Measurable ↑g
    exact (by fun_prop : Measurable _).aestronglyMeasurable
  rw [e]
  --> ⊢ Integrable (fun z => ↑f z.1 * (↑g z.2 / ‖z.2 - z.1‖)) volume
  refine (integrable_prod_iff hm).2 ⟨.of_forall fun x => (hK x).1.const_mul (f x), ?_⟩
  --> ⊢ Integrable (fun x => ∫ (y : Space), ‖↑f (x, y).1 * (↑g (x, y).2 / ‖(x, y).2 - (x, y).1‖)‖) volume
  refine (f.bi.int.abs.mul_const K).mono' hm.norm.integral_prod_right' (.of_forall fun x => ?_)
  --> x : Space  ⊢ ‖∫ (y : Space), ‖↑f (x, y).1 * (↑g (x, y).2 / ‖(x, y).2 - (x, y).1‖)‖‖ ≤ |↑f x| * K
  rw [Real.norm_of_nonneg (integral_nonneg fun _ => norm_nonneg _)]
  --> ⊢ ∫ (x_1 : Space), ‖↑f (x, x_1).1 * (↑g (x, x_1).2 / ‖(x, x_1).2 - (x, x_1).1‖)‖ ≤ |↑f x| * K
  simp only [Real.norm_eq_abs, abs_mul, integral_const_mul]
  --> ⊢ |↑f x| * ∫ (a : Space), |↑g a / ‖a - x‖| ≤ |↑f x| * K
  exact mul_le_mul_of_nonneg_left (hK x).2 (abs_nonneg _)
def kint (K : ℝ → ℝ) (f g : BF) : ℝ := ∫ z : Space × Space, K ‖z.1 - z.2‖ * (f z.1 * g z.2)
lemma kint_comm (K f g) : kint K f g = kint K g f := by
  rw [kint, kint, Measure.volume_eq_prod, ← integral_prod_swap]
  --> ⊢ ∫ (z : Space × Space), K ‖z.swap.1 - z.swap.2‖ * (↑f z.swap.1 * ↑g z.swap.2) ∂volume.prod volume = ∫ (z : Space × Space), K ‖z.1 - z.2‖ * (↑g z.1 * ↑f z.2) ∂volume.prod volume
  simp [norm_sub_rev, mul_comm]
def coul := kint fun r => 1 / r
def nuc : BF →ₗ[ℝ] ℝ := (nuclei.map fun n => n.1 • pot n.2).sum
def vn (x : Space) : ℝ := (nuclei.map fun n => n.1 / ‖x - n.2‖).sum
lemma nuc_int (f : BF) : Integrable (fun x => vn x * f x) ∧ ∫ x, vn x * f x = nuc f := by
  unfold vn nuc
  --> ⊢ Integrable (fun x => (List.map (fun n => n.1 / ‖x - n.2‖) nuclei).sum * ↑f x) volume ∧ ∫ (x : Space), (List.map (fun n => n.1 / ‖x - n.2‖) nuclei).sum * ↑f x = (List.map (fun n => n.1 • pot n.2) nuclei).sum f
  induction nuclei with
  --> ⊢ Integrable (fun x => (List.map (fun n => n.1 / ‖x - n.2‖) []).sum * ↑f x) volume ∧ ∫ (x : Space), (List.map (fun n => n.1 / ‖x - n.2‖) []).sum * ↑f x = (List.map (fun n => n.1 • pot n.2) []).sum f
  | nil => simp
  | cons n l ih =>
    --> n : ℝ × Space;  l : List (ℝ × Space)
    --> ih : Integrable (fun x => (List.map (fun n => n.1 / ‖x - n.2‖) l).sum * ↑f x) volume ∧ ∫ (x : Space), (List.map (fun n => n.1 / ‖x - n.2‖) l).sum * ↑f x = (List.map (fun n => n.1 • pot n.2) l).sum f
    --> ⊢ Integrable (fun x => (List.map (fun n => n.1 / ‖x - n.2‖) (n :: l)).sum * ↑f x) volume ∧ ∫ (x : Space), (List.map (fun n => n.1 / ‖x - n.2‖) (n :: l)).sum * ↑f x = (List.map (fun n => n.1 • pot n.2) (n :: l)).sum f
    have e (x) : n.1 / ‖x - n.2‖ * f x = n.1 * (f x / ‖x - n.2‖) := by ring
    simp only [List.map_cons, List.sum_cons, add_mul, e]
    --> ⊢ Integrable (fun x => n.1 * (↑f x / ‖x - n.2‖) + (List.map (fun n => n.1 / ‖x - n.2‖) l).sum * ↑f x) volume ∧ ∫ (x : Space), n.1 * (↑f x / ‖x - n.2‖) + (List.map (fun n => n.1 / ‖x - n.2‖) l).sum * ↑f x = (n.1 • pot n.2 + (List.map (fun n => n.1 • pot n.2) l).sum) f
    have := (pot_int f n.2).const_mul n.1
    --> this : Integrable (fun x => n.1 * (↑f x / ‖x - n.2‖)) volume
    exact ⟨this.add ih.1, by rw [integral_add this ih.1, ih.2, integral_const_mul]; /-> ⊢ (n.1 * ∫ (a : Space), ↑f a / ‖a - n.2‖) + … f = (n.1 • pot n.2 + (List.map (fun n => n.1 • pot n.2) l).sum) f -/ rfl⟩

/-- `f` is integrable, with integral `v`. -/
def HI {α} [MeasureSpace α] (f : α → ℝ) (v : ℝ) : Prop := Integrable f ∧ ∫ x, f x = v
section
variable {α : Type*} [MeasureSpace α] {f g : α → ℝ} {v w : ℝ}
lemma HI.add (h : HI f v) (k : HI g w) : HI (fun x => f x + g x) (v + w) :=
  ⟨h.1.add k.1, by rw [integral_add h.1 k.1, h.2, k.2]⟩
lemma HI.sub (h : HI f v) (k : HI g w) : HI (fun x => f x - g x) (v - w) :=
  ⟨h.1.sub k.1, by rw [integral_sub h.1 k.1, h.2, k.2]⟩
lemma HI.mul (h : HI f v) (c : ℝ) : HI (fun x => c * f x) (c * v) :=
  ⟨h.1.const_mul c, by rw [integral_const_mul, h.2]⟩
lemma HI.sum {ι} (s : Finset ι) {f : ι → α → ℝ} {v : ι → ℝ} (h : ∀ i ∈ s, HI (f i) (v i)) :
    HI (fun x => ∑ i ∈ s, f i x) (∑ i ∈ s, v i) := …  -- left out, as it's much like another proof
lemma HI.congr (h : HI f v) (e : ∀ x, g x = f x) (e' : w = v) : HI g w := by rwa [funext e, e']
lemma HI.le (h : HI f v) (k : HI g w) (l : ∀ᵐ x, f x ≤ g x) : v ≤ w :=
  h.2 ▸ k.2 ▸ integral_mono_ae h.1 k.1 l
lemma HI.comp {β} [MeasureSpace β] (h : HI f v) (e : β ≃ᵐ α) (he : MeasurePreserving e) :
    HI (fun x => f (e x)) v := ⟨(he.integrable_comp_emb e.measurableEmbedding).2 h.1, (he.integral_comp' f).trans h.2⟩
lemma HI.prod {β} [MeasureSpace β] [SFinite (volume : Measure α)] [SFinite (volume : Measure β)] {g : β → ℝ}
    (h : HI f v) (k : HI g w) : HI (fun z : α × β => f z.1 * g z.2) (v * w) :=
  ⟨h.1.mul_prod k.1, by rw [Measure.volume_eq_prod, integral_prod_mul, h.2, k.2]⟩
end
lemma HI.pi {ι} [Fintype ι] {f : ι → Space → ℝ} {v : ι → ℝ} (h : ∀ i, HI (f i) (v i)) :
    HI (fun x : ι → Space => ∏ i, f i (x i)) (∏ i, v i) := …  -- left out, as it's much like another proof
lemma BF.hi (f : BF) : HI f (tot f) := ⟨f.bi.int, rfl⟩

lemma hi_one {ι} [Fintype ι] [DecidableEq ι] (u : ι → BF) (i : ι) {f : Space → ℝ} {v} (h : HI f v) :
    HI (fun x : ι → Space => f (x i) * ∏ m ∈ univ.erase i, u m (x m)) (v * ∏ m ∈ univ.erase i, tot (u m)) := by
  refine (HI.pi (f := fun m => if m = i then f else u m) (v := fun m => if m = i then v else tot (u m))
    fun m => by split_ifs; exacts [h, BF.hi _]).congr (fun x => ?_) ?_ <;>
  · rw [← mul_prod_erase univ _ (mem_univ i), if_pos rfl]
    exact congr_arg _ (prod_congr rfl fun m hm => by rw [if_neg (ne_of_mem_erase hm)])

lemma hi_two {ι : Type} [Fintype ι] [DecidableEq ι] (u : ι → BF) {i j : ι} (hij : i ≠ j) {f : Space × Space → ℝ} {v} (h : HI f v) :
    HI (fun x : ι → Space => f (x i, x j) * ∏ m ∈ (univ.erase j).erase i, u m (x m))
      (v * ∏ m ∈ (univ.erase j).erase i, tot (u m)) := by
  generalize hs : (univ.erase j).erase i = s
  --> s : Finset ι;  hs : (univ.erase j).erase i = s
  --> ⊢ HI (fun x => f (x i, x j) * ∏ m ∈ s, ↑(u m) (x m)) (v * ∏ m ∈ s, tot (u m))
  have hm (m) : m ∈ s ↔ m ≠ i ∧ m ≠ j := by simp [← hs]
  let e : Fin 2 ⊕ s ≃ ι := Equiv.ofBijective (Sum.elim ![i, j] Subtype.val) ⟨by
    --> ⊢ Function.Injective (Sum.elim ![i, j] Subtype.val)
    refine Function.Injective.sumElim ?_ Subtype.val_injective ?_
    --> ⊢ Function.Injective ![i, j]
    · intro a b; /-> a b : Fin 2  ⊢ ![i, j] a = ![i, j] b → a = b -/ fin_cases a <;> fin_cases b <;> simp [hij, hij.symm]
    --> ⊢ ∀ (a : Fin 2) (b : ↥s), ![i, j] a ≠ ↑b
    · intro a b; have := (hm b).1 b.2; fin_cases a <;> simp [this.1.symm, this.2.symm], fun m => by
    --> m : ι  ⊢ ∃ a, Sum.elim ![i, j] Subtype.val a = m
    by_cases a : m = i; /-> a : m = i -/ exact ⟨.inl 0, a.symm⟩
    --> a : ¬m = i
    by_cases b : m = j; /-> b : m = j -/ exact ⟨.inl 1, b.symm⟩
    --> b : ¬m = j
    exact ⟨.inr ⟨m, (hm m).2 ⟨a, b⟩⟩, rfl⟩⟩
  have := (((h.comp _ (volume_preserving_finTwoArrow Space)).prod (HI.pi fun m : s => (u m).hi)).comp _
    (volume_measurePreserving_sumPiEquivProdPi fun _ : Fin 2 ⊕ s => Space)).comp _
    (volume_measurePreserving_piCongrLeft (fun _ => Space) e).symm
  --> this : HI (fun x => f (MeasurableEquiv.finTwoArrow ((MeasurableEquiv.sumPiEquivProdPi fun x => Space) ((MeasurableEquiv.piCongrLeft (fun x => Space) e).symm x)).1) * ∏ i, ↑(u ↑i) (((MeasurableEquiv.sumPiEquivProdPi fun x => Space) ((MeasurableEquiv.piCongrLeft (fun x => Space) e).symm x)).2 i)) (v * ∏ i, tot (u ↑i))
  refine this.congr (fun x => ?_) (by rw [← prod_coe_sort s])
  --> x : ι → Space
  --> ⊢ … = f (MeasurableEquiv.finTwoArrow ((MeasurableEquiv.sumPiEquivProdPi fun x => Space) ((MeasurableEquiv.piCongrLeft (fun x => Space) e).symm x)).1) * ∏ i, ↑(u ↑i) (((MeasurableEquiv.sumPiEquivProdPi fun x => Space) ((MeasurableEquiv.piCongrLeft (fun x => Space) e).symm x)).2 i)
  rw [← prod_coe_sort s]; /-> ⊢ f (x i, x j) * ∏ i, ↑(u ↑i) (x ↑i) = … -/ rfl

end QM
end

noncomputable section
namespace QM
open Finset MeasureTheory Function
open scoped RealInnerProductSpace

/-! ## The energy of a finite sum of products -/
abbrev Cf := Fin 10 → Space
abbrev Mol := molecule 10 5 nuclei
def pd (i : Fin 10) (k : Fin 3) (ψ : Cf → ℝ) (x : Cf) : ℝ := fderiv ℝ ψ x (Pi.single i (ee k))
def tp (u : Fin 10 → BF) (x : Cf) : ℝ := ∏ i, u i (x i)
lemma tp_mul (u v x) : tp u x * tp v x = tp (fun i => mu (u i) (v i)) x := by simp [tp, prod_mul_distrib]
lemma tp_smooth (f : Fin 10 → NF) : ContDiff ℝ (⊤ : ℕ∞) (tp fun i => f i) :=
  contDiff_prod fun i _ => (f i).2.1.comp (contDiff_apply ℝ Space i)
lemma tp_pd (f : Fin 10 → NF) (i k x) :
    pd i k (tp fun i => f i) x = tp (fun j => if j = i then DD k (f j) else f j) x := by
  have h (j : Fin 10) (_ : j ∈ univ) := (NF_diff (f j) (x j)).hasFDerivAt.comp x (hasFDerivAt_apply (𝕜 := ℝ) j x)
  --> h : ∀ j ∈ univ, HasFDerivAt (↑↑(f j) ∘ fun f => f j) (fderiv ℝ (↑↑(f j)) (x j) ∘SL ContinuousLinearMap.proj j) x
  have := (HasFDerivAt.finset_prod h).fderiv
  --> this : fderiv ℝ (fun x => ∏ i, (↑↑(f i) ∘ fun f => f i) x) x = ∑ i, (∏ j ∈ univ.erase i, (↑↑(f j) ∘ fun f => f j) x) • fderiv ℝ (↑↑(f i)) (x i) ∘SL ContinuousLinearMap.proj i
  unfold pd tp
  --> ⊢ (fderiv ℝ (fun x => ∏ i, ↑((fun i => ↑(f i)) i) (x i)) x) (Pi.single i (ee k)) = ∏ i_1, ↑(… i_1) (x i_1)
  erw [this]
  --> ⊢ (∑ i, (∏ j ∈ univ.erase i, (↑↑(f j) ∘ fun f => f j) x) • fderiv ℝ (↑↑(f i)) (x i) ∘SL ContinuousLinearMap.proj i) (Pi.single i (ee k)) = …
  rw [ContinuousLinearMap.sum_apply, sum_eq_single i, ← mul_prod_erase univ _ (mem_univ i), mul_comm]
  --> ⊢ (… • …) (Pi.single i (ee k)) = (∏ x_1 ∈ univ.erase i, ↑(… x_1) (x x_1)) * ↑((fun j => if j = i then (DD k) (f j) else ↑(f j)) i) (x i)
  · simp [DD_apply, -mul_eq_mul_right_iff]; congr 1
    --> ⊢ ∏ x_1 ∈ univ.erase i, ↑↑(f x_1) (x x_1) = ∏ x_1 ∈ univ.erase i, ↑(if x_1 = i then (DD k) (f x_1) else ↑(f x_1)) (x x_1)
    exact prod_congr rfl fun m hm => by rw [if_neg (ne_of_mem_erase hm)]
  --> ⊢ ∀ b ∈ univ, b ≠ i → ((∏ j ∈ univ.erase b, (↑↑(f j) ∘ fun f => f j) x) • fderiv ℝ (↑↑(f b)) (x b) ∘SL ContinuousLinearMap.proj b) (Pi.single i (ee k)) = 0
  · intro j _ hj; /-> j : Fin 10;  a✝ : j ∈ univ;  hj : j ≠ i  ⊢ ((∏ j ∈ univ.erase j, (↑↑(f j) ∘ fun f => f j) x) • fderiv ℝ (↑↑(f j)) (x j) ∘SL ContinuousLinearMap.proj j) (Pi.single i (ee k)) = 0 -/ simp [hj]
  --> ⊢ i ∉ univ → (… • …) (Pi.single i (ee k)) = 0
  · simp
lemma tp_hi (u) : HI (tp u) (∏ i, tot (u i)) := HI.pi fun i => (u i).hi
lemma tp_nuc (u i) : HI (fun x => vn (x i) * tp u x) (nuc (u i) * ∏ m ∈ univ.erase i, tot (u m)) :=
  (hi_one u i (nuc_int (u i))).congr (fun x => by rw [tp, ← mul_prod_erase univ _ (mem_univ i), mul_assoc]) rfl
lemma prod_two {i j : Fin 10} (h : i ≠ j) (F : Fin 10 → ℝ) : ∏ m, F m = F i * F j * ∏ m ∈ (univ.erase j).erase i, F m := by
  rw [← mul_prod_erase univ _ (mem_univ j), ← mul_prod_erase (univ.erase j) F (a := i) (by simpa)]; /-> ⊢ F j * (F i * ∏ x ∈ (univ.erase j).erase i, F x) = F i * F j * ∏ m ∈ (univ.erase j).erase i, F m -/ ring
lemma tp_ee (u) {i j} (h : i ≠ j) : HI (fun x => 1 / ‖x i - x j‖ * tp u x)
    (coul (u i) (u j) * ∏ m ∈ (univ.erase j).erase i, tot (u m)) :=
  (hi_two u h ⟨coul_int (u i) (u j), rfl⟩).congr (fun x => by rw [tp, prod_two h]; ring) rfl
lemma pot_eq (x : Cf) (t : ℝ) : Mol.potential x * t =
    ∑ i, (∑ j ∈ Iio i, 1 / ‖x i - x j‖ * t - vn (x i) * t) + nuclearRepulsion nuclei * t := by
  simp only [molecule, coulomb, vn, add_mul, sum_mul, sub_mul]
lemma tp_pot (u) : Integrable fun x => Mol.potential x * tp u x := by
  simp only [pot_eq]
  --> ⊢ Integrable (fun x => ∑ i, (∑ j < i, 1 / ‖x i - x j‖ * tp u x - vn (x i) * tp u x) + nuclearRepulsion nuclei * tp u x) volume
  exact ((HI.sum univ fun i _ => (HI.sum (Iio i) fun j hj => tp_ee u (mem_Iio.1 hj).ne').sub (tp_nuc u i)).add
    ((tp_hi u).mul _)).1

def Nm (ψ : Cf → ℝ) : ℝ := ∫ x, ψ x * ψ x
def En (ψ : Cf → ℝ) : ℝ := ∑ i, ∑ k, 1 / 2 * (∫ x, pd i k ψ x * pd i k ψ x) + ∫ x, Mol.potential x * (ψ x * ψ x)
def Mc (ψ : Cf → ℝ) : ℝ := ∑ i, ∑ j ∈ Iio i, ∑ k, ∫ x, pd i k ψ x * pd j k ψ x

def ON (χ : ℕ → NF) (m : ℕ) : Prop := ∀ p < m, ∀ q < m, ⟪(χ p).1, (χ q).1⟫ = dl p q
def Ps (χ : ℕ → NF) {m} (c : (Fin 10 → Fin m) → ℝ) (x : Cf) : ℝ := ∑ I, c I * tp (fun i => χ (I i)) x
lemma Ps_smooth (χ) {m} (c : (Fin 10 → Fin m) → ℝ) : ContDiff ℝ (⊤ : ℕ∞) (Ps χ c) :=
  ContDiff.sum fun _ _ => contDiff_const.mul (tp_smooth _)
lemma pd_sum {ι} (s : Finset ι) (c : ι → ℝ) (F : ι → Cf → ℝ) (h : ∀ a, ContDiff ℝ (⊤ : ℕ∞) (F a)) (i k x) :
    pd i k (fun x => ∑ a ∈ s, c a * F a x) x = ∑ a ∈ s, c a * pd i k (F a) x := by
  rw [pd, (HasFDerivAt.fun_sum fun a _ => ((h a).differentiable (by simp) x).hasFDerivAt.const_mul (c a)).fderiv]
  --> ⊢ (∑ i ∈ s, c i • fderiv ℝ (F i) x) (Pi.single i (ee k)) = ∑ a ∈ s, c a * pd i k (F a) x
  simp [pd]
lemma Ps_pd (χ) {m} (c : (Fin 10 → Fin m) → ℝ) (i k x) :
    pd i k (Ps χ c) x = ∑ I, c I * tp (fun j => if j = i then DD k (χ (I j)) else χ (I j)) x := by
  unfold Ps; rw [pd_sum _ _ _ fun I => tp_smooth _]; /-> ⊢ ∑ a, c a * pd i k (tp fun i => ↑(χ ↑(a i))) x = … -/ simp only [tp_pd]

def T1 (m : ℕ) (Φ : FS) (A : ℕ → ℕ → ℝ) : ℝ := ∑ p ∈ range m, ∑ q ∈ range m, A p q * g1 Φ p q
def T2 (m : ℕ) (Φ : FS) (W : ℕ → ℕ → ℕ → ℕ → ℝ) : ℝ :=
  ∑ p ∈ range m, ∑ q ∈ range m, ∑ r ∈ range m, ∑ s ∈ range m, W p q r s * g2 Φ p q r s

section
variable {m : ℕ} {c : (Fin 10 → Fin m) → ℝ}
lemma dl_erase (s : Finset (Fin 10)) {i} (hi : i ∈ s) (J : Fin 10 → Fin m) (F : (Fin 10 → Fin m) → ℝ) :
    ∑ I, F I * ∏ k ∈ s.erase i, dl (I k) (J k) = ∑ p, ∑ I, F I * ∏ k ∈ s, dl (I k) (update J i p k) := by
  rw [sum_comm]; refine sum_congr rfl fun I _ => ?_
  --> I : Fin 10 → Fin m;  x✝ : I ∈ univ
  --> ⊢ F I * ∏ k ∈ s.erase i, dl (I k) (J k) = ∑ x, F I * ∏ k ∈ s, dl (I k) (update J i x k)
  rw [← mul_sum]; congr 1
  --> ⊢ ∏ k ∈ s.erase i, dl (I k) (J k) = ∑ i_1, ∏ k ∈ s, dl (I k) (update J i i_1 k)
  have this (p) : ∏ k ∈ s, dl (I k) (update J i p k) = dl (I i) p * ∏ k ∈ s.erase i, dl (I k) (J k) := by
    rw [← mul_prod_erase s _ hi, update_self]
    --> ⊢ dl (I i) p * ∏ x ∈ s.erase i, dl (I x) (update J i p x) = dl (I i) p * ∏ k ∈ s.erase i, dl (I k) (J k)
    exact congr_arg _ (prod_congr rfl fun k hk => by rw [update_of_ne (ne_of_mem_erase hk)])
  simp only [this, ← sum_mul]; /-> ⊢ ∏ k ∈ s.erase i, dl (I k) (J k) = (∑ i_1, dl (I i) i_1) * ∏ k ∈ s.erase i, dl (I k) (J k) -/ simp [dl]
lemma dl_univ (J : Fin 10 → Fin m) (F : (Fin 10 → Fin m) → ℝ) : ∑ I, F I * ∏ k, dl (I k) (J k) = F J := by
  simp [dl, Fintype.prod_boole, ← funext_iff]
lemma T1_eq (h : Anti c) (A : ℕ → ℕ → ℝ) : T1 m (Ph c) A =
    KK * ∑ i, ∑ J, c J * ∑ I, c I * (A (I i) (J i) * ∏ k ∈ univ.erase i, dl (I k) (J k)) := by
  simp only [← mul_assoc, dl_erase univ (mem_univ _), dl_univ, T1, sum_range, Ph_g1 h]
  --> ⊢ ∑ x, ∑ x_1, A ↑x ↑x_1 * ∑ x_2, ∑ x_3, dl x_1 (x_2 x_3) * KK * c x_2 * c (update x_2 x_3 x) = KK * ∑ x, ∑ x_1, c x_1 * ∑ x_2, c (update x_1 x x_2) * A ↑(update x_1 x x_2 x) ↑(x_1 x)
  simp only [mul_sum, sum_comm (γ := Fin m) (α := Fin 10 → Fin m), sum_comm (γ := Fin m) (α := Fin 10)]
  --> ⊢ ∑ x, ∑ y, ∑ x_1, ∑ x_2, A ↑x_1 ↑x_2 * (dl x_2 (x y) * KK * c x * c (update x y x_1)) = ∑ x, ∑ x_1, ∑ i, KK * (c x_1 * (c (update x_1 x i) * A ↑(update x_1 x i x) ↑(x_1 x)))
  rw [sum_comm]
  --> ⊢ ∑ y, ∑ x, … = …
  refine sum_congr rfl fun _ _ => sum_congr rfl fun _ _ => sum_congr rfl fun _ _ => ?_
  --> x✝⁵ : Fin 10;  x✝⁴ : x✝⁵ ∈ univ;  x✝³ : Fin 10 → Fin m;  x✝² : x✝³ ∈ univ;  x✝¹ : Fin m
  --> x✝ : x✝¹ ∈ univ
  --> ⊢ ∑ x, A ↑x✝¹ ↑x * (dl x (x✝³ x✝⁵) * KK * c x✝³ * c (update x✝³ x✝⁵ x✝¹)) = KK * (c x✝³ * (c (update x✝³ x✝⁵ x✝¹) * A ↑(update x✝³ x✝⁵ x✝¹ x✝⁵) ↑(x✝³ x✝⁵)))
  simp [dl]; /-> ⊢ A ↑x✝¹ ↑(x✝³ x✝⁵) * (KK * c x✝³ * c (update x✝³ x✝⁵ x✝¹)) = KK * (c x✝³ * (c (update x✝³ x✝⁵ x✝¹) * A ↑x✝¹ ↑(x✝³ x✝⁵))) -/ ring
lemma T2_eq (h : Anti c) (W : ℕ → ℕ → ℕ → ℕ → ℝ) : T2 m (Ph c) W = KK * ∑ j, ∑ i ∈ univ.erase j,
    ∑ J, c J * ∑ I, c I * (W (I i) (I j) (J i) (J j) * ∏ k ∈ (univ.erase j).erase i, dl (I k) (J k)) := by
  conv_lhs => simp only [T2, sum_range, Ph_g2 h, mul_sum, sum_comm (γ := Fin m) (α := Fin 10 → Fin m),
    sum_comm (γ := Fin m) (α := Fin 10)]
  --> ⊢ ∑ x, ∑ x_1, ∑ y ∈ univ.erase x_1, ∑ x_2, ∑ x_3, ∑ x_4, ∑ x_5, W ↑x_2 ↑x_3 ↑x_4 ↑x_5 * (dl x_4 (x y) * (dl x_5 (x x_1) * (KK * c x * c (update (update x x_1 x_3) y x_2)))) = …
  rw [sum_comm, mul_sum]; refine sum_congr rfl fun j _ => ?_
  --> j : Fin 10;  x✝ : j ∈ univ
  --> ⊢ ∑ x, ∑ y ∈ univ.erase j, ∑ x_1, ∑ x_2, ∑ x_3, ∑ x_4, W ↑x_1 ↑x_2 ↑x_3 ↑x_4 * (dl x_3 (x y) * (dl x_4 (x j) * (KK * c x * c (update (update x j x_2) y x_1)))) = KK * …
  rw [sum_comm, mul_sum]; refine sum_congr rfl fun i hi => ?_
  --> i : Fin 10;  hi : i ∈ univ.erase j
  --> ⊢ ∑ x, ∑ x_1, ∑ x_2, ∑ x_3, ∑ x_4, W ↑x_1 ↑x_2 ↑x_3 ↑x_4 * (dl x_3 (x i) * (dl x_4 (x j) * (KK * c x * c (update (update x j x_2) i x_1)))) = KK * …
  conv_rhs => simp only [← mul_assoc, dl_erase _ hi, dl_erase univ (mem_univ _), dl_univ, update_comm (ne_of_mem_erase hi)]
  --> ⊢ … = KK * ∑ x, c x * ∑ x_1, ∑ x_2, c (update (update x j x_2) i x_1) * W ↑(update (update x j x_2) i x_1 i) ↑(update (update x j x_2) i x_1 j) ↑(x i) ↑(x j)
  simp only [mul_sum]; refine sum_congr rfl fun J _ => ?_
  --> J : Fin 10 → Fin m;  x✝ : J ∈ univ
  --> ⊢ ∑ x, ∑ x_1, ∑ x_2, ∑ x_3, W ↑x ↑x_1 ↑x_2 ↑x_3 * (dl x_2 (J i) * (dl x_3 (J j) * (KK * c J * c (update (update J j x_1) i x)))) = ∑ x, ∑ i_1, KK * (c J * (c (update (update J j i_1) i x) * W ↑(update (update J j i_1) i x i) ↑(update (update J j i_1) i x j) ↑(J i) ↑(J j)))
  refine sum_congr rfl fun _ _ => sum_congr rfl fun _ _ => ?_
  --> x✝³ : Fin m;  x✝² : x✝³ ∈ univ;  x✝¹ : Fin m;  x✝ : x✝¹ ∈ univ
  --> ⊢ ∑ x, ∑ x_1, W ↑x✝³ ↑x✝¹ ↑x ↑x_1 * (dl x (J i) * (dl x_1 (J j) * (KK * c J * c (update (update J j x✝¹) i x✝³)))) = KK * (c J * (c (update (update J j x✝¹) i x✝³) * W ↑(update (update J j x✝¹) i x✝³ i) ↑(update (update J j x✝¹) i x✝³ j) ↑(J i) ↑(J j)))
  simp [dl, (ne_of_mem_erase hi).symm]; /-> ⊢ W ↑x✝³ ↑x✝¹ ↑(J i) ↑(J j) * … = KK * (c J * (c (update (update J j x✝¹) i x✝³) * W ↑x✝³ ↑x✝¹ ↑(J i) ↑(J j))) -/ ring
lemma hi_bil (c : (Fin 10 → Fin m) → ℝ) (w : Cf → ℝ) (U V : (Fin 10 → Fin m) → Fin 10 → BF) {v : _ → _ → ℝ}
    (h : ∀ I J, HI (fun x => w x * tp (fun i => mu (U I i) (V J i)) x) (v I J)) :
    HI (fun x => w x * ((∑ I, c I * tp (U I) x) * ∑ J, c J * tp (V J) x)) (∑ J, c J * ∑ I, c I * v I J) := by
  refine (HI.sum univ fun J _ => (HI.sum univ fun I _ => (h I J).mul (c I)).mul (c J)).congr (fun x => ?_) rfl
  --> x : Cf  ⊢ … = ∑ i, c i * ∑ i_1, c i_1 * (w x * tp (fun i_2 => (mu (U i_1 i_2)) (V i i_2)) x)
  simp only [mul_sum, sum_mul, ← tp_mul]
  --> ⊢ ∑ x_1, ∑ i, w x * (c i * tp (U i) x * (c x_1 * tp (V x_1) x)) = ∑ x_1, ∑ i, c x_1 * (c i * (w x * (tp (U i) x * tp (V x_1) x)))
  exact sum_congr rfl fun _ _ => sum_congr rfl fun _ _ => by ring
lemma sum_pairs (F : Fin 10 → Fin 10 → ℝ) (h : ∀ i j, F i j = F j i) :
    ∑ i, ∑ j ∈ Iio i, F i j = 1 / 2 * ∑ j, ∑ i ∈ univ.erase j, F i j := by
  have a (j : Fin 10) : univ.erase j = Iio j ∪ Ioi j := by ext; /-> ⊢ a✝ ∈ univ.erase j ↔ a✝ ∈ Iio j ∪ Ioi j -/ simp
  have b : ∑ j, ∑ i ∈ Ioi j, F i j = ∑ i, ∑ j ∈ Iio i, F i j := sum_comm' (by simp)
  have d : ∑ j, ∑ i ∈ Iio j, F i j = ∑ i, ∑ j ∈ Iio i, F i j := sum_congr rfl fun _ _ => sum_congr rfl fun _ _ => h _ _
  simp only [a, sum_union (disjoint_Ioi_Iio _).symm, sum_add_distrib, b, d]; /-> ⊢ ∑ i, ∑ j < i, F i j = 1 / 2 * (∑ i, ∑ j < i, F i j + ∑ i, ∑ j < i, F i j) -/ ring

def EF (χ : ℕ → NF) (m : ℕ) (Φ : FS) : ℝ :=
  ∑ k, 1 / 2 * T1 m Φ (fun p q => ⟪DD k (χ p), DD k (χ q)⟫) - T1 m Φ (fun p q => nuc (mu (χ p) (χ q))) +
    1 / 2 * T2 m Φ (fun p q r s => coul (mu (χ p) (χ r)) (mu (χ q) (χ s))) + nuclearRepulsion nuclei * ⟪Φ, Φ⟫
def QF (χ : ℕ → NF) (m : ℕ) (Φ : FS) : ℝ :=
  ∑ k, 1 / 2 * T2 m Φ fun p q r s => ⟪DD k (χ p), (χ r).1⟫ * ⟪(χ q).1, DD k (χ s)⟫

theorem Ps_all {χ} (ho : ON χ m) (h : Anti c) : ⟪Ph c, Ph c⟫ = KK * Nm (Ps χ c) ∧
    EF χ m (Ph c) = KK * En (Ps χ c) ∧ QF χ m (Ph c) = KK * Mc (Ps χ c) := by
  have o (p q : Fin m) : tot (mu (χ p) (χ q)) = dl p q := by
    rw [← inner_tot, ho p p.2 q q.2]; /-> ⊢ dl ↑p ↑q = dl p q -/ simp [dl, Fin.val_inj]
  let U (I : Fin 10 → Fin m) (i : Fin 10) : BF := χ (I i)
  let D (i k) (I : Fin 10 → Fin m) (j : Fin 10) : BF := if j = i then DD k (χ (I j)) else χ (I j)
  have h0 : HI (fun x => Ps χ c x * Ps χ c x) (∑ J, c J * c J) :=
    (hi_bil c (fun _ => 1) U U fun I J => (tp_hi _).congr (fun _ => one_mul _) rfl).congr
      (fun _ => (one_mul _).symm) (by simp only [U, o, dl_univ])
  have h1 (i k) : ∫ x, pd i k (Ps χ c) x * pd i k (Ps χ c) x = ∑ J, c J * ∑ I, c I *
      (⟪DD k (χ (I i)), DD k (χ (J i))⟫ * ∏ l ∈ univ.erase i, dl (I l) (J l)) := by
    refine ((hi_bil c (fun _ => 1) (D i k) (D i k) fun I J => (tp_hi _).congr (fun _ => one_mul _) ?_).congr
      (fun _ => by rw [Ps_pd, one_mul]) rfl).2
    --> I J : Fin 10 → Fin m
    --> ⊢ … * ∏ l ∈ univ.erase i, dl (I l) (J l) = ∏ i_1, tot ((mu (D i k I i_1)) (D i k J i_1))
    rw [← mul_prod_erase univ _ (mem_univ i)]
    --> ⊢ … = tot ((mu (D i k I i)) (D i k J i)) * ∏ x ∈ univ.erase i, tot ((mu (D i k I x)) (D i k J x))
    exact congr_arg₂ _ (by simp [D, inner_tot]) (prod_congr rfl fun l hl => by simp [D, ne_of_mem_erase hl, o])
  have h2 (k j) (i) (hi : i ∈ univ.erase j) : ∫ x, pd i k (Ps χ c) x * pd j k (Ps χ c) x = ∑ J, c J * ∑ I, c I *
      (⟪DD k (χ (I i)), (χ (J i)).1⟫ * ⟪(χ (I j)).1, DD k (χ (J j))⟫ * ∏ l ∈ (univ.erase j).erase i, dl (I l) (J l)) := by
    have hi := ne_of_mem_erase hi
    --> hi : i ≠ j
    refine ((hi_bil c (fun _ => 1) (D i k) (D j k) fun I J => (tp_hi _).congr (fun _ => one_mul _) ?_).congr
      (fun _ => by rw [Ps_pd, Ps_pd, one_mul]) rfl).2
    --> I J : Fin 10 → Fin m  ⊢ … * … = ∏ i_1, tot ((mu (D i k I i_1)) (D j k J i_1))
    rw [prod_two hi]
    --> ⊢ … = tot ((mu (D i k I i)) (D j k J i)) * tot ((mu (D i k I j)) (D j k J j)) * ∏ m ∈ (univ.erase j).erase i, tot ((mu (D i k I m)) (D j k J m))
    exact congr_arg₂ _ (by simp [D, inner_tot, hi, hi.symm]) (prod_congr rfl fun l hl => by
      --> l : Fin 10;  hl : l ∈ (univ.erase j).erase i  ⊢ dl (I l) (J l) = tot ((mu (D i k I l)) (D j k J l))
      simp [D, ne_of_mem_erase hl, ne_of_mem_erase (mem_of_mem_erase hl), o])
  have h3 (i) := hi_bil c (fun x => vn (x i)) U U fun I J => tp_nuc _ i
  --> h3 : ∀ (i : Fin 10), HI (fun x => vn (x i) * ((∑ I, c I * tp (U I) x) * ∑ J, c J * tp (U J) x)) (∑ J, c J * ∑ I, c I * (nuc ((mu (U I i)) (U J i)) * ∏ m ∈ univ.erase i, tot ((mu (U I m)) (U J m))))
  have h4 {i j} (hi : i ≠ j) := hi_bil c (fun x => 1 / ‖x i - x j‖) U U fun I J => tp_ee _ hi
  --> h4 : ∀ {i j : Fin 10}, i ≠ j → HI (fun x => 1 / ‖x i - x j‖ * ((∑ I, c I * tp (U I) x) * ∑ J, c J * tp (U J) x)) (∑ J, c J * ∑ I, c I * (coul ((mu (U I i)) (U J i)) ((mu (U I j)) (U J j)) * ∏ m ∈ (univ.erase j).erase i, tot ((mu (U I m)) (U J m))))
  simp only [U, o, ← Ps.eq_1] at h3 h4
  --> h3 : ∀ (i : Fin 10), HI (fun x => vn (x i) * (Ps χ c x * Ps χ c x)) (∑ x, c x * ∑ x_1, c x_1 * (nuc ((mu ↑(χ ↑(x_1 i))) ↑(χ ↑(x i))) * ∏ x_2 ∈ univ.erase i, dl (x_1 x_2) (x x_2)))
  --> h4 : ∀ {i j : Fin 10}, i ≠ j → HI (fun x => 1 / ‖x i - x j‖ * (Ps χ c x * Ps χ c x)) (∑ x, c x * ∑ x_1, c x_1 * (coul ((mu ↑(χ ↑(x_1 i))) ↑(χ ↑(x i))) ((mu ↑(χ ↑(x_1 j))) ↑(χ ↑(x j))) * ∏ x_2 ∈ (univ.erase j).erase i, dl (x_1 x_2) (x x_2)))
  have e0 : ⟪Ph c, Ph c⟫ = KK * Nm (Ps χ c) := by rw [Nm, h0.2, Ph_g0 h]
  refine ⟨e0, ?_, ?_⟩
  --> ⊢ EF χ m (Ph c) = KK * En (Ps χ c)
  · have := ((HI.sum univ fun i _ => (HI.sum (Iio i) fun j hj => ⟨(h4 (mem_Iio.1 hj).ne').1, rfl⟩).sub (h3 i)).add
      (h0.mul (nuclearRepulsion nuclei))).2
    --> this : ∫ (x : Cf), (fun x => ∑ i, (∑ i_1 < i, 1 / ‖x i - x i_1‖ * (Ps χ c x * Ps χ c x) - vn (x i) * (Ps χ c x * Ps χ c x)) + nuclearRepulsion nuclei * (Ps χ c x * Ps χ c x)) x = ∑ i, ((∑ i_1 < i, ∫ (x : Cf), 1 / ‖x i - x i_1‖ * (Ps χ c x * Ps χ c x)) - ∑ x, c x * ∑ x_1, c x_1 * (nuc ((mu ↑(χ ↑(x_1 i))) ↑(χ ↑(x i))) * ∏ x_2 ∈ univ.erase i, dl (x_1 x_2) (x x_2))) + nuclearRepulsion nuclei * ∑ J, c J * c J
    simp only [← pot_eq] at this
    --> this : ∫ (x : Cf), Mol.potential x * (Ps χ c x * Ps χ c x) = …
    rw [sum_sub_distrib, sum_pairs _ (fun i j => by simp only [norm_sub_rev]),
      sum_congr rfl fun j _ => sum_congr rfl fun i hi => (h4 (ne_of_mem_erase hi)).2] at this
    --> this : … = 1 / 2 * ∑ j, ∑ i ∈ univ.erase j, ∑ x, c x * ∑ x_1, c x_1 * (coul ((mu ↑(χ ↑(x_1 i))) ↑(χ ↑(x i))) ((mu ↑(χ ↑(x_1 j))) ↑(χ ↑(x j))) * ∏ x_2 ∈ (univ.erase j).erase i, dl (x_1 x_2) (x x_2)) - ∑ x, ∑ x_1, c x_1 * ∑ x_2, c x_2 * (nuc ((mu ↑(χ ↑(x_2 x))) ↑(χ ↑(x_1 x))) * ∏ x ∈ univ.erase x, dl (x_2 x) (x_1 x)) + …
    rw [En, this, sum_comm (α := Fin 3)]
    simp only [EF, T1_eq h, T2_eq h, Ph_g0 h, h1, ← mul_sum]; ring
  --> ⊢ QF χ m (Ph c) = KK * Mc (Ps χ c)
  · rw [Mc]; simp only [sum_comm (α := Fin 3) (γ := Fin 10)]
    --> ⊢ QF χ m (Ph c) = KK * ∑ y, ∑ x, ∑ x_1 < x, ∫ (x_2 : Cf), pd x y (Ps χ c) x_2 * pd x_1 y (Ps χ c) x_2
    rw [QF, mul_sum]; refine sum_congr rfl fun k _ => ?_
    --> k : Fin 3;  x✝ : k ∈ univ
    --> ⊢ (1 / 2 * T2 m (Ph c) fun p q r s => ⟪(DD k) (χ p), ↑(χ r)⟫ * ⟪↑(χ q), (DD k) (χ s)⟫) = KK * ∑ x, ∑ x_1 < x, ∫ (x_2 : Cf), pd x k (Ps χ c) x_2 * pd x_1 k (Ps χ c) x_2
    rw [sum_pairs _ (fun i j => by simp only [mul_comm]), sum_congr rfl fun j _ => sum_congr rfl (h2 k j), T2_eq h]; /-> ⊢ 1 / 2 * (KK * ∑ j, ∑ i ∈ univ.erase j, ∑ J, c J * ∑ I, c I * (⟪(DD k) (χ ↑(I i)), ↑(χ ↑(J i))⟫ * ⟪↑(χ ↑(I j)), (DD k) (χ ↑(J j))⟫ * ∏ k ∈ (univ.erase j).erase i, dl (I k) (J k))) = KK * (1 / 2 * ∑ j, ∑ x ∈ univ.erase j, ∑ J, c J * ∑ I, c I * (⟪(DD k) (χ ↑(I x)), ↑(χ ↑(J x))⟫ * ⟪↑(χ ↑(I j)), (DD k) (χ ↑(J j))⟫ * ∏ l ∈ (univ.erase j).erase x, dl (I l) (J l))) -/ ring

lemma Ps_As (χ) (c : (Fin 10 → Fin m) → ℝ) : Ps χ (As c) = As (Ps χ c) := by
  funext x
  --> x : Cf  ⊢ Ps χ (As c) x = As (Ps χ c) x
  simp only [Ps, As, sum_mul, mul_sum]
  --> ⊢ ∑ I, ∑ i ∈ Gp, sgn i / KK * c (I ∘ ⇑i) * tp (fun i => ↑(χ ↑(I i))) x = ∑ π ∈ Gp, ∑ i, sgn π / KK * (c i * tp (fun i_1 => ↑(χ ↑(i i_1))) (x ∘ ⇑π))
  rw [sum_comm]; refine sum_congr rfl fun π _ => ?_
  --> π : Pm;  x✝ : π ∈ Gp  ⊢ ∑ x_1, sgn π / KK * c (x_1 ∘ ⇑π) * tp (fun i => ↑(χ ↑(x_1 i))) x = …
  refine Fintype.sum_equiv (Equiv.arrowCongr π.symm (Equiv.refl _)) _ _ fun I => ?_
  --> I : Fin 10 → Fin m
  --> ⊢ sgn π / KK * c (I ∘ ⇑π) * tp (fun i => ↑(χ ↑(I i))) x = sgn π / KK * (c (((Equiv.symm π).arrowCongr (Equiv.refl (Fin m))) I) * tp (fun i => ↑(χ ↑(((Equiv.symm π).arrowCongr (Equiv.refl (Fin m))) I i))) (x ∘ ⇑π))
  rw [mul_assoc, tp, ← Equiv.prod_comp π]; /-> ⊢ sgn π / KK * (c (I ∘ ⇑π) * ∏ i, ↑↑(χ ↑(I (π i))) (x (π i))) = … -/ rfl
end

def InS (χ : ℕ → NF) (m : ℕ) (f : NF) : Prop := ∃ a : ℕ → ℝ, f = ∑ p ∈ range m, a p • χ p
lemma on_ext {φ n} (h : ON φ n) (s : Finset NF) :
    ∃ χ m, n ≤ m ∧ ON χ m ∧ (∀ p < n, χ p = φ p) ∧ ∀ f ∈ s, InS χ m f := by
  classical
  induction s using Finset.induction with
  --> ⊢ ∃ χ m, n ≤ m ∧ ON χ m ∧ (∀ p < n, χ p = φ p) ∧ ∀ f ∈ ∅, InS χ m f
  | empty => exact ⟨φ, n, le_rfl, h, fun _ _ => rfl, by simp⟩
  | insert f s _ ih =>
    --> f : ↥NF;  a✝ : f ∉ s;  ih : ∃ χ m, n ≤ m ∧ ON χ m ∧ (∀ p < n, χ p = φ p) ∧ ∀ f ∈ s, InS χ m f
    --> ⊢ ∃ χ m, n ≤ m ∧ ON χ m ∧ (∀ p < n, χ p = φ p) ∧ ∀ f_1 ∈ insert f s, InS χ m f_1
    obtain ⟨χ, m, hm, ho, he, hs⟩ := ih
    --> χ : ℕ → ↥NF;  m : ℕ;  hm : n ≤ m;  ho : ON χ m;  he : ∀ p < n, χ p = φ p;  hs : ∀ f ∈ s, InS χ m f
    obtain ⟨r, hr⟩ : ∃ r : NF, r = f - ∑ p ∈ range m, ⟪(χ p).1, f.1⟫ • χ p := ⟨_, rfl⟩
    by_cases h0 : r = 0
    --> h0 : r = 0
    · exact ⟨χ, m, hm, ho, he, (forall_mem_insert _ _ _).2 ⟨⟨_, sub_eq_zero.1 (hr ▸ h0)⟩, hs⟩⟩
    --> h0 : ¬r = 0
    have hn : ‖r.1‖ ≠ 0 := by simpa using h0
    have hp (p) (hp : p < m) : ⟪(χ p).1, r.1⟫ = 0 := by
      rw [hr]; push_cast
      --> ⊢ ⟪↑(χ p), ↑f - ∑ x ∈ range m, ⟪↑(χ x), ↑f⟫ • ↑(χ x)⟫ = 0
      simp only [inner_sub_right, inner_sum, inner_smul_right]
      --> ⊢ ⟪↑(χ p), ↑f⟫ - ∑ x ∈ range m, ⟪↑(χ x), ↑f⟫ * ⟪↑(χ p), ↑(χ x)⟫ = 0
      rw [sum_congr rfl fun q hq => by rw [ho p hp q (mem_range.1 hq)]]; /-> ⊢ ⟪↑(χ p), ↑f⟫ - ∑ q ∈ range m, ⟪↑(χ q), ↑f⟫ * dl p q = 0 -/ simp [dl, hp]
    have k (a : ℕ → ℝ) (b : ℝ) : InS (update χ m (‖r.1‖⁻¹ • r)) (m + 1) (∑ p ∈ range m, a p • χ p + b • r) := by
      refine ⟨update a m (b * ‖r.1‖), ?_⟩
      --> ⊢ ∑ p ∈ range m, a p • χ p + b • r = ∑ p ∈ range (m + 1), update a m (b * ‖↑r‖) p • update χ m (‖↑r‖⁻¹ • r) p
      rw [sum_range_succ, update_self, update_self, smul_smul, mul_inv_cancel_right₀ hn]
      --> ⊢ ∑ p ∈ range m, a p • χ p + b • r = ∑ x ∈ range m, update a m (b * ‖↑r‖) x • update χ m (‖↑r‖⁻¹ • r) x + b • r
      exact congr_arg (· + _) (sum_congr rfl fun p hp => by simp [(mem_range.1 hp).ne])
    refine ⟨update χ m (‖r.1‖⁻¹ • r), m + 1, by omega, fun p a q b => ?_, fun p a => ?_,
      (forall_mem_insert _ _ _).2 ⟨?_, fun g hg => ?_⟩⟩
    --> p : ℕ;  a : p < m + 1;  q : ℕ;  b : q < m + 1
    --> ⊢ ⟪↑(update χ m (‖↑r‖⁻¹ • r) p), ↑(update χ m (‖↑r‖⁻¹ • r) q)⟫ = dl p q
    · rcases Nat.lt_succ_iff_lt_or_eq.1 a with a | a <;> rcases Nat.lt_succ_iff_lt_or_eq.1 b with b | b
      --> a : p < m;  b : q < m
      · simpa [a.ne, b.ne] using ho p a q b
      --> a : p < m;  b : q = m
      · simp [a.ne, b, dl, inner_smul_right, hp p a]
      --> a : p = m;  b : q < m
      · rw [real_inner_comm]; /-> ⊢ ⟪↑(update χ m (‖↑r‖⁻¹ • r) q), ↑(update χ m (‖↑r‖⁻¹ • r) p)⟫ = dl p q -/ simp [b.ne, b.ne', a, dl, inner_smul_right, hp q b]
      --> a : p = m;  b : q = m
      · simp only [a, b, update_self, Submodule.coe_smul, dl_self, real_inner_smul_left, inner_smul_right]
        --> ⊢ ‖↑r‖⁻¹ * (‖↑r‖⁻¹ * ⟪↑r, ↑r⟫) = 1
        rw [real_inner_self_eq_norm_sq]; /-> ⊢ ‖↑r‖⁻¹ * (‖↑r‖⁻¹ * ‖↑r‖ ^ 2) = 1 -/ field_simp
    --> p : ℕ;  a : p < n  ⊢ update χ m (‖↑r‖⁻¹ • r) p = φ p
    · rw [update_of_ne (by omega), he p a]
    --> ⊢ InS (update χ m (‖↑r‖⁻¹ • r)) (m + 1) f
    · convert k (fun p => ⟪(χ p).1, f.1⟫) 1 using 1; rw [hr]; /-> ⊢ f = ∑ p ∈ range m, ⟪↑(χ p), ↑f⟫ • χ p + 1 • (f - ∑ p ∈ range m, ⟪↑(χ p), ↑f⟫ • χ p) -/ module
    --> g : ↥NF;  hg : g ∈ s  ⊢ InS (update χ m (‖↑r‖⁻¹ • r)) (m + 1) g
    · obtain ⟨a, rfl⟩ := hs g hg; /-> a : ℕ → ℝ;  hg : ∑ p ∈ range m, a p • χ p ∈ s  ⊢ InS (update χ m (‖↑r‖⁻¹ • r)) (m + 1) (∑ p ∈ range m, a p • χ p) -/ simpa only [zero_smul, add_zero] using k a 0

def TS : Submodule ℝ (Cf → ℝ) := Submodule.span ℝ (Set.range fun f : Fin 10 → NF => tp fun i => f i)
lemma TS_Ps {φ n} (h : ON φ n) {θ} (hθ : θ ∈ TS) :
    ∃ χ m, n ≤ m ∧ ON χ m ∧ (∀ p < n, χ p = φ p) ∧ ∃ c : (Fin 10 → Fin m) → ℝ, θ = Ps χ c := by
  classical
  have : ∃ s : Finset NF, ∀ χ m, (∀ f ∈ s, InS χ m f) → ∃ c : (Fin 10 → Fin m) → ℝ, θ = Ps χ c := by
    induction hθ using Submodule.span_induction with
    | mem _ hx =>
      --> hx : x✝ ∈ Set.range fun f => tp fun i => ↑(f i)
      --> ⊢ ∃ s, ∀ (χ : ℕ → ↥NF) (m : ℕ), (∀ f ∈ s, InS χ m f) → ∃ c, x✝ = Ps χ c
      obtain ⟨f, rfl⟩ := hx
      --> f : Fin 10 → ↥NF
      --> ⊢ ∃ s, ∀ (χ : ℕ → ↥NF) (m : ℕ), (∀ f ∈ s, InS χ m f) → ∃ c, (fun f => tp fun i => ↑(f i)) f = Ps χ c
      refine ⟨univ.image f, fun χ m hs => ?_⟩
      --> χ : ℕ → ↥NF;  m : ℕ;  hs : ∀ f_1 ∈ image f univ, InS χ m f_1
      choose a ha using fun i => hs (f i) (by simp)
      --> a : Fin 10 → ℕ → ℝ;  ha : ∀ (i : Fin 10), f i = ∑ p ∈ range m, a i p • χ p
      refine ⟨fun I => ∏ i, a i (I i), funext fun x => ?_⟩
      --> x : Cf  ⊢ (fun f => tp fun i => ↑(f i)) f x = Ps χ (fun I => ∏ i, a i ↑(I i)) x
      simp only [Ps, tp, ha, sum_range, Submodule.coe_sum, Submodule.coe_smul, BF.sum_apply, BF.smul_apply,
        Fintype.prod_sum, prod_mul_distrib]
    --> ⊢ ∃ s, ∀ (χ : ℕ → ↥NF) (m : ℕ), (∀ f ∈ s, InS χ m f) → ∃ c, 0 = Ps χ c
    | zero => exact ⟨∅, fun χ m _ => ⟨0, by funext x; /-> χ : ℕ → ↥NF;  m : ℕ;  x✝ : ∀ f ∈ ∅, InS χ m f;  x : Cf  ⊢ 0 x = Ps χ 0 x -/ simp [Ps]⟩⟩
    | add _ _ _ _ a b =>
      --> hx✝ : x✝ ∈ Submodule.span ℝ (Set.range fun f => tp fun i => ↑(f i))
      --> hy✝ : y✝ ∈ Submodule.span ℝ (Set.range fun f => tp fun i => ↑(f i))
      --> a : ∃ s, ∀ (χ : ℕ → ↥NF) (m : ℕ), (∀ f ∈ s, InS χ m f) → ∃ c, x✝ = Ps χ c
      --> b : ∃ s, ∀ (χ : ℕ → ↥NF) (m : ℕ), (∀ f ∈ s, InS χ m f) → ∃ c, y✝ = Ps χ c
      --> ⊢ ∃ s, ∀ (χ : ℕ → ↥NF) (m : ℕ), (∀ f ∈ s, InS χ m f) → ∃ c, x✝ + y✝ = Ps χ c
      obtain ⟨s, a⟩ := a; obtain ⟨t, b⟩ := b
      --> s : Finset ↥NF;  a : ∀ (χ : ℕ → ↥NF) (m : ℕ), (∀ f ∈ s, InS χ m f) → ∃ c, x✝ = Ps χ c;  t : Finset ↥NF
      --> b : ∀ (χ : ℕ → ↥NF) (m : ℕ), (∀ f ∈ t, InS χ m f) → ∃ c, y✝ = Ps χ c
      refine ⟨s ∪ t, fun χ m hs => ?_⟩
      --> χ : ℕ → ↥NF;  m : ℕ;  hs : ∀ f ∈ s ∪ t, InS χ m f
      obtain ⟨c, rfl⟩ := a χ m fun f hf => hs f (by simp [hf])
      --> c : (Fin 10 → Fin m) → ℝ;  hx✝ : Ps χ c ∈ Submodule.span ℝ (Set.range fun f => tp fun i => ↑(f i))
      --> a : ∀ (χ_1 : ℕ → ↥NF) (m_1 : ℕ), (∀ f ∈ s, InS χ_1 m_1 f) → ∃ c_1, Ps χ c = Ps χ_1 c_1
      --> ⊢ ∃ c_1, Ps χ c + y✝ = Ps χ c_1
      obtain ⟨d, rfl⟩ := b χ m fun f hf => hs f (by simp [hf])
      --> d : (Fin 10 → Fin m) → ℝ;  hy✝ : Ps χ d ∈ Submodule.span ℝ (Set.range fun f => tp fun i => ↑(f i))
      --> b : ∀ (χ_1 : ℕ → ↥NF) (m_1 : ℕ), (∀ f ∈ t, InS χ_1 m_1 f) → ∃ c, Ps χ d = Ps χ_1 c
      --> ⊢ ∃ c_1, Ps χ c + Ps χ d = Ps χ c_1
      exact ⟨c + d, by funext x; /-> x : Cf  ⊢ (Ps χ c + Ps χ d) x = Ps χ (c + d) x -/ simp [Ps, add_mul, sum_add_distrib]⟩
    | smul k _ _ a =>
      --> k : ℝ;  hx✝ : x✝ ∈ Submodule.span ℝ (Set.range fun f => tp fun i => ↑(f i))
      --> a : ∃ s, ∀ (χ : ℕ → ↥NF) (m : ℕ), (∀ f ∈ s, InS χ m f) → ∃ c, x✝ = Ps χ c
      --> ⊢ ∃ s, ∀ (χ : ℕ → ↥NF) (m : ℕ), (∀ f ∈ s, InS χ m f) → ∃ c, k • x✝ = Ps χ c
      obtain ⟨s, a⟩ := a
      --> s : Finset ↥NF;  a : ∀ (χ : ℕ → ↥NF) (m : ℕ), (∀ f ∈ s, InS χ m f) → ∃ c, x✝ = Ps χ c
      refine ⟨s, fun χ m hs => ?_⟩
      --> χ : ℕ → ↥NF;  m : ℕ;  hs : ∀ f ∈ s, InS χ m f
      obtain ⟨c, rfl⟩ := a χ m hs
      --> c : (Fin 10 → Fin m) → ℝ;  hx✝ : Ps χ c ∈ Submodule.span ℝ (Set.range fun f => tp fun i => ↑(f i))
      --> a : ∀ (χ_1 : ℕ → ↥NF) (m_1 : ℕ), (∀ f ∈ s, InS χ_1 m_1 f) → ∃ c_1, Ps χ c = Ps χ_1 c_1
      --> ⊢ ∃ c_1, k • Ps χ c = Ps χ c_1
      exact ⟨k • c, by funext x; /-> x : Cf  ⊢ (k • Ps χ c) x = Ps χ (k • c) x -/ simp [Ps, mul_sum, mul_assoc]⟩
  obtain ⟨s, hs⟩ := this
  --> s : Finset ↥NF;  hs : ∀ (χ : ℕ → ↥NF) (m : ℕ), (∀ f ∈ s, InS χ m f) → ∃ c, θ = Ps χ c
  obtain ⟨χ, m, a, b, c, d⟩ := on_ext h s
  --> χ : ℕ → ↥NF;  m : ℕ;  a : n ≤ m;  b : ON χ m;  c : ∀ p < n, χ p = φ p;  d : ∀ f ∈ s, InS χ m f
  exact ⟨χ, m, a, b, c, hs χ m d⟩

end QM
end

noncomputable section
namespace QM
open Finset MeasureTheory Function Filter Topology
open scoped RealInnerProductSpace

/-! ## Approximation: smooth compactly supported states and finite sums of products -/
abbrev JI := Option (Fin 10 × Fin 3)
def jet : JI → (Cf → ℝ) → Cf → ℝ
  | none, ψ => ψ
  | some a, ψ => pd a.1 a.2 ψ
lemma jet_cont {ψ} (h : ContDiff ℝ (⊤ : ℕ∞) ψ) : ∀ o, Continuous (jet o ψ)
  | none => h.continuous
  | some _ => (h.continuous_fderiv (by simp)).clm_apply continuous_const
lemma jet_cs {ψ} (h : HasCompactSupport ψ) : ∀ o, HasCompactSupport (jet o ψ)
  | none => h
  | some _ => h.fderiv_apply ℝ _
def Out (R : ℝ) (ψ : Cf → ℝ) : Prop := ∀ x i, R < ‖x i‖ → ψ x = 0
lemma Out.jet {R ψ} (h : Out R ψ) : ∀ o, Out R (jet o ψ)
  | none => h
  | some _ => fun x i hi => by
    --> ⊢ QM.jet (some val✝) ψ x = 0
    have : ψ =ᶠ[𝓝 x] fun _ => 0 :=
      (((show Continuous fun y : Cf => ‖y i‖ by fun_prop).tendsto x).eventually (lt_mem_nhds hi)).mono fun y hy => h y i hy
    --> this : ψ =ᶠ[𝓝 x] fun x => 0
    simp [QM.jet, pd, this.fderiv_eq]
lemma out_of_cs {ψ : Cf → ℝ} (h : HasCompactSupport ψ) : ∃ R > 0, Out R ψ := by
  obtain ⟨R, h0, h⟩ := h.exists_pos_le_norm
  --> R : ℝ;  h0 : 0 < R;  h : ∀ (x : Cf), R ≤ ‖x‖ → ψ x = 0
  exact ⟨R, h0, fun x i hi => h x (hi.le.trans (norm_le_pi_norm x i))⟩
lemma Out.le {R ψ} (h : Out R ψ) {x} (hx : ψ x ≠ 0) : ‖x‖ ≤ R :=
  (pi_norm_le_iff_of_nonempty _).2 fun i => not_lt.1 fun hi => hx (h x i hi)
lemma Out.cs {R ψ} (h : Out R ψ) : HasCompactSupport ψ :=
  .of_support_subset_isCompact (isCompact_closedBall 0 R) fun _ hx => mem_closedBall_zero_iff.2 (h.le hx)
lemma jet_bdd {ψ} (h : ContDiff ℝ (⊤ : ℕ∞) ψ) (hs : HasCompactSupport ψ) : ∃ C, ∀ o x, |jet o ψ x| ≤ C := by
  choose C hC using fun o => (jet_cont h o).bounded_above_of_compact_support (jet_cs hs o)
  --> C : JI → ℝ;  hC : ∀ (o : JI) (x : Cf), ‖jet o ψ x‖ ≤ C o
  obtain ⟨D, hD⟩ := Finite.exists_le C
  --> D : ℝ;  hD : ∀ (i : JI), C i ≤ D
  exact ⟨D, fun o x => (hC o x).trans (hD o)⟩
lemma ex_bump {R : ℝ} (h : 0 < R) : ∃ b : NF, (∀ x, 0 ≤ b.1 x ∧ b.1 x ≤ 1) ∧ (∀ x, ‖x‖ ≤ R → b.1 x = 1) ∧
    (∀ x, 2 * R < ‖x‖ → b.1 x = 0) ∧ 0 < tot b := by
  let b : ContDiffBump (0 : Space) := ⟨R, 2 * R, h, by linarith⟩
  exact ⟨ofCS b b.contDiff b.hasCompactSupport, fun x => ⟨b.nonneg, b.le_one⟩,
    fun x hx => b.one_of_mem_closedBall (by simpa), fun x hx => b.zero_of_le_dist (by simpa using hx.le), b.integral_pos⟩
lemma out_dom {R : ℝ} (h : 0 < R) : ∃ b : BF, ∀ C ψ, Out R ψ → ∀ x, |ψ x| ≤ C → |ψ x| ≤ C * tp (fun _ => b) x := by
  obtain ⟨b, h0, h1, -⟩ := ex_bump h
  --> b : ↥NF;  h0 : ∀ (x : Space), 0 ≤ ↑↑b x ∧ ↑↑b x ≤ 1;  h1 : ∀ (x : Space), ‖x‖ ≤ R → ↑↑b x = 1
  refine ⟨b, fun C ψ ho x hC => ?_⟩
  --> C : ℝ;  ψ : Cf → ℝ;  ho : Out R ψ;  x : Cf;  hC : |ψ x| ≤ C  ⊢ |ψ x| ≤ C * tp (fun x => ↑b) x
  by_cases hx : ∀ i, ‖x i‖ ≤ R
  --> hx : ∀ (i : Fin 10), ‖x i‖ ≤ R
  · simpa [tp, h1 _ (hx _)]
  --> hx : ¬∀ (i : Fin 10), ‖x i‖ ≤ R
  · obtain ⟨i, hi⟩ := not_forall.1 hx
    --> i : Fin 10;  hi : ¬‖x i‖ ≤ R
    rw [ho x i (not_le.1 hi), abs_zero] at hC ⊢
    --> hC : 0 ≤ C  ⊢ 0 ≤ C * tp (fun x => ↑b) x
    exact mul_nonneg hC (prod_nonneg fun _ _ => (h0 _).1)

def Wt (w : Cf → ℝ) : Prop := Measurable w ∧ ∀ u, Integrable fun x => w x * tp u x
lemma wt_one : Wt fun _ => 1 := ⟨measurable_const, fun u => by simpa using (tp_hi u).1⟩
lemma wt_pot : Wt Mol.potential := ⟨by
  --> ⊢ Measurable Mol.potential
  simp only [molecule, coulomb, nuclei, List.map, List.sum_cons, List.sum_nil]; fun_prop, tp_pot⟩
lemma Wt.dom {w} (hw : Wt w) (C : ℝ) (u) : ∃ B : Cf → ℝ, Integrable B ∧
    ∀ x a b, |a| ≤ C * tp u x → |b| ≤ C * tp u x → ‖w x * (a * b)‖ ≤ B x := by
  refine ⟨_, ((hw.2 fun i => mu (u i) (u i)).const_mul (C * C)).abs, fun x a b ha hb => ?_⟩
  --> x : Cf;  a b : ℝ;  ha : |a| ≤ C * tp u x;  hb : |b| ≤ C * tp u x
  --> ⊢ ‖w x * (a * b)‖ ≤ |C * C * (w x * tp (fun i => (mu (u i)) (u i)) x)|
  rw [← tp_mul, show C * C * (w x * (tp u x * tp u x)) = w x * ((C * tp u x) * (C * tp u x)) by ring,
    Real.norm_eq_abs, abs_mul, abs_mul, abs_mul, abs_mul]
  --> ⊢ |w x| * (|a| * |b|) ≤ |w x| * (|C * tp u x| * |C * tp u x|)
  exact mul_le_mul_of_nonneg_left (mul_le_mul (ha.trans (le_abs_self _)) (hb.trans (le_abs_self _))
    (abs_nonneg _) (abs_nonneg _)) (abs_nonneg _)

lemma conv_all {θ : ℕ → Cf → ℝ} {ψ C u} (hs : ∀ n, ContDiff ℝ (⊤ : ℕ∞) (θ n)) (hb : ∀ n o x, |jet o (θ n) x| ≤ C * tp u x)
    (hl : ∀ o x, Tendsto (fun n => jet o (θ n) x) atTop (𝓝 (jet o ψ x))) :
    Tendsto (fun n => Nm (θ n)) atTop (𝓝 (Nm ψ)) ∧ Tendsto (fun n => En (θ n)) atTop (𝓝 (En ψ)) ∧
      Tendsto (fun n => Mc (θ n)) atTop (𝓝 (Mc ψ)) := by
  have k {w} (hw : Wt w) (o o') : Tendsto (fun n => ∫ x, w x * (jet o (θ n) x * jet o' (θ n) x)) atTop
      (𝓝 (∫ x, w x * (jet o ψ x * jet o' ψ x))) := by
    obtain ⟨B, hB, h⟩ := hw.dom C u
    --> B : Cf → ℝ;  hB : Integrable B volume
    --> h : ∀ (x : Cf) (a b : ℝ), |a| ≤ C * tp u x → |b| ≤ C * tp u x → ‖w x * (a * b)‖ ≤ B x
    exact tendsto_integral_of_dominated_convergence B
      (fun n => (hw.1.mul ((jet_cont (hs n) o).mul (jet_cont (hs n) o')).measurable).aestronglyMeasurable) hB
      (fun n => .of_forall fun x => h x _ _ (hb ..) (hb ..)) (.of_forall fun x => ((hl o x).mul (hl o' x)).const_mul _)
  have k1 := k wt_one
  --> k1 : ∀ (o o' : JI), Tendsto (fun n => ∫ (x : Cf), 1 * (jet o (θ n) x * jet o' (θ n) x)) atTop (𝓝 (∫ (x : Cf), 1 * (jet o ψ x * jet o' ψ x)))
  simp only [one_mul] at k1
  --> k1 : ∀ (o o' : JI), Tendsto (fun n => ∫ (x : Cf), jet o (θ n) x * jet o' (θ n) x) atTop (𝓝 (∫ (x : Cf), jet o ψ x * jet o' ψ x))
  exact ⟨k1 none none, (tendsto_finset_sum _ fun i _ => tendsto_finset_sum _ fun a _ =>
    (k1 (some (i, a)) (some (i, a))).const_mul _).add (k wt_pot none none),
    tendsto_finset_sum _ fun i _ => tendsto_finset_sum _ fun j _ => tendsto_finset_sum _ fun a _ => k1 (some (i, a)) (some (j, a))⟩

lemma cs_eq {ψ} (h : ContDiff ℝ (⊤ : ℕ∞) ψ) (hs : HasCompactSupport ψ) :
    Mol.energy ψ = En ψ ∧ momentumCorrelation ψ = Mc ψ := by
  obtain ⟨R, h0, hR⟩ := out_of_cs hs
  --> R : ℝ;  h0 : R > 0;  hR : Out R ψ
  obtain ⟨C, hC⟩ := jet_bdd h hs
  --> C : ℝ;  hC : ∀ (o : JI) (x : Cf), |jet o ψ x| ≤ C
  obtain ⟨b, hb⟩ := out_dom h0
  --> b : BF;  hb : ∀ (C : ℝ) (ψ : Cf → ℝ), Out R ψ → ∀ (x : Cf), |ψ x| ≤ C → |ψ x| ≤ C * tp (fun x => b) x
  have k {w} (hw : Wt w) (o o') : HI (fun x => w x * (jet o ψ x * jet o' ψ x)) (∫ x, w x * (jet o ψ x * jet o' ψ x)) := by
    obtain ⟨B, hB, g⟩ := hw.dom C fun _ => b
    --> B : Cf → ℝ;  hB : Integrable B volume
    --> g : ∀ (x : Cf) (a b_1 : ℝ), |a| ≤ C * tp (fun x => b) x → |b_1| ≤ C * tp (fun x => b) x → ‖w x * (a * b_1)‖ ≤ B x
    exact ⟨hB.mono' (hw.1.mul ((jet_cont h o).mul (jet_cont h o')).measurable).aestronglyMeasurable
      (.of_forall fun x => g x _ _ (hb _ _ (hR.jet _) _ (hC ..)) (hb _ _ (hR.jet _) _ (hC ..))), rfl⟩
  have k1 := k wt_one
  --> k1 : ∀ (o o' : JI), HI (fun x => 1 * (jet o ψ x * jet o' ψ x)) (∫ (x : Cf), 1 * (jet o ψ x * jet o' ψ x))
  simp only [one_mul] at k1
  --> k1 : ∀ (o o' : JI), HI (fun x => jet o ψ x * jet o' ψ x) (∫ (x : Cf), jet o ψ x * jet o' ψ x)
  refine ⟨(((HI.sum univ fun i _ => HI.sum univ fun a _ => (k1 (some (i, a)) (some (i, a))).mul (1 / 2)).add
    (k wt_pot none none)).congr (fun x => ?_) rfl).2,
    (HI.sum univ fun i _ => HI.sum (Iio i) fun j _ => HI.sum univ fun a _ => k1 (some (i, a)) (some (j, a))).2⟩
  --> x : Cf
  --> ⊢ kinetic Mol.mass ψ x + Mol.potential x * ψ x ^ 2 = ∑ i, ∑ i_1, 1 / 2 * (jet (some (i, i_1)) ψ x * jet (some (i, i_1)) ψ x) + Mol.potential x * (jet none ψ x * jet none ψ x)
  refine congr_arg₂ _ (sum_congr rfl fun _ _ => sum_congr rfl fun _ _ => ?_) (by simp [jet, sq])
  --> x✝³ : Fin 10;  x✝² : x✝³ ∈ univ;  x✝¹ : Fin 3;  x✝ : x✝¹ ∈ univ
  --> ⊢ (fderiv ℝ ψ x) (Pi.single x✝³ (EuclideanSpace.single x✝¹ 1)) ^ 2 / (2 * Mol.mass x✝³) = 1 / 2 * (jet (some (x✝³, x✝¹)) ψ x * jet (some (x✝³, x✝¹)) ψ x)
  simp only [jet, pd, ee, molecule]; /-> ⊢ … / (2 * 1) = 1 / 2 * ((fderiv ℝ ψ x) (Pi.single x✝³ (EuclideanSpace.single x✝¹ 1)) * (fderiv ℝ ψ x) (Pi.single x✝³ (EuclideanSpace.single x✝¹ 1))) -/ ring

def cv (f g : Cf → ℝ) : Cf → ℝ := convolution f g (ContinuousLinearMap.lsmul ℝ ℝ) volume
lemma cv_apply (f g x) : cv f g x = ∫ t, f t * g (x - t) := rfl
lemma cv_comm (f g) : cv f g = cv g f := by
  have : (volume : Measure Cf).IsNegInvariant := Measure.pi.isNegInvariant _
  funext x; rw [cv_apply, cv_apply, ← integral_sub_left_eq_self _ volume x]; /-> x : Cf  ⊢ ∫ (x_1 : Cf), f (x - x_1) * g (x - (x - x_1)) = ∫ (t : Cf), g t * f (x - t) -/ simp [mul_comm]
lemma cv_jet {f g} (hf : Continuous f) (h : ContDiff ℝ (⊤ : ℕ∞) g) (hs : HasCompactSupport g) :
    ∀ o, jet o (cv f g) = cv f (jet o g)
  | none => rfl
  | some a => by
    --> ⊢ jet (some a) (cv f g) = cv f (jet (some a) g)
    funext x
    --> x : Cf  ⊢ jet (some a) (cv f g) x = cv f (jet (some a) g) x
    simp only [jet, pd, cv]
    --> ⊢ (fderiv ℝ (MeasureTheory.convolution f g (ContinuousLinearMap.lsmul ℝ ℝ) volume) x) (Pi.single a.1 (ee a.2)) = MeasureTheory.convolution f (pd a.1 a.2 g) (ContinuousLinearMap.lsmul ℝ ℝ) volume x
    rw [(hs.hasFDerivAt_convolution_right _ hf.locallyIntegrable (h.of_le (by simp)) x).fderiv,
      convolution_precompR_apply _ hf.locallyIntegrable (hs.fderiv ℝ) (h.continuous_fderiv (by simp))]; /-> ⊢ MeasureTheory.convolution f (fun a_1 => (fderiv ℝ g a_1) (Pi.single a.1 (ee a.2))) (ContinuousLinearMap.lsmul ℝ ℝ) volume x = … -/ rfl

lemma sw {ψ : Cf → ℝ} (h : Continuous ψ) (R) {ε : ℝ} (hε : 0 < ε) : ∃ g : C(Cf, ℝ), (∀ x, ‖x‖ ≤ R → |g x - ψ x| < ε) ∧
    g ∈ Submodule.span ℝ {g : C(Cf, ℝ) | ∃ f : Fin 10 → C(Space, ℝ), ∀ x, g x = ∏ i, f i (x i)} := by
  let M : Submonoid C(Cf, ℝ) := {
    carrier := {g | ∃ f : Fin 10 → C(Space, ℝ), ∀ x, g x = ∏ i, f i (x i)}
    one_mem' := ⟨1, by simp⟩
    mul_mem' := by rintro _ _ ⟨f, a⟩ ⟨g, b⟩; exact ⟨f * g, by simp [a, b, prod_mul_distrib]⟩ }
  obtain ⟨g, hg, k⟩ := ContinuousMap.exists_mem_subalgebra_near_continuous_of_isCompact_of_separatesPoints
    (A := Algebra.adjoin ℝ (M : Set C(Cf, ℝ))) (fun x y hxy => by
      --> x y : Cf;  hxy : x ≠ y  ⊢ ∃ f ∈ (fun f => ⇑f) '' ↑(Algebra.adjoin ℝ ↑M), f x ≠ f y
      obtain ⟨i, hi⟩ := Function.ne_iff.1 hxy
      --> i : Fin 10;  hi : x i ≠ y i
      refine ⟨_, ⟨⟨fun z => dist (z i) (x i), by fun_prop⟩, Algebra.subset_adjoin
        ⟨fun j => if j = i then ⟨fun z => dist z (x i), by fun_prop⟩ else 1, fun z => ?_⟩, rfl⟩, by simpa using hi.symm⟩
      --> z : Cf
      --> ⊢ { toFun := fun z => dist (z i) (x i), continuous_toFun := ⋯ } z = ∏ i_1, ((fun j => if j = i then { toFun := fun z => dist z (x i), continuous_toFun := ⋯ } else 1) i_1) (z i_1)
      rw [prod_eq_single i] <;> simp +contextual) ⟨ψ, h⟩ (isCompact_closedBall 0 R) hε
  --> g : C(Cf, ℝ);  hg : g ∈ Algebra.adjoin ℝ ↑M
  --> k : ∀ x ∈ Metric.closedBall 0 R, ‖g x - { toFun := ψ, continuous_toFun := h } x‖ < ε
  refine ⟨g, fun x hx => k x (by simpa), ?_⟩
  --> ⊢ g ∈ Submodule.span ℝ {g | ∃ f, ∀ (x : Cf), g x = ∏ i, (f i) (x i)}
  rw [← Subalgebra.mem_toSubmodule, Algebra.adjoin_eq_span, Submonoid.closure_eq] at hg
  --> hg : g ∈ Submodule.span ℝ ↑M
  exact hg

lemma dense_TS {ψ R} (h : ContDiff ℝ (⊤ : ℕ∞) ψ) (h0 : 0 < R) (hR : Out R ψ) {ε : ℝ} (hε : 0 < ε) :
    ∃ θ ∈ TS, Out (2 * R + 2) θ ∧ ∀ o x, |jet o θ x - jet o ψ x| ≤ ε + ε := by
  have : ∀ᶠ δ in 𝓝[>] (0 : ℝ), ∀ o x y, dist x y < δ → dist (jet o ψ x) (jet o ψ y) < ε := eventually_all.2 fun o => by
    --> o : JI  ⊢ ∀ᶠ (x : ℝ) in 𝓝[>] 0, ∀ (x_1 y : Cf), dist x_1 y < x → dist (jet o ψ x_1) (jet o ψ y) < ε
    obtain ⟨δ, a, b⟩ := Metric.uniformContinuous_iff.1 ((jet_cs hR.cs o).uniformContinuous_of_continuous (jet_cont h o)) ε hε
    --> δ : ℝ;  a : δ > 0;  b : ∀ ⦃a b : Cf⦄, dist a b < δ → dist (jet o ψ a) (jet o ψ b) < ε
    filter_upwards [Ioo_mem_nhdsGT a] with d hd x y l using b (l.trans hd.2)
  obtain ⟨δ, hδ, d0, d1⟩ := (this.and (Ioo_mem_nhdsGT one_pos)).exists
  --> δ : ℝ;  hδ : ∀ (o : JI) (x y : Cf), dist x y < δ → dist (jet o ψ x) (jet o ψ y) < ε;  d0 : 0 < δ
  --> d1 : δ < 1
  obtain ⟨r, r0, r1, r2⟩ : ∃ r : NF, (∀ x, 0 ≤ r.1 x) ∧ (∀ x, 2 * (δ / 3) < ‖x‖ → r.1 x = 0) ∧ tot r = 1 := by
    obtain ⟨b, a, -, c, d⟩ := ex_bump (R := δ / 3) (by positivity)
    --> b : ↥NF;  a : ∀ (x : Space), 0 ≤ ↑↑b x ∧ ↑↑b x ≤ 1;  c : ∀ (x : Space), 2 * (δ / 3) < ‖x‖ → ↑↑b x = 0
    --> d : 0 < tot ↑b
    exact ⟨(tot b)⁻¹ • b, fun x => mul_nonneg (inv_nonneg.2 d.le) (a x).1, fun x hx => by simp [c x hx], by simp [d.ne']⟩
  have ρs := tp_smooth fun _ => r
  --> ρs : ContDiff ℝ (↑⊤) (tp fun i => ↑r)
  have ρo : Out (2 * (δ / 3)) (tp fun _ => r) := fun x i hi => prod_eq_zero (mem_univ i) (r1 _ hi)
  --> ρo : Out (2 * (δ / 3)) (tp fun x => ↑r)
  have ρi (o) := (jet_cont ρs o).integrable_of_hasCompactSupport (μ := volume) (jet_cs ρo.cs o)
  --> ρi : ∀ (o : JI), Integrable (jet o (tp fun i => ↑r)) volume
  obtain ⟨K, hK⟩ := Finite.exists_le fun o => (∫ x, |jet o (tp fun _ => r) x|) + 1
  --> K : ℝ;  hK : ∀ (i : JI), (∫ (x : Cf), |jet i (tp fun x => ↑r) x|) + 1 ≤ K
  have K0 : 0 < K := lt_of_lt_of_le (by positivity) (hK none)
  obtain ⟨g, hg, gs⟩ := sw h.continuous (2 * R) (div_pos hε K0)
  --> g : C(Cf, ℝ);  hg : ∀ (x : Cf), ‖x‖ ≤ 2 * R → |g x - ψ x| < ε / K
  --> gs : g ∈ Submodule.span ℝ {g | ∃ f, ∀ (x : Cf), g x = ∏ i, (f i) (x i)}
  obtain ⟨b, b0, b1, b2, -⟩ := ex_bump h0
  --> b : ↥NF;  b0 : ∀ (x : Space), 0 ≤ ↑↑b x ∧ ↑↑b x ≤ 1;  b1 : ∀ (x : Space), ‖x‖ ≤ R → ↑↑b x = 1
  --> b2 : ∀ (x : Space), 2 * R < ‖x‖ → ↑↑b x = 0
  have bo : Out (2 * R) (tp fun _ => b) := fun x i hi => prod_eq_zero (mem_univ i) (b2 _ hi)
  --> bo : Out (2 * R) (tp fun x => ↑b)
  have bc (g : C(Cf, ℝ)) : Continuous fun x => g x * tp (fun _ => b) x := g.continuous.mul (tp_smooth _).continuous
  --> bc : ∀ (g : C(Cf, ℝ)), Continuous fun x => g x * tp (fun x => ↑b) x
  have cl (x) : |g x * tp (fun _ => b) x - ψ x| ≤ ε / K := by
    have : ψ x = ψ x * tp (fun _ => b) x := by
      by_cases z : ψ x = 0
      --> z : ψ x = 0
      · simp [z]
      --> z : ¬ψ x = 0
      · simp [tp, b1 _ ((norm_le_pi_norm x _).trans (hR.le z))]
    --> this : ψ x = ψ x * tp (fun x => ↑b) x
    rw [this, ← sub_mul, abs_mul]
    --> ⊢ |g x - ψ x| * |tp (fun x => ↑b) x| ≤ ε / K
    by_cases z : tp (fun _ => b) x = 0
    --> z : tp (fun x => ↑b) x = 0
    · rw [z, abs_zero, mul_zero]; /-> ⊢ 0 ≤ ε / K -/ positivity
    --> z : ¬tp (fun x => ↑b) x = 0
    · refine (mul_le_of_le_one_right (abs_nonneg _) ?_).trans (hg x (bo.le z)).le
      --> ⊢ |tp (fun x => ↑b) x| ≤ 1
      rw [tp, abs_of_nonneg (prod_nonneg fun _ _ => (b0 _).1)]
      --> ⊢ ∏ i, ↑↑b (x i) ≤ 1
      exact prod_le_one (fun _ _ => (b0 _).1) fun _ _ => (b0 _).2
  --> cl : ∀ (x : Cf), |g x * tp (fun x => ↑b) x - ψ x| ≤ ε / K
  have ex (o) {f : Cf → ℝ} (hf : Continuous f) (x) : Integrable fun t => jet o (tp fun _ => r) t * f (x - t) :=
    ((jet_cont ρs o).mul (by fun_prop)).integrable_of_hasCompactSupport (jet_cs ρo.cs o).mul_right
  --> ex : ∀ (o : JI) {f : Cf → ℝ}, Continuous f → ∀ (x : Cf), Integrable (fun t => jet o (tp fun x => ↑r) t * f (x - t)) volume
  refine ⟨cv (fun x => g x * tp (fun _ => b) x) (tp fun _ => r), ?_, fun x i hi => ?_, fun o x => ?_⟩
  --> ⊢ cv (fun x => g x * tp (fun x => ↑b) x) (tp fun x => ↑r) ∈ TS
  · rw [cv_comm]; clear hg cl
    --> ⊢ (cv (tp fun x => ↑r) fun x => g x * tp (fun x => ↑b) x) ∈ TS
    induction gs using Submodule.span_induction with
    | mem g hx =>
      --> hx : g ∈ {g | ∃ f, ∀ (x : Cf), g x = ∏ i, (f i) (x i)}
      obtain ⟨f, hf⟩ := hx
      --> f : Fin 10 → C(Space, ℝ);  hf : ∀ (x : Cf), g x = ∏ i, (f i) (x i)
      have cs {R} {f : Space → ℝ} (h : ∀ x, R < ‖x‖ → f x = 0) : HasCompactSupport f :=
        .intro (isCompact_closedBall 0 R) fun x hx => h x (by simpa using hx)
      refine Submodule.subset_span ⟨fun i => ofCS _ ((cs r1).contDiff_convolution_left (μ := volume)
        (ContinuousLinearMap.lsmul ℝ ℝ) r.2.1 ((f i).continuous.mul b.1.cont).locallyIntegrable)
        ((cs r1).convolution _ (cs b2).mul_left), funext fun x => ?_⟩
      --> x : Cf
      --> ⊢ (fun f => tp fun i => ↑(f i)) (fun i => ofCS (MeasureTheory.convolution (↑↑r) (⇑(f i) * ↑↑b) (ContinuousLinearMap.lsmul ℝ ℝ) volume) ⋯ ⋯) x = cv (tp fun x => ↑r) (fun x => g x * tp (fun x => ↑b) x) x
      refine (integral_fintype_prod_volume_eq_prod fun i t => r.1 t * (f i (x i - t) * b.1 (x i - t))).symm.trans ?_
      --> ⊢ ∫ (x_1 : Fin 10 → Space), ∏ i, ↑↑r (x_1 i) * ((f i) (x i - x_1 i) * ↑↑b (x i - x_1 i)) = …
      simp only [cv_apply, hf, tp, prod_mul_distrib, Pi.sub_apply]
    --> ⊢ (cv (tp fun x => ↑r) fun x => 0 x * tp (fun x => ↑b) x) ∈ TS
    | zero => convert TS.zero_mem; funext x; /-> x : Cf  ⊢ cv (tp fun x => ↑r) (fun x => 0 x * tp (fun x => ↑b) x) x = 0 x -/ simp [cv_apply]
    | add f g _ _ a c =>
      --> f : C(Cf, ℝ);  hx✝ : f ∈ Submodule.span ℝ {g | ∃ f, ∀ (x : Cf), g x = ∏ i, (f i) (x i)}
      --> a : (cv (tp fun x => ↑r) fun x => f x * tp (fun x => ↑b) x) ∈ TS
      --> c : (cv (tp fun x => ↑r) fun x => g x * tp (fun x => ↑b) x) ∈ TS
      --> ⊢ (cv (tp fun x => ↑r) fun x => (f + g) x * tp (fun x => ↑b) x) ∈ TS
      convert TS.add_mem a c; funext x
      --> x : Cf
      --> ⊢ cv (tp fun x => ↑r) (fun x => (f + g) x * tp (fun x => ↑b) x) x = ((cv (tp fun x => ↑r) fun x => f x * tp (fun x => ↑b) x) + cv (tp fun x => ↑r) fun x => g x * tp (fun x => ↑b) x) x
      simp only [cv_apply, ContinuousMap.add_apply, add_mul, mul_add, Pi.add_apply]
      --> ⊢ ∫ (t : Cf), tp (fun x => ↑r) t * (f (x - t) * tp (fun x => ↑b) (x - t)) + tp (fun x => ↑r) t * (g (x - t) * tp (fun x => ↑b) (x - t)) = (∫ (t : Cf), tp (fun x => ↑r) t * (f (x - t) * tp (fun x => ↑b) (x - t))) + ∫ (t : Cf), tp (fun x => ↑r) t * (g (x - t) * tp (fun x => ↑b) (x - t))
      exact integral_add (ex none (bc f) x) (ex none (bc g) x)
    | smul k f _ a =>
      --> k : ℝ;  f : C(Cf, ℝ);  hx✝ : f ∈ Submodule.span ℝ {g | ∃ f, ∀ (x : Cf), g x = ∏ i, (f i) (x i)}
      --> a : (cv (tp fun x => ↑r) fun x => f x * tp (fun x => ↑b) x) ∈ TS
      --> ⊢ (cv (tp fun x => ↑r) fun x => (k • f) x * tp (fun x => ↑b) x) ∈ TS
      convert TS.smul_mem k a; funext x
      --> x : Cf
      --> ⊢ cv (tp fun x => ↑r) (fun x => (k • f) x * tp (fun x => ↑b) x) x = (k • cv (tp fun x => ↑r) fun x => f x * tp (fun x => ↑b) x) x
      simp only [cv_apply, ContinuousMap.smul_apply, Pi.smul_apply, smul_eq_mul, ← integral_const_mul]
      --> ⊢ ∫ (t : Cf), tp (fun x => ↑r) t * (k * f (x - t) * tp (fun x => ↑b) (x - t)) = ∫ (a : Cf), k * (tp (fun x => ↑r) a * (f (x - a) * tp (fun x => ↑b) (x - a)))
      congr 1; funext t; /-> t : Cf  ⊢ … = k * (tp (fun x => ↑r) t * (f (x - t) * tp (fun x => ↑b) (x - t))) -/ ring
  --> x : Cf;  i : Fin 10;  hi : 2 * R + 2 < ‖x i‖
  --> ⊢ cv (fun x => g x * tp (fun x => ↑b) x) (tp fun x => ↑r) x = 0
  · refine integral_eq_zero_of_ae (.of_forall fun t => ?_)
    --> t : Cf
    --> ⊢ (fun t => ((ContinuousLinearMap.lsmul ℝ ℝ) ((fun x => g x * tp (fun x => ↑b) x) t)) (tp (fun x => ↑r) (x - t))) t = 0 t
    by_cases z : 2 * R < ‖t i‖
    --> z : 2 * R < ‖t i‖
    · simp [bo t i z]
    --> z : ¬2 * R < ‖t i‖
    · simp [ρo (x - t) i (by have := norm_sub_norm_le (x i) (t i); rw [Pi.sub_apply]; /-> this : ‖x i‖ - ‖t i‖ ≤ ‖x i - t i‖  ⊢ 2 * (δ / 3) < ‖x i - t i‖ -/ linarith)]
  --> o : JI;  x : Cf
  --> ⊢ |jet o (cv (fun x => g x * tp (fun x => ↑b) x) (tp fun x => ↑r)) x - jet o ψ x| ≤ ε + ε
  · rw [cv_jet (bc g) ρs ρo.cs]
    --> ⊢ |cv (fun x => g x * tp (fun x => ↑b) x) (jet o (tp fun i => ↑r)) x - jet o ψ x| ≤ ε + ε
    refine (abs_sub_le _ (cv ψ (jet o (tp fun _ => r)) x) _).trans (add_le_add ?_ ?_)
    --> ⊢ |cv (fun x => g x * tp (fun x => ↑b) x) (jet o (tp fun i => ↑r)) x - cv ψ (jet o (tp fun x => ↑r)) x| ≤ ε
    · rw [cv_comm, cv_comm ψ, cv_apply, cv_apply, ← integral_sub (ex o (bc g) x) (ex o h.continuous x), ← Real.norm_eq_abs]
      --> ⊢ ‖∫ (a : Cf), jet o (tp fun x => ↑r) a * (g (x - a) * tp (fun x => ↑b) (x - a)) - jet o (tp fun x => ↑r) a * ψ (x - a)‖ ≤ ε
      refine (norm_integral_le_of_norm_le ((ρi o).abs.mul_const (ε / K)) (.of_forall fun t => ?_)).trans ?_
      --> t : Cf
      --> ⊢ ‖jet o (tp fun x => ↑r) t * (g (x - t) * tp (fun x => ↑b) (x - t)) - jet o (tp fun x => ↑r) t * ψ (x - t)‖ ≤ |jet o (tp fun i => ↑r) t| * (ε / K)
      · rw [← mul_sub, Real.norm_eq_abs, abs_mul]; /-> ⊢ |jet o (tp fun x => ↑r) t| * |g (x - t) * tp (fun x => ↑b) (x - t) - ψ (x - t)| ≤ … -/ exact mul_le_mul_of_nonneg_left (cl _) (abs_nonneg _)
      --> ⊢ ∫ (x : Cf), |jet o (tp fun i => ↑r) x| * (ε / K) ≤ ε
      · rw [integral_mul_const, ← mul_div_assoc, div_le_iff₀ K0]; /-> ⊢ (∫ (a : Cf), |jet o (tp fun i => ↑r) a|) * ε ≤ ε * K -/ nlinarith [hK o]
    --> ⊢ |cv ψ (jet o (tp fun x => ↑r)) x - jet o ψ x| ≤ ε
    · rw [← cv_jet h.continuous ρs ρo.cs, cv_comm, cv_jet ρs.continuous h hR.cs, ← Real.dist_eq]
      --> ⊢ dist (cv (tp fun i => ↑r) (jet o ψ) x) (jet o ψ x) ≤ ε
      exact dist_convolution_le (R := δ) hε.le (fun y hy => mem_ball_zero_iff.2 (by linarith [ρo.le hy]))
        (fun _ => prod_nonneg fun _ _ => r0 _) (by simp [(tp_hi _).2, r2]) (jet_cont h o).aestronglyMeasurable
        fun y hy => (hδ o y x hy).le

lemma perm_smooth {ψ : Cf → ℝ} (h : ContDiff ℝ (⊤ : ℕ∞) ψ) (π : Pm) : ContDiff ℝ (⊤ : ℕ∞) fun x : Cf => ψ (x ∘ π) :=
  h.comp (contDiff_pi.2 fun i => contDiff_apply ℝ Space (π i))
lemma jet_As {ψ} (h : ContDiff ℝ (⊤ : ℕ∞) ψ) (x) : ∀ o : JI,
    jet o (As ψ) x = ∑ π ∈ Gp, sgn π / KK * jet (o.map fun a => (π.symm a.1, a.2)) ψ (x ∘ π)
  | none => rfl
  | some a => by
    --> ⊢ jet (some a) (As ψ) x = ∑ π ∈ Gp, sgn π / KK * jet (Option.map (fun a => ((Equiv.symm π) a.1, a.2)) (some a)) ψ (x ∘ ⇑π)
    refine (pd_sum _ _ _ (perm_smooth h) _ _ _).trans (sum_congr rfl fun π _ => congr_arg _ ?_)
    --> π : Pm;  x✝ : π ∈ Gp
    --> ⊢ pd a.1 a.2 (fun x => ψ (x ∘ ⇑π)) x = jet (Option.map (fun a => ((Equiv.symm π) a.1, a.2)) (some a)) ψ (x ∘ ⇑π)
    let L : Cf →L[ℝ] Cf := ContinuousLinearMap.pi fun i => ContinuousLinearMap.proj (π i)
    have := ((h.differentiable (by simp) (L x)).hasFDerivAt.comp x L.hasFDerivAt).fderiv
    --> this : fderiv ℝ (ψ ∘ ⇑L) x = fderiv ℝ ψ (L x) ∘SL L
    refine (congr_arg (· (Pi.single a.1 (ee a.2))) this).trans (congr_arg (fderiv ℝ ψ (x ∘ π)) ?_)
    --> ⊢ ↑L (Pi.single a.1 (ee a.2)) = Pi.single (… a).1 (ee ((fun a => ((Equiv.symm π) a.1, a.2)) a).2)
    exact Pi.single_comp_equiv π _ _

theorem lower_red {φ n} (ho : ON φ n) (l L : ℝ) (H : ∀ χ m Φ, n ≤ m → ON χ m → (∀ p < n, χ p = φ p) → HasN m 10 Φ →
    L * ⟪Φ, Φ⟫ ≤ EF χ m Φ + l * QF χ m Φ) {ψ} (h : Mol.IsState ψ) : L ≤ Mol.energy ψ + l * momentumCorrelation ψ := by
  obtain ⟨hs, hc, ha, hn⟩ := h
  --> hs : ContDiff ℝ (↑⊤) ψ;  hc : HasCompactSupport ψ;  ha : Mol.Allowed ψ
  --> hn : ∫ (x : Fin 10 → Space), ψ x ^ 2 = 1
  obtain ⟨R, h0, hR⟩ := out_of_cs hc
  --> R : ℝ;  h0 : R > 0;  hR : Out R ψ
  have this (k : ℕ) : ∃ θ, ContDiff ℝ (⊤ : ℕ∞) θ ∧ Out (2 * R + 2) θ ∧ (∀ o x, |jet o θ x - jet o ψ x| ≤ 1 / (k + 1)) ∧
      L * Nm θ ≤ En θ + l * Mc θ := by
    obtain ⟨θ, a, b, d⟩ := dense_TS hs h0 hR (ε := 1 / (k + 1) / 2) (by positivity)
    --> θ : Cf → ℝ;  a : θ ∈ TS;  b : Out (2 * R + 2) θ
    --> d : ∀ (o : JI) (x : Cf), |jet o θ x - jet o ψ x| ≤ 1 / (↑k + 1) / 2 + 1 / (↑k + 1) / 2
    obtain ⟨χ, m, m1, m2, m3, c, rfl⟩ := TS_Ps ho a
    --> χ : ℕ → ↥NF;  m : ℕ;  m1 : n ≤ m;  m2 : ON χ m;  m3 : ∀ p < n, χ p = φ p;  c : (Fin 10 → Fin m) → ℝ
    --> a : Ps χ c ∈ TS;  b : Out (2 * R + 2) (Ps χ c)
    --> d : ∀ (o : JI) (x : Cf), |jet o (Ps χ c) x - jet o ψ x| ≤ 1 / (↑k + 1) / 2 + 1 / (↑k + 1) / 2
    have K := KK_pos
    --> K : 0 < KK
    refine ⟨Ps χ (As c), Ps_smooth _ _, fun x i hi => ?_, fun o x => ?_, ?_⟩
    --> x : Cf;  i : Fin 10;  hi : 2 * R + 2 < ‖x i‖  ⊢ Ps χ (As c) x = 0
    · rw [Ps_As]; /-> ⊢ As (Ps χ c) x = 0 -/ exact sum_eq_zero fun π _ => by rw [b _ (π.symm i) (by simpa), mul_zero]
    --> o : JI;  x : Cf  ⊢ |jet o (Ps χ (As c)) x - jet o ψ x| ≤ 1 / (↑k + 1)
    · rw [Ps_As, ← ((pauli_iff ψ).1 ha).As_eq, jet_As hs, jet_As (Ps_smooth _ _), ← sum_sub_distrib]
      --> ⊢ |∑ x_1 ∈ Gp, (sgn x_1 / KK * jet (Option.map (fun a => ((Equiv.symm x_1) a.1, a.2)) o) (Ps χ c) (x ∘ ⇑x_1) - sgn x_1 / KK * jet (Option.map (fun a => ((Equiv.symm x_1) a.1, a.2)) o) ψ (x ∘ ⇑x_1))| ≤ 1 / (↑k + 1)
      refine (abs_sum_le_sum_abs _ _).trans ((sum_le_card_nsmul _ _ (1 / KK * (1 / (k + 1))) fun π _ => ?_).trans ?_)
      --> π : Pm;  x✝ : π ∈ Gp
      --> ⊢ |sgn π / KK * jet (Option.map (fun a => ((Equiv.symm π) a.1, a.2)) o) (Ps χ c) (x ∘ ⇑π) - sgn π / KK * jet (Option.map (fun a => ((Equiv.symm π) a.1, a.2)) o) ψ (x ∘ ⇑π)| ≤ 1 / KK * (1 / (↑k + 1))
      · rw [← mul_sub, abs_mul, abs_div, abs_of_pos K, show |sgn π| = 1 by
          rcases mul_self_eq_one_iff.1 (sgn_sq π) with h | h <;> simp [h]]
        --> ⊢ 1 / KK * |… - …| ≤ 1 / KK * (1 / (↑k + 1))
        exact mul_le_mul_of_nonneg_left ((d _ _).trans (add_halves _).le) (by positivity)
      --> ⊢ #Gp • (1 / KK * (1 / (↑k + 1))) ≤ 1 / (↑k + 1)
      · rw [nsmul_eq_mul, ← KK]; apply le_of_eq; /-> ⊢ KK * (1 / KK * (1 / (↑k + 1))) = 1 / (↑k + 1) -/ field_simp
    --> ⊢ L * Nm (Ps χ (As c)) ≤ En (Ps χ (As c)) + l * Mc (Ps χ (As c))
    · have := H χ m _ m1 m2 m3 (Ph_N (As c))
      --> this : L * ⟪Ph (As c), Ph (As c)⟫ ≤ EF χ m (Ph (As c)) + l * QF χ m (Ph (As c))
      obtain ⟨e0, e1, e2⟩ := Ps_all m2 (As_anti c)
      --> e0 : ⟪Ph (As c), Ph (As c)⟫ = KK * Nm (Ps χ (As c));  e1 : EF χ m (Ph (As c)) = KK * En (Ps χ (As c))
      --> e2 : QF χ m (Ph (As c)) = KK * Mc (Ps χ (As c))
      rw [e0, e1, e2] at this
      --> this : L * (KK * Nm (Ps χ (As c))) ≤ KK * En (Ps χ (As c)) + l * (KK * Mc (Ps χ (As c)))
      exact le_of_mul_le_mul_left (by linarith) K
  choose θ a b c d using this
  --> θ : ℕ → Cf → ℝ;  a : ∀ (k : ℕ), ContDiff ℝ (↑⊤) (θ k);  b : ∀ (k : ℕ), Out (2 * R + 2) (θ k)
  --> c : ∀ (k : ℕ) (o : JI) (x : Cf), |jet o (θ k) x - jet o ψ x| ≤ 1 / (↑k + 1)
  --> d : ∀ (k : ℕ), L * Nm (θ k) ≤ En (θ k) + l * Mc (θ k)
  obtain ⟨C, hC⟩ := jet_bdd hs hc
  --> C : ℝ;  hC : ∀ (o : JI) (x : Cf), |jet o ψ x| ≤ C
  obtain ⟨u, hu⟩ := out_dom (R := 2 * R + 2) (by positivity)
  --> u : BF
  --> hu : ∀ (C : ℝ) (ψ : Cf → ℝ), Out (2 * R + 2) ψ → ∀ (x : Cf), |ψ x| ≤ C → |ψ x| ≤ C * tp (fun x => u) x
  obtain ⟨l0, l1, l2⟩ := conv_all (ψ := ψ) a (fun k o x => hu (C + 1) _ ((b k).jet o) x (by
    --> k : ℕ;  o : JI;  x : Cf  ⊢ |jet o (θ k) x| ≤ C + 1
    have : 1 / (k + 1 : ℝ) ≤ 1 := div_le_self one_pos.le (by simp)
    linarith [abs_sub_abs_le_abs_sub (jet o (θ k) x) (jet o ψ x), c k o x, hC o x])) fun o x =>
    tendsto_iff_norm_sub_tendsto_zero.2 (squeeze_zero (fun _ => norm_nonneg _) (fun k => c k o x) tendsto_one_div_add_atTop_nhds_zero_nat)
  --> l0 : Tendsto (fun n => Nm (θ n)) atTop (𝓝 (Nm ψ));  l1 : Tendsto (fun n => En (θ n)) atTop (𝓝 (En ψ))
  --> l2 : Tendsto (fun n => Mc (θ n)) atTop (𝓝 (Mc ψ))
  have := le_of_tendsto_of_tendsto' (l0.const_mul L) (l1.add (l2.const_mul l)) d
  --> this : L * Nm ψ ≤ En ψ + l * Mc ψ
  rwa [(cs_eq hs hc).1, (cs_eq hs hc).2, ← mul_one L, ← show Nm ψ = 1 by simpa only [Nm, sq] using hn]

theorem upper_red {χ m} (ho : ON χ m) (c : (Fin 10 → Fin m) → ℝ) (h1 : ⟪Ph c, Ph c⟫ = 1) {U} (hU : EF χ m (Ph c) < U) :
    ∃ ψ, Mol.IsState ψ ∧ Mol.energy ψ < U := by
  obtain ⟨e0, e1, -⟩ := Ps_all ho (As_anti c)
  --> e0 : ⟪Ph (As c), Ph (As c)⟫ = KK * Nm (Ps χ (As c));  e1 : EF χ m (Ph (As c)) = KK * En (Ps χ (As c))
  rw [Ph_As] at e0 e1
  --> e0 : ⟪Ph c, Ph c⟫ = KK * Nm (Ps χ (As c));  e1 : EF χ m (Ph c) = KK * En (Ps χ (As c))
  have ha : Anti (Ps χ (As c)) := Ps_As χ c ▸ As_anti _
  have hs := Ps_smooth χ (As c)
  --> hs : ContDiff ℝ (↑⊤) (Ps χ (As c))
  obtain ⟨C, u, hC⟩ : ∃ C u, ∀ o x, |jet o (Ps χ (As c)) x| ≤ C * tp u x := by
    let F (a : Fin m × Option (Fin 3)) : BF := a.2.elim (χ a.1) fun k => DD k (χ a.1)
    let b : BF := ∑ a, BF.mk _ (F a).bi.abs
    have hb (a x) : |F a x| ≤ b x := by
      simp only [b, BF.sum_apply, BF.mk_fn]
      --> ⊢ |↑(F a) x| ≤ ∑ i, |↑(F i) x|
      exact single_le_sum (f := fun a => |F a x|) (fun _ _ => abs_nonneg _) (mem_univ a)
    have k (x) (V : (Fin 10 → Fin m) → Fin 10 → BF) (h : ∀ I i y, |V I i y| ≤ b y) :
        |∑ I, As c I * tp (V I) x| ≤ (∑ I, |As c I|) * tp (fun _ => b) x := by
      rw [sum_mul]; refine (abs_sum_le_sum_abs _ _).trans (sum_le_sum fun I _ => ?_)
      --> I : Fin 10 → Fin m;  x✝ : I ∈ univ  ⊢ |As c I * tp (V I) x| ≤ |As c I| * tp (fun x => b) x
      rw [abs_mul, tp, abs_prod]
      --> ⊢ |As c I| * ∏ x_1, |↑(V I x_1) (x x_1)| ≤ |As c I| * tp (fun x => b) x
      exact mul_le_mul_of_nonneg_left (prod_le_prod (fun _ _ => abs_nonneg _) fun _ _ => h ..) (abs_nonneg _)
    --> k : ∀ (x : Cf) (V : (Fin 10 → Fin m) → Fin 10 → BF), (∀ (I : Fin 10 → Fin m) (i : Fin 10) (y : Space), |↑(V I i) y| ≤ ↑b y) → |∑ I, As c I * tp (V I) x| ≤ (∑ I, |As c I|) * tp (fun x => b) x
    refine ⟨∑ I, |As c I|, fun _ => b, fun o x => ?_⟩
    --> o : JI;  x : Cf  ⊢ |jet o (Ps χ (As c)) x| ≤ (∑ I, |As c I|) * tp (fun x => b) x
    cases o with
    --> ⊢ |jet none (Ps χ (As c)) x| ≤ (∑ I, |As c I|) * tp (fun x => b) x
    | none => exact k x _ fun I i => hb (I i, none)
    | some a =>
      --> a : Fin 10 × Fin 3  ⊢ |jet (some a) (Ps χ (As c)) x| ≤ (∑ I, |As c I|) * tp (fun x => b) x
      rw [jet, Ps_pd]; refine k x _ fun I i => ?_
      --> I : Fin 10 → Fin m;  i : Fin 10
      --> ⊢ ∀ (y : Space), |↑(if i = a.1 then (DD a.2) (χ ↑(I i)) else ↑(χ ↑(I i))) y| ≤ ↑b y
      split_ifs; /-> h✝ : i = a.1  ⊢ ∀ (y : Space), |↑((DD a.2) (χ ↑(I i))) y| ≤ ↑b y -/ exacts [hb (I i, some a.2), hb (I i, none)]
  generalize Ps χ (As c) = ψ at *
  --> ψ : Cf → ℝ;  e0 : ⟪Ph c, Ph c⟫ = KK * Nm ψ;  e1 : EF χ m (Ph c) = KK * En ψ;  ha : Anti ψ
  --> hs : ContDiff ℝ (↑⊤) ψ;  hC : ∀ (o : JI) (x : Cf), |jet o ψ x| ≤ C * tp u x
  obtain ⟨b, -, b1, b2, -⟩ := ex_bump one_pos
  --> b : ↥NF;  b1 : ∀ (x : Space), ‖x‖ ≤ 1 → ↑↑b x = 1;  b2 : ∀ (x : Space), 2 * 1 < ‖x‖ → ↑↑b x = 0
  have bs := tp_smooth fun _ => b
  --> bs : ContDiff ℝ (↑⊤) (tp fun i => ↑b)
  have bo : Out (2 * 1) (tp fun _ => b) := fun x i hi => prod_eq_zero (mem_univ i) (b2 _ hi)
  --> bo : Out (2 * 1) (tp fun x => ↑b)
  obtain ⟨D, hD⟩ := jet_bdd bs bo.cs
  --> D : ℝ;  hD : ∀ (o : JI) (x : Cf), |jet o (tp fun i => ↑b) x| ≤ D
  have D0 := (abs_nonneg _).trans (hD none 0)
  --> D0 : 0 ≤ D
  let t (k : ℕ) : ℝ := 1 / (k + 1)
  have t0 (k) : 0 < t k := by positivity
  have t1 (k) : t k ≤ 1 := div_le_self one_pos.le (by simp)
  have tl : Tendsto t atTop (𝓝 0) := tendsto_one_div_add_atTop_nhds_zero_nat
  clear_value t
  let θ (k : ℕ) (x : Cf) := tp (fun _ => b) (t k • x) * ψ x
  have θs (k) : ContDiff ℝ (⊤ : ℕ∞) (θ k) := (bs.comp (contDiff_const_smul _)).mul hs
  have θj (o) : ∃ e : ℝ, |e| ≤ 1 ∧ ∀ k x, jet o (θ k) x =
      jet none (tp fun _ => b) (t k • x) * jet o ψ x + e * t k * jet o (tp fun _ => b) (t k • x) * jet none ψ x := by
    cases o with
    --> ⊢ ∃ e, |e| ≤ 1 ∧ ∀ (k : ℕ) (x : Cf), jet none (θ k) x = jet none (tp fun x => ↑b) (t k • x) * jet none ψ x + e * t k * jet none (tp fun x => ↑b) (t k • x) * jet none ψ x
    | none => exact ⟨0, by simp, by simp [jet, θ]⟩
    | some a =>
      --> a : Fin 10 × Fin 3
      --> ⊢ ∃ e, |e| ≤ 1 ∧ ∀ (k : ℕ) (x : Cf), jet (some a) (θ k) x = jet none (tp fun x => ↑b) (t k • x) * jet (some a) ψ x + e * t k * jet (some a) (tp fun x => ↑b) (t k • x) * jet none ψ x
      refine ⟨1, by simp, fun k x => ?_⟩
      --> k : ℕ;  x : Cf  ⊢ jet (some a) (θ k) x = … + 1 * t k * … * jet none ψ x
      have : HasFDerivAt (θ k) _ x := ((bs.differentiable (by simp) _).hasFDerivAt.comp x
        ((hasFDerivAt_id x).const_smul (t k))).mul (hs.differentiable (by simp) x).hasFDerivAt
      --> this : HasFDerivAt (θ k) (((tp fun i => ↑b) ∘ (t k • id)) x • fderiv ℝ ψ x + ψ x • fderiv ℝ (tp fun i => ↑b) ((t k • id) x) ∘SL (t k • ContinuousLinearMap.id ℝ Cf)) x
      simp [jet, pd, this.fderiv]; /-> ⊢ ψ x * (t k * (fderiv ℝ (tp fun i => ↑b) (t k • x)) (Pi.single a.1 (ee a.2))) = t k * (fderiv ℝ (tp fun i => ↑b) (t k • x)) (Pi.single a.1 (ee a.2)) * ψ x -/ ring
  --> θj : ∀ (o : JI), ∃ e, |e| ≤ 1 ∧ ∀ (k : ℕ) (x : Cf), jet o (θ k) x = jet none (tp fun x => ↑b) (t k • x) * jet o ψ x + e * t k * jet o (tp fun x => ↑b) (t k • x) * jet none ψ x
  obtain ⟨l0, l1, -⟩ := conv_all (ψ := ψ) (C := 2 * D * C) (u := u) θs (fun k o x => by
    --> k : ℕ;  o : JI;  x : Cf  ⊢ |jet o (θ k) x| ≤ 2 * D * C * tp u x
    obtain ⟨e, he, h⟩ := θj o
    --> e : ℝ;  he : |e| ≤ 1
    --> h : ∀ (k : ℕ) (x : Cf), jet o (θ k) x = jet none (tp fun x => ↑b) (t k • x) * jet o ψ x + e * t k * jet o (tp fun x => ↑b) (t k • x) * jet none ψ x
    rw [h]; refine (abs_add_le _ _).trans ?_
    --> ⊢ |jet none (tp fun x => ↑b) (t k • x) * jet o ψ x| + |e * t k * jet o (tp fun x => ↑b) (t k • x) * jet none ψ x| ≤ 2 * D * C * tp u x
    simp only [abs_mul, abs_of_pos (t0 k)]
    --> ⊢ |jet none (tp fun x => ↑b) (t k • x)| * |jet o ψ x| + |e| * t k * |jet o (tp fun x => ↑b) (t k • x)| * |jet none ψ x| ≤ 2 * D * C * tp u x
    have := t0 k
    --> this : 0 < t k
    calc _ ≤ D * (C * tp u x) + 1 * 1 * D * (C * tp u x) := by gcongr <;> first | apply hD | apply hC | apply t1
      _ = _ := by ring) (fun o x => by
    --> o : JI;  x : Cf  ⊢ Tendsto (fun n => jet o (θ n) x) atTop (𝓝 (jet o ψ x))
    obtain ⟨e, he, h⟩ := θj o
    --> e : ℝ;  he : |e| ≤ 1
    --> h : ∀ (k : ℕ) (x : Cf), jet o (θ k) x = jet none (tp fun x => ↑b) (t k • x) * jet o ψ x + e * t k * jet o (tp fun x => ↑b) (t k • x) * jet none ψ x
    have k (o) := ((jet_cont bs o).tendsto _).comp (tl.smul_const x)
    --> k : ∀ (o : JI), Tendsto (jet o (tp fun i => ↑b) ∘ fun x_1 => t x_1 • x) atTop (𝓝 (jet o (tp fun i => ↑b) (0 • x)))
    simp only [h]
    --> ⊢ Tendsto (fun n => jet none (tp fun x => ↑b) (t n • x) * jet o ψ x + e * t n * jet o (tp fun x => ↑b) (t n • x) * jet none ψ x) atTop (𝓝 (jet o ψ x))
    convert ((k none).mul_const (jet o ψ x)).add (((tl.const_mul e).mul (k o)).mul_const (jet none ψ x)) using 2
    --> ⊢ jet none (tp fun x => ↑b) (t x✝ • x) * jet o ψ x + e * t x✝ * jet o (tp fun x => ↑b) (t x✝ • x) * jet none ψ x = (jet none (tp fun i => ↑b) ∘ fun x_1 => t x_1 • x) x✝ * jet o ψ x + e * t x✝ * (jet o (tp fun i => ↑b) ∘ fun x_1 => t x_1 • x) x✝ * jet none ψ x
    all_goals simp [jet, tp, b1])
  --> l0 : Tendsto (fun n => Nm (θ n)) atTop (𝓝 (Nm ψ));  l1 : Tendsto (fun n => En (θ n)) atTop (𝓝 (En ψ))
  have K := KK_pos
  --> K : 0 < KK
  obtain ⟨k, k0, k1⟩ := ((l0.eventually (lt_mem_nhds (show 0 < Nm ψ by nlinarith))).and
    (l1.eventually_lt (l0.const_mul U) (lt_of_mul_lt_mul_left (by rw [mul_left_comm, ← e0, ← e1, h1]; linarith) K.le))).exists
  --> k : ℕ;  k0 : 0 < Nm (θ k);  k1 : En (θ k) < U * Nm (θ k)
  obtain ⟨a, a2⟩ : ∃ a : ℝ, a * a * Nm (θ k) = 1 := ⟨√(Nm (θ k))⁻¹, by rw [Real.mul_self_sqrt (by positivity)]; /-> ⊢ (Nm (θ k))⁻¹ * Nm (θ k) = 1 -/ field_simp⟩
  have s1 : ContDiff ℝ (⊤ : ℕ∞) fun x => a * θ k x := contDiff_const.mul (θs k)
  have s2 : HasCompactSupport fun x => a * θ k x := (bo.cs.comp_smul (t0 k).ne').mul_right.mul_left
  have mm (u v : ℝ) : a * u * (a * v) = a * a * (u * v) := by ring
  refine ⟨_, ⟨s1, s2, (pauli_iff fun x => a * θ k x).2 fun π hπ x => ?_, ?_⟩, ?_⟩
  --> π : Pm;  hπ : Keep π;  x : Fin 10 → Space
  --> ⊢ (fun x => a * θ k x) (x ∘ ⇑π) = sgn π * (fun x => a * θ k x) x
  · simp only [θ, ha π hπ, tp, Pi.smul_apply, comp_apply, Equiv.prod_comp π fun i => b.1 (t k • x i)]; /-> ⊢ a * ((∏ i, ↑↑b (t k • x i)) * (sgn π * ψ x)) = sgn π * (a * ((∏ i, ↑↑b (t k • x i)) * ψ x)) -/ ring
  --> ⊢ ∫ (x : Fin 10 → Space), (a * θ k x) ^ 2 = 1
  · simpa only [sq, mm, integral_const_mul, Nm] using a2
  --> ⊢ (Mol.energy fun x => a * θ k x) < U
  · have : En (fun x => a * θ k x) = a * a * En (θ k) := by
      simp only [En, pd, fderiv_const_mul ((θs k).differentiable (by simp) _), ContinuousLinearMap.smul_apply,
        smul_eq_mul, mm, mul_left_comm (Mol.potential _) (a * a), integral_const_mul, ← mul_sum]; /-> ⊢ 1 / 2 * (a * a * ∑ i, ∑ i_1, ∫ (a : Cf), (fderiv ℝ (θ k) a) (Pi.single i (ee i_1)) * (fderiv ℝ (θ k) a) (Pi.single i (ee i_1))) + a * a * ∫ (a : Fin 10 → Space), Mol.potential a * (θ k a * θ k a) = a * a * ((1 / 2 * ∑ i, ∑ i_1, ∫ (x : Cf), (fderiv ℝ (θ k) x) (Pi.single i (ee i_1)) * (fderiv ℝ (θ k) x) (Pi.single i (ee i_1))) + ∫ (x : Fin 10 → Space), Mol.potential x * (θ k x * θ k x)) -/ ring
    rw [(cs_eq s1 s2).1, this]
    --> ⊢ a * a * En (θ k) < U
    refine lt_of_mul_lt_mul_right ?_ k0.le
    --> ⊢ a * a * En (θ k) * Nm (θ k) < U * Nm (θ k)
    rwa [mul_right_comm, a2, one_mul]

theorem final_red {U l1 l2 L1 L2 lo hi : ℝ} (hU : ∃ ψ, Mol.IsState ψ ∧ Mol.energy ψ < U) (p1 : 0 < l1) (p2 : l2 < 0)
    (h1 : ∀ ψ, Mol.IsState ψ → L1 ≤ Mol.energy ψ + l1 * momentumCorrelation ψ)
    (h2 : ∀ ψ, Mol.IsState ψ → L2 ≤ Mol.energy ψ + l2 * momentumCorrelation ψ)
    (a1 : U + l1 * lo ≤ L1) (a2 : U + l2 * hi < L2) : Claim lo ∧ ¬Claim hi := by
  obtain ⟨ψ, hψ, hU⟩ := hU
  --> ψ : (Fin 10 → Space) → ℝ;  hψ : Mol.IsState ψ;  hU : Mol.energy ψ < U
  have bd : BddBelow (Mol.energy '' {ψ | Mol.IsState ψ}) := ⟨(l1 * L2 - l2 * L1) / (l1 - l2), by
    --> ⊢ (l1 * L2 - l2 * L1) / (l1 - l2) ∈ lowerBounds (Mol.energy '' {ψ | Mol.IsState ψ})
    rintro _ ⟨φ, h, rfl⟩; rw [div_le_iff₀ (by linarith)]; /-> φ : (Fin 10 → Space) → ℝ;  h : φ ∈ {ψ | Mol.IsState ψ}  ⊢ l1 * L2 - l2 * L1 ≤ Mol.energy φ * (l1 - l2) -/ nlinarith [h1 φ h, h2 φ h]⟩
  have hg : Mol.groundEnergy < U := (csInf_le bd ⟨ψ, hψ, rfl⟩).trans_lt hU
  let S := {a | ∃ ε > 0, ∀ ψ, Mol.IsState ψ → Mol.energy ψ ≤ Mol.groundEnergy + ε → a ≤ momentumCorrelation ψ}
  have m : lo ∈ S := ⟨U - Mol.groundEnergy, by linarith, fun φ h e => le_of_mul_le_mul_left (by linarith [h1 φ h]) p1⟩
  have ub : ∀ a ∈ S, a ≤ (L2 - U) / l2 := by
    rintro a ⟨ε, e0, h⟩
    --> a ε : ℝ;  e0 : ε > 0
    --> h : ∀ (ψ : (Fin 10 → Space) → ℝ), Mol.IsState ψ → Mol.energy ψ ≤ Mol.groundEnergy + ε → a ≤ momentumCorrelation ψ
    obtain ⟨_, ⟨φ, s, rfl⟩, k⟩ := exists_lt_of_csInf_lt (s := Mol.energy '' {ψ | Mol.IsState ψ}) ⟨_, ψ, hψ, rfl⟩
      (lt_min hg (lt_add_of_pos_right _ e0))
    --> φ : (Fin 10 → Space) → ℝ;  s : φ ∈ {ψ | Mol.IsState ψ}
    --> k : Mol.energy φ < min U (sInf (Mol.energy '' {ψ | Mol.IsState ψ}) + ε)
    obtain ⟨k1, k2⟩ := lt_min_iff.1 k
    --> k1 : Mol.energy φ < U;  k2 : Mol.energy φ < sInf (Mol.energy '' {ψ | Mol.IsState ψ}) + ε
    exact (h φ s k2.le).trans ((le_div_iff_of_neg p2).2 (by linarith [h2 φ s]))
  exact ⟨le_csSup ⟨_, ub⟩ m, not_le.2 ((csSup_le ⟨_, m⟩ ub).trans_lt ((div_lt_iff_of_neg p2).2 (by linarith)))⟩

end QM
end

noncomputable section
namespace QM
open Finset
open scoped RealInnerProductSpace

/-! ## Products of strongly orthogonal geminals -/
def Bd (m : ℕ) (w : ℕ → ℝ) : FS →ₗ[ℝ] FS := ∑ p ∈ range m, w p • cr (p, true) ∘ₗ cr (p, false)
lemma Bd_apply (m w u) : Bd m w u = ∑ p ∈ range m, w p • cr (p, true) (cr (p, false) u) := by simp [Bd]
def Ad (w : ℕ → ℝ) (p : SO) : FS →ₗ[ℝ] FS := ((if p.2 then 1 else -1) * w p.1) • cr (p.1, !p.2)
lemma an_Bd {m w} (h : ∀ p, m ≤ p → w p = 0) (p u) : an p (Bd m w u) = Ad w p u + Bd m w (an p u) := by
  obtain ⟨p, s⟩ := p
  --> p : ℕ;  s : Bool  ⊢ (an (p, s)) ((Bd m w) u) = (Ad w (p, s)) u + (Bd m w) ((an (p, s)) u)
  simp only [Bd_apply, map_sum, map_smul, an_cr, map_sub, smul_sub, sum_sub_distrib, dl_pair, Ad]
  --> ⊢ ∑ x ∈ range m, w x • (dl p x * dl s true) • (cr (x, false)) u - (∑ x ∈ range m, w x • (dl p x * dl s false) • (cr (x, true)) u - ∑ x ∈ range m, w x • (cr (x, true)) ((cr (x, false)) ((an (p, s)) u))) = (((if s = true then 1 else -1) * w p) • cr (p, !s)) u + ∑ x ∈ range m, w x • (cr (x, true)) ((cr (x, false)) ((an (p, s)) u))
  by_cases hp : p < m
  --> hp : p < m
  · cases s <;> simp [dl, hp] <;> module
  --> hp : ¬p < m
  · cases s <;> simp [dl, hp, h p (not_lt.1 hp)]
def Old (w : ℕ → ℝ) (u : FS) : Prop := ∀ p s, w p = 0 ∨ an (p, s) u = 0
lemma Old.an {w u} (h : Old w u) (q) : Old w (an q u) := fun p s => (h p s).imp id fun k => by rw [an_an, k]; /-> ⊢ -(QM.an q) 0 = 0 -/ simp

lemma gem_step {m w} (h : ∀ p, m ≤ p → w p = 0) (hn : ∑ p ∈ range m, w p * w p = 1) {u} (ho : Old w u) (hu : ⟪u, u⟫ = 1) :
    ⟪Bd m w u, Bd m w u⟫ = 1 ∧ (∀ p q, g1 (Bd m w u) p q = g1 u p q + 2 * dl p q * w p ^ 2) ∧
    ∀ p q r s, g2 (Bd m w u) p q r s = g2 u p q r s + 2 * dl q p * dl s r * w p * w r +
      w p ^ 2 * (2 * dl p r * g1 u q s - dl p s * g1 u q r) + w q ^ 2 * (2 * dl q s * g1 u p r - dl q r * g1 u p s) := by
  have a0 {v} (hv : Old w v) (p x) : ⟪Ad w p x, v⟫ = 0 := by
    rw [Ad, LinearMap.smul_apply, real_inner_smul_left, cr_l]; /-> ⊢ (if p.2 = true then 1 else -1) * w p.1 * ⟪x, (an (p.1, !p.2)) v⟫ = 0 -/ rcases hv p.1 (!p.2) with k | k <;> simp [k]
  have aa {v} (hv : Old w v) (p q x) : ⟪Ad w p x, Ad w q v⟫ = dl p q * w p.1 ^ 2 * ⟪x, v⟫ := by
    obtain ⟨p, s⟩ := p; obtain ⟨q, t⟩ := q
    --> p : ℕ;  s : Bool;  q : ℕ;  t : Bool
    --> ⊢ ⟪(Ad w (p, s)) x, (Ad w (q, t)) v⟫ = dl (p, s) (q, t) * w (p, s).1 ^ 2 * ⟪x, v⟫
    simp only [Ad, LinearMap.smul_apply, real_inner_smul_left, inner_smul_right, cr_l, an_cr, dl_pair, inner_sub_right]
    --> ⊢ (if t = true then 1 else -1) * w q * ((if s = true then 1 else -1) * w p * ((dl p q * dl (!s) !t) * ⟪x, v⟫ - ⟪x, (cr (q, !t)) ((an (p, !s)) v)⟫)) = dl p q * dl s t * w p ^ 2 * ⟪x, v⟫
    rcases hv p (!s) with k | k
    --> k : w p = 0
    · simp [k]
    --> k : (an (p, !s)) v = 0
    · rw [k]; /-> ⊢ (if t = true then 1 else -1) * w q * ((if s = true then 1 else -1) * w p * ((dl p q * dl (!s) !t) * ⟪x, v⟫ - ⟪x, (cr (q, !t)) 0⟫)) = dl p q * dl s t * w p ^ 2 * ⟪x, v⟫ -/ by_cases e : p = q <;> cases s <;> cases t <;> simp [dl, e] <;> ring
  have ba {v} (hv : Old w v) (q x) : ⟪Bd m w x, Ad w q v⟫ = 0 := by
    rw [Bd_apply, sum_inner]; refine sum_eq_zero fun p _ => ?_
    --> p : ℕ;  x✝ : p ∈ range m  ⊢ ⟪w p • (cr (p, true)) ((cr (p, false)) x), (Ad w q) v⟫ = 0
    by_cases z : w p = 0; /-> z : w p = 0 -/ simp [z]
    --> z : ¬w p = 0
    simp only [Ad, LinearMap.smul_apply, real_inner_smul_left, inner_smul_right, cr_l, an_cr, (hv p _).resolve_left z,
      map_zero, sub_zero, map_smul, smul_zero, inner_zero_right, mul_zero]
  have b0 {v} (hv : Old w v) (x) : ⟪Bd m w x, v⟫ = 0 := by
    rw [Bd_apply, sum_inner]; refine sum_eq_zero fun p _ => ?_
    --> p : ℕ;  x✝ : p ∈ range m  ⊢ ⟪w p • (cr (p, true)) ((cr (p, false)) x), v⟫ = 0
    rcases hv p true with k | k <;> simp [k, real_inner_smul_left, cr_l]
  have na {v} (hv : Old w v) (q p : SO) : an q (Ad w p v) =
      ((if p.2 then 1 else -1) * w p.1 * dl q (p.1, !p.2)) • v - Ad w p (an q v) := by
    simp only [Ad, LinearMap.smul_apply, map_smul, an_cr]; /-> ⊢ ((if p.2 = true then 1 else -1) * w p.1) • (dl q (p.1, !p.2) • v - (cr (p.1, !p.2)) ((an q) v)) = … - ((if p.2 = true then 1 else -1) * w p.1) • (cr (p.1, !p.2)) ((an q) v) -/ module
  have bb {v} (hv : Old w v) (x) : ⟪Bd m w x, Bd m w v⟫ = ⟪x, v⟫ := by
    rw [Bd_apply, sum_inner, ← one_mul ⟪x, v⟫, ← hn, sum_mul]; refine sum_congr rfl fun p _ => ?_
    --> p : ℕ;  x✝ : p ∈ range m
    --> ⊢ ⟪w p • (cr (p, true)) ((cr (p, false)) x), (Bd m w) v⟫ = w p * w p * ⟪x, v⟫
    by_cases z : w p = 0; simp [z]
    --> z : ¬w p = 0
    simp [real_inner_smul_left, inner_smul_right, cr_l, an_Bd h, na hv, (hv p _).resolve_left z, mul_assoc]
  have a0' {v} (hv : Old w v) (p x) : ⟪v, Ad w p x⟫ = 0 := by rw [real_inner_comm, a0 hv]
  have b0' {v} (hv : Old w v) (x) : ⟪v, Bd m w x⟫ = 0 := by rw [real_inner_comm, b0 hv]
  have ab {v} (hv : Old w v) (q x) : ⟪Ad w q v, Bd m w x⟫ = 0 := by rw [real_inner_comm, ba hv]
  refine ⟨by rw [bb ho, hu], fun p q => ?_, fun p q r s => ?_⟩
  --> p q : ℕ  ⊢ g1 ((Bd m w) u) p q = g1 u p q + 2 * dl p q * w p ^ 2
  · simp only [g1, an_Bd h, inner_add_left, inner_add_right, aa ho, ab ho, ba ho, bb (ho.an _), dl_pair, hu]; simp; /-> ⊢ dl p q * w p ^ 2 + ⟪(an (p, true)) u, (an (q, true)) u⟫ + (dl p q * w p ^ 2 + ⟪(an (p, false)) u, (an (q, false)) u⟫) = ⟪(an (p, true)) u, (an (q, true)) u⟫ + ⟪(an (p, false)) u, (an (q, false)) u⟫ + 2 * dl p q * w p ^ 2 -/ ring
  --> p q r s : ℕ
  · simp only [g1, g2, an_Bd h, map_add, na ho, inner_add_left, inner_add_right, inner_sub_left, inner_sub_right,
      real_inner_smul_left, inner_smul_right, a0 ho, a0' ho, b0 ho, b0' ho, aa (ho.an _), ab (ho.an _), ba (ho.an _),
      bb ((ho.an _).an _), dl_pair, hu]
    simp; ring

def Gem (m : ℕ) (w : ℕ → ℕ → ℝ) : ℕ → FS
  | 0 => vac
  | k + 1 => Bd m (w k) (Gem m w k)

lemma gem_rdm {m} {w : ℕ → ℕ → ℝ} (h : ∀ k p, m ≤ p → w k p = 0) (hd : ∀ k l p, k ≠ l → w k p = 0 ∨ w l p = 0) (K : ℕ)
    (hn : ∀ k < K, ∑ p ∈ range m, w k p * w k p = 1) : (∀ l, K ≤ l → Old (w l) (Gem m w K)) ∧ ⟪Gem m w K, Gem m w K⟫ = 1 ∧
    (∀ p q, g1 (Gem m w K) p q = dl p q * (2 * ∑ k ∈ range K, w k p ^ 2)) ∧ ∀ p q r s, g2 (Gem m w K) p q r s =
      dl s r * (dl q p * (2 * ∑ k ∈ range K, w k p * w k r)) + (4 * dl p r * dl q s - 2 * dl p s * dl q r) *
        ((∑ k ∈ range K, w k p ^ 2) * (∑ k ∈ range K, w k q ^ 2) - ∑ k ∈ range K, w k p ^ 2 * w k q ^ 2) := by
  induction K with
  --> hn : ∀ k < 0, ∑ p ∈ range m, w k p * w k p = 1
  --> ⊢ (∀ (l : ℕ), 0 ≤ l → Old (w l) (Gem m w 0)) ∧ ⟪Gem m w 0, Gem m w 0⟫ = 1 ∧ (∀ (p q : ℕ), g1 (Gem m w 0) p q = dl p q * (2 * ∑ k ∈ range 0, w k p ^ 2)) ∧ ∀ (p q r s : ℕ), g2 (Gem m w 0) p q r s = dl s r * (dl q p * (2 * ∑ k ∈ range 0, w k p * w k r)) + … * ((∑ k ∈ range 0, w k p ^ 2) * ∑ k ∈ range 0, w k q ^ 2 - ∑ k ∈ range 0, w k p ^ 2 * w k q ^ 2)
  | zero => exact ⟨by simp [Old, Gem], vac_vac, by simp [g1, Gem], by simp [g2, Gem]⟩
  | succ K ih =>
    --> hn : ∀ k < K + 1, ∑ p ∈ range m, w k p * w k p = 1
    --> ⊢ (∀ (l : ℕ), K + 1 ≤ l → Old (w l) (Gem m w (K + 1))) ∧ ⟪Gem m w (K + 1), Gem m w (K + 1)⟫ = 1 ∧ (∀ (p q : ℕ), g1 (Gem m w (K + 1)) p q = dl p q * (2 * ∑ k ∈ range (K + 1), w k p ^ 2)) ∧ ∀ (p q r s : ℕ), g2 (Gem m w (K + 1)) p q r s = dl s r * (dl q p * (2 * ∑ k ∈ range (K + 1), w k p * w k r)) + … * ((∑ k ∈ range (K + 1), w k p ^ 2) * ∑ k ∈ range (K + 1), w k q ^ 2 - ∑ k ∈ range (K + 1), w k p ^ 2 * w k q ^ 2)
    obtain ⟨a, b, c, d⟩ := ih fun k hk => hn k (by omega)
    --> a : ∀ (l : ℕ), K ≤ l → Old (w l) (Gem m w K);  b : ⟪Gem m w K, Gem m w K⟫ = 1
    --> c : ∀ (p q : ℕ), g1 (Gem m w K) p q = dl p q * (2 * ∑ k ∈ range K, w k p ^ 2)
    --> d : ∀ (p q r s : ℕ), g2 (Gem m w K) p q r s = dl s r * (dl q p * (2 * ∑ k ∈ range K, w k p * w k r)) + (4 * dl p r * dl q s - 2 * dl p s * dl q r) * ((∑ k ∈ range K, w k p ^ 2) * ∑ k ∈ range K, w k q ^ 2 - ∑ k ∈ range K, w k p ^ 2 * w k q ^ 2)
    obtain ⟨b', c', d'⟩ := gem_step (h K) (hn K (by omega)) (a K le_rfl) b
    --> b' : ⟪(Bd m (w K)) (Gem m w K), (Bd m (w K)) (Gem m w K)⟫ = 1
    --> c' : ∀ (p q : ℕ), g1 ((Bd m (w K)) (Gem m w K)) p q = g1 (Gem m w K) p q + 2 * dl p q * w K p ^ 2
    --> d' : ∀ (p q r s : ℕ), g2 ((Bd m (w K)) (Gem m w K)) p q r s = g2 (Gem m w K) p q r s + 2 * dl q p * dl s r * w K p * w K r + w K p ^ 2 * (2 * dl p r * g1 (Gem m w K) q s - dl p s * g1 (Gem m w K) q r) + w K q ^ 2 * (2 * dl q s * g1 (Gem m w K) p r - dl q r * g1 (Gem m w K) p s)
    refine ⟨fun l hl p s => ?_, b', fun p q => ?_, fun p q r s => ?_⟩
    --> l : ℕ;  hl : K + 1 ≤ l;  p : ℕ;  s : Bool  ⊢ w l p = 0 ∨ (an (p, s)) (Gem m w (K + 1)) = 0
    · refine or_iff_not_imp_left.2 fun z => ?_
      --> z : ¬w l p = 0  ⊢ (an (p, s)) (Gem m w (K + 1)) = 0
      simp [Gem, an_Bd (h K), (a l (by omega) p s).resolve_left z, Ad, (hd l K p (by omega)).resolve_left z]
    --> p q : ℕ  ⊢ g1 (Gem m w (K + 1)) p q = dl p q * (2 * ∑ k ∈ range (K + 1), w k p ^ 2)
    · simp only [Gem, c', c, sum_range_succ]; /-> ⊢ dl p q * (2 * ∑ k ∈ range K, w k p ^ 2) + 2 * dl p q * w K p ^ 2 = dl p q * (2 * (∑ k ∈ range K, w k p ^ 2 + w K p ^ 2)) -/ ring
    --> p q r s : ℕ
    · simp only [Gem, d', d, c, sum_range_succ]; ring

def KS (m : ℕ) : List Bool → Submodule ℝ FS
  | [] => Submodule.span ℝ {vac}
  | s :: l => ⨆ p : Fin m, (KS m l).map (cr (p, s))
lemma KS_cr {m l u} (h : u ∈ KS m l) {p} (hp : p < m) (s) : cr (p, s) u ∈ KS m (s :: l) :=
  Submodule.mem_iSup_of_mem ⟨p, hp⟩ ⟨u, h, rfl⟩
lemma KS_ind {m s l u} (h : u ∈ KS m (s :: l)) (S : Submodule ℝ FS) (k : ∀ p : Fin m, ∀ v ∈ KS m l, cr (p, s) v ∈ S) : u ∈ S :=
  (iSup_le fun p => Submodule.map_le_iff_le_comap.2 (k p) : KS m (s :: l) ≤ S) h
lemma KS_down {m l p} (hp : p < m) : ∀ k, ∀ u ∈ KS m (List.replicate k true ++ l), cr (p, false) u ∈ KS m (List.replicate k true ++ false :: l)
  | 0, _, h => KS_cr h hp _
  | k + 1, _, h => KS_ind h ((KS m (true :: (List.replicate k true ++ false :: l))).comap (cr (p, false))) fun q v hv => by
    --> ⊢ (cr (↑q, true)) v ∈ Submodule.comap (cr (p, false)) (KS m (true :: (List.replicate k true ++ false :: l)))
    rw [Submodule.mem_comap, cr_cr]; /-> ⊢ -(cr (↑q, true)) ((cr (p, false)) v) ∈ KS m (true :: (List.replicate k true ++ false :: l)) -/ exact neg_mem (KS_cr (KS_down hp k v hv) q.2 _)
lemma KS_gem (m w) : ∀ k, Gem m w k ∈ KS m (List.replicate k true ++ List.replicate k false)
  | 0 => Submodule.subset_span rfl
  | k + 1 => by
    --> ⊢ Gem m w (k + 1) ∈ KS m (List.replicate (k + 1) true ++ List.replicate (k + 1) false)
    rw [Gem, Bd_apply]
    --> ⊢ ∑ p ∈ range m, w k p • (cr (p, true)) ((cr (p, false)) (Gem m w k)) ∈ …
    exact sum_mem fun p hp => Submodule.smul_mem _ _ (KS_cr (KS_down (mem_range.1 hp) k _ (KS_gem m w k)) (mem_range.1 hp) _)
lemma KS_span (m) : ∀ {n} (σ : Fin n → Bool), KS m (List.ofFn σ) ≤ Submodule.span ℝ (Set.range fun I : Fin n → Fin m => sket σ fun i => I i)
  | 0, σ => by rw [List.ofFn_zero]; /-> ⊢ KS m [] ≤ Submodule.span ℝ (Set.range fun I => sket σ fun i => ↑(I i)) -/ exact Submodule.span_mono (Set.singleton_subset_iff.2 ⟨Fin.elim0, rfl⟩)
  | n + 1, σ => fun u hu => by
    --> ⊢ u ∈ Submodule.span ℝ (Set.range fun I => sket σ fun i => ↑(I i))
    rw [List.ofFn_succ] at hu
    --> hu : u ∈ KS m (σ 0 :: List.ofFn fun i => σ i.succ)
    refine KS_ind hu _ fun p v hv => ?_
    --> p : Fin m;  v : FS;  hv : v ∈ KS m (List.ofFn fun i => σ i.succ)
    --> ⊢ (cr (↑p, σ 0)) v ∈ Submodule.span ℝ (Set.range fun I => sket σ fun i => ↑(I i))
    refine Submodule.mem_comap.1 (Submodule.span_le.2 ?_ (KS_span m _ hv))
    --> ⊢ (Set.range fun I => sket (fun i => σ i.succ) fun i => ↑(I i)) ⊆ ↑(Submodule.comap (cr (↑p, σ 0)) (Submodule.span ℝ …))
    rintro _ ⟨I, rfl⟩
    --> I : Fin n → Fin m  ⊢ (fun I => …) I ∈ …
    exact Submodule.subset_span ⟨Fin.cons p I, by simp [sket, ket]⟩
lemma gem_Ph (m w) : ∃ c : (Fin 10 → Fin m) → ℝ, Ph c = Gem m w 5 :=
  (Submodule.mem_span_range_iff_exists_fun ℝ).1 (KS_span m spin (by
    --> ⊢ Gem m w 5 ∈ KS m (List.ofFn spin)
    rw [show List.ofFn spin = List.replicate 5 true ++ List.replicate 5 false by decide]; /-> ⊢ Gem m w 5 ∈ KS m (List.replicate 5 true ++ List.replicate 5 false) -/ exact KS_gem m w 5))

theorem gem_energy (χ : ℕ → NF) {m} {w : ℕ → ℕ → ℝ} (h : ∀ k p, m ≤ p → w k p = 0) (hd : ∀ k l p, k ≠ l → w k p = 0 ∨ w l p = 0)
    (hn : ∀ k < 5, ∑ p ∈ range m, w k p * w k p = 1) : ∃ c : (Fin 10 → Fin m) → ℝ, ⟪Ph c, Ph c⟫ = 1 ∧ EF χ m (Ph c) =
    ∑ p ∈ range m, (∑ k ∈ range 5, w k p ^ 2) * (∑ k, ⟪DD k (χ p), DD k (χ p)⟫ - 2 * nuc (mu (χ p) (χ p))) +
    ∑ p ∈ range m, ∑ q ∈ range m, ((∑ k ∈ range 5, w k p * w k q) * coul (mu (χ p) (χ q)) (mu (χ p) (χ q)) +
      ((∑ k ∈ range 5, w k p ^ 2) * (∑ k ∈ range 5, w k q ^ 2) - ∑ k ∈ range 5, w k p ^ 2 * w k q ^ 2) *
      (2 * coul (mu (χ p) (χ p)) (mu (χ q) (χ q)) - coul (mu (χ p) (χ q)) (mu (χ p) (χ q)))) + nuclearRepulsion nuclei := by
  obtain ⟨c, hc⟩ := gem_Ph m w
  --> c : (Fin 10 → Fin m) → ℝ;  hc : Ph c = Gem m w 5
  obtain ⟨-, a, b, d⟩ := gem_rdm h hd 5 hn
  --> a : ⟪Gem m w 5, Gem m w 5⟫ = 1
  --> b : ∀ (p q : ℕ), g1 (Gem m w 5) p q = dl p q * (2 * ∑ k ∈ range 5, w k p ^ 2)
  --> d : ∀ (p q r s : ℕ), g2 (Gem m w 5) p q r s = dl s r * (dl q p * (2 * ∑ k ∈ range 5, w k p * w k r)) + (4 * dl p r * dl q s - 2 * dl p s * dl q r) * ((∑ k ∈ range 5, w k p ^ 2) * ∑ k ∈ range 5, w k q ^ 2 - ∑ k ∈ range 5, w k p ^ 2 * w k q ^ 2)
  refine ⟨c, hc ▸ a, ?_⟩
  rw [hc, EF, a, mul_one]
  --> ⊢ (((∑ k, 1 / 2 * T1 m (Gem m w 5) fun p q => ⟪(DD k) (χ p), (DD k) (χ q)⟫) - T1 m (Gem m w 5) fun p q => nuc ((mu ↑(χ p)) ↑(χ q))) + 1 / 2 * T2 m (Gem m w 5) fun p q r s => coul ((mu ↑(χ p)) ↑(χ r)) ((mu ↑(χ q)) ↑(χ s))) + nuclearRepulsion nuclei = …
  have t (A) : T1 m (Gem m w 5) A = ∑ p ∈ range m, A p p * (2 * ∑ k ∈ range 5, w k p ^ 2) :=
    sum_congr rfl fun p hp => by simp [b, dl, mem_range.1 hp]
  refine congr_arg (· + _) (congr_arg₂ _ ?_ ?_)
  --> ⊢ ((∑ k, 1 / 2 * T1 m (Gem m w 5) fun p q => ⟪(DD k) (χ p), (DD k) (χ q)⟫) - T1 m (Gem m w 5) fun p q => nuc ((mu ↑(χ p)) ↑(χ q))) = ∑ p ∈ range m, (∑ k ∈ range 5, w k p ^ 2) * (∑ k, ⟪(DD k) (χ p), (DD k) (χ p)⟫ - 2 * nuc ((mu ↑(χ p)) ↑(χ p)))
  · simp only [t, Fin.sum_univ_three, mul_sum (range m), ← sum_add_distrib, ← sum_sub_distrib]
    exact sum_congr rfl fun _ _ => by ring
  --> ⊢ (1 / 2 * T2 m (Gem m w 5) fun p q r s => coul ((mu ↑(χ p)) ↑(χ r)) ((mu ↑(χ q)) ↑(χ s))) = ∑ p ∈ range m, ∑ q ∈ range m, ((∑ k ∈ range 5, w k p * w k q) * coul ((mu ↑(χ p)) ↑(χ q)) ((mu ↑(χ p)) ↑(χ q)) + ((∑ k ∈ range 5, w k p ^ 2) * ∑ k ∈ range 5, w k q ^ 2 - ∑ k ∈ range 5, w k p ^ 2 * w k q ^ 2) * (2 * coul ((mu ↑(χ p)) ↑(χ p)) ((mu ↑(χ q)) ↑(χ q)) - coul ((mu ↑(χ p)) ↑(χ q)) ((mu ↑(χ p)) ↑(χ q))))
  · rw [T2, mul_sum]; refine sum_congr rfl fun p hp => ?_
    --> p : ℕ;  hp : p ∈ range m
    --> ⊢ 1 / 2 * ∑ q ∈ range m, ∑ r ∈ range m, ∑ s ∈ range m, … * g2 (Gem m w 5) p q r s = …
    have hp := mem_range.1 hp
    --> hp : p < m
    have k (W : ℕ → ℕ → ℕ → ℝ) (x y : ℕ → ℝ) : ∑ q ∈ range m, ∑ r ∈ range m, ∑ s ∈ range m, W q r s *
        (dl s r * (dl q p * x r) + (4 * dl p r * dl q s - 2 * dl p s * dl q r) * y q) =
        ∑ q ∈ range m, (W p q q * x q + (4 * W q p q - 2 * W q q p) * y q) := by
      simp only [mul_add, sum_add_distrib]; congr 1
      --> ⊢ ∑ x_1 ∈ range m, ∑ x_2 ∈ range m, ∑ x_3 ∈ range m, W x_1 x_2 x_3 * (dl x_3 x_2 * (dl x_1 p * x x_2)) = ∑ x_1 ∈ range m, W p x_1 x_1 * x x_1
      · simp [dl, hp]; /-> ⊢ (∑ x_1 ∈ range m, if x_1 < m then W p x_1 x_1 * x x_1 else 0) = ∑ x_1 ∈ range m, W p x_1 x_1 * x x_1 -/ exact sum_congr rfl fun q hq => by simp [mem_range.1 hq]
      --> ⊢ ∑ x ∈ range m, ∑ x_1 ∈ range m, ∑ x_2 ∈ range m, W x x_1 x_2 * ((4 * dl p x_1 * dl x x_2 - 2 * dl p x_2 * dl x x_1) * y x) = ∑ x ∈ range m, (4 * W x p x - 2 * W x x p) * y x
      · refine sum_congr rfl fun q hq => ?_
        --> q : ℕ;  hq : q ∈ range m
        --> ⊢ ∑ x ∈ range m, ∑ x_1 ∈ range m, W q x x_1 * ((4 * dl p x * dl q x_1 - 2 * dl p x_1 * dl q x) * y q) = (4 * W q p q - 2 * W q q p) * y q
        simp only [sub_mul, mul_sub, sum_sub_distrib]; simp [dl, hp, mem_range.1 hq]; /-> ⊢ W q p q * (4 * y q) - W q q p * (2 * y q) = 4 * W q p q * y q - 2 * W q q p * y q -/ ring
    simp only [d]; rw [k, mul_sum]
    --> ⊢ ∑ i ∈ range m, 1 / 2 * (coul ((mu ↑(χ p)) ↑(χ i)) ((mu ↑(χ p)) ↑(χ i)) * (2 * ∑ k ∈ range 5, w k p * w k i) + (4 * coul ((mu ↑(χ p)) ↑(χ p)) ((mu ↑(χ i)) ↑(χ i)) - 2 * coul ((mu ↑(χ p)) ↑(χ i)) ((mu ↑(χ i)) ↑(χ p))) * ((∑ k ∈ range 5, w k p ^ 2) * ∑ k ∈ range 5, w k i ^ 2 - ∑ k ∈ range 5, w k p ^ 2 * w k i ^ 2)) = …
    exact sum_congr rfl fun q _ => by rw [mu_comm (χ q) (χ p)]; /-> q : ℕ;  x✝ : q ∈ range m  ⊢ (long) -/ ring

/-- Gram-Schmidt, in the form in which the numerical program does it. -/
lemma gram_on {n} (f e : ℕ → NF) (U : ℕ → ℕ → ℝ) (hU : ∀ j < n, ∀ i < n, U j i = ⟪(f j).1, (f i).1⟫ - ∑ k ∈ range j, U k j / U k k * U k i)
    (he : ∀ j < n, e j = f j - ∑ k ∈ range j, (U k j / U k k) • e k) (hp : ∀ j < n, 0 < U j j) : ON (fun j => (√(U j j))⁻¹ • e j) n := by
  have x (j) (hj : j < n) (g : BF) : ⟪(e j).1, g⟫ = ⟪(f j).1, g⟫ - ∑ k ∈ range j, U k j / U k k * ⟪(e k).1, g⟫ := by
    rw [he j hj]; push_cast; /-> ⊢ ⟪↑(f j) - ∑ x ∈ range j, (U x j / U x x) • ↑(e x), g⟫ = … -/ simp only [inner_sub_left, sum_inner, real_inner_smul_left]
  have a (j) : j < n → ∀ i < n, ⟪(e j).1, (f i).1⟫ = U j i := by
    induction j using Nat.strong_induction_on with | _ j ih
    --> ih : ∀ m < j, m < n → ∀ i < n, ⟪↑(e m), ↑(f i)⟫ = U m i
    intro hj i hi; rw [x j hj, hU j hj i hi]
    --> hj : j < n;  i : ℕ;  hi : i < n
    --> ⊢ ⟪↑(f j), ↑(f i)⟫ - ∑ k ∈ range j, U k j / U k k * ⟪↑(e k), ↑(f i)⟫ = ⟪↑(f j), ↑(f i)⟫ - ∑ k ∈ range j, U k j / U k k * U k i
    exact congr_arg _ (sum_congr rfl fun k hk => by rw [ih k (mem_range.1 hk) ((mem_range.1 hk).trans hj) i hi])
  have b (j) : j ≤ n → ∀ p < j, ∀ q < j, ⟪(e p).1, (e q).1⟫ = dl p q * U q q := by
    induction j with
    --> ⊢ 0 ≤ n → ∀ p < 0, ∀ q < 0, ⟪↑(e p), ↑(e q)⟫ = dl p q * U q q
    | zero => simp
    | succ j ih =>
      --> ih : j ≤ n → ∀ p < j, ∀ q < j, ⟪↑(e p), ↑(e q)⟫ = dl p q * U q q
      --> ⊢ j + 1 ≤ n → ∀ p < j + 1, ∀ q < j + 1, ⟪↑(e p), ↑(e q)⟫ = dl p q * U q q
      intro (hj : j < n); specialize ih hj.le
      --> ih : ∀ p < j, ∀ q < j, ⟪↑(e p), ↑(e q)⟫ = dl p q * U q q;  hj : j < n
      have z (q) (hq : q < j) : ⟪(e j).1, (e q).1⟫ = 0 := by
        rw [x j hj, real_inner_comm, a q (hq.trans hj) j hj, sum_congr rfl fun k hk => by rw [ih k (mem_range.1 hk) q hq]]
        --> ⊢ U q j - ∑ k ∈ range j, U k j / U k k * (dl k q * U q q) = 0
        simp [dl, hq, (hp q (hq.trans hj)).ne']
      intro p h1 q h2
      --> p : ℕ;  h1 : p < j + 1;  q : ℕ;  h2 : q < j + 1
      rcases Nat.lt_succ_iff_lt_or_eq.1 h1 with h1 | h1 <;> rcases Nat.lt_succ_iff_lt_or_eq.1 h2 with h2 | h2
      --> h1 : p < j;  h2 : q < j
      · exact ih p h1 q h2
      --> h1 : p < j;  h2 : q = j
      · rw [h2, real_inner_comm, z p h1]; /-> ⊢ 0 = dl p j * U j j -/ simp [dl, h1.ne]
      --> h1 : p = j;  h2 : q < j
      · rw [h1, z q h2]; /-> ⊢ 0 = dl j q * U q q -/ simp [dl, h2.ne']
      --> h1 : p = j;  h2 : q = j
      · rw [h1, h2, x j hj, real_inner_comm, a j hj j hj, sum_eq_zero fun k hk => by rw [real_inner_comm, z k (mem_range.1 hk), mul_zero]]; /-> ⊢ U j j - 0 = dl j j * U j j -/ simp
  intro p h1 q h2
  --> p : ℕ;  h1 : p < n;  q : ℕ;  h2 : q < n
  --> ⊢ ⟪↑((fun j => (√(U j j))⁻¹ • e j) p), ↑((fun j => (√(U j j))⁻¹ • e j) q)⟫ = dl p q
  simp only [Submodule.coe_smul, real_inner_smul_left, real_inner_smul_right, b n le_rfl p h1 q h2]
  --> ⊢ (√(U q q))⁻¹ * ((√(U p p))⁻¹ * (dl p q * U q q)) = dl p q
  by_cases e : p = q
  --> he : ∀ j < n, e✝ j = f j - ∑ k ∈ range j, (U k j / U k k) • e✝ k
  --> x : ∀ j < n, ∀ (g : BF), ⟪↑(e✝ j), g⟫ = ⟪↑(f j), g⟫ - ∑ k ∈ range j, U k j / U k k * ⟪↑(e✝ k), g⟫
  --> a : ∀ j < n, ∀ i < n, ⟪↑(e✝ j), ↑(f i)⟫ = U j i
  --> b : ∀ j ≤ n, ∀ p < j, ∀ q < j, ⟪↑(e✝ p), ↑(e✝ q)⟫ = dl p q * U q q;  e : p = q
  · have := hp q h2; rw [e, dl_self]; field_simp; /-> this : 0 < U q q  ⊢ U q q = √(U q q) ^ 2 -/ rw [Real.sq_sqrt this.le]
  --> he : ∀ j < n, e✝ j = f j - ∑ k ∈ range j, (U k j / U k k) • e✝ k
  --> x : ∀ j < n, ∀ (g : BF), ⟪↑(e✝ j), g⟫ = ⟪↑(f j), g⟫ - ∑ k ∈ range j, U k j / U k k * ⟪↑(e✝ k), g⟫
  --> a : ∀ j < n, ∀ i < n, ⟪↑(e✝ j), ↑(f i)⟫ = U j i
  --> b : ∀ j ≤ n, ∀ p < j, ∀ q < j, ⟪↑(e✝ p), ↑(e✝ q)⟫ = dl p q * U q q;  e : ¬p = q
  · simp [dl, e]

end QM
end

noncomputable section
namespace QM
open Finset MeasureTheory Filter Topology Real
open scoped RealInnerProductSpace

/-! ## Gaussians -/
def gs (a : ℝ) (c x : Space) : ℝ := exp (-a * ‖x - c‖ ^ 2)
def vol (a : ℝ) : ℝ := π / a * √(π / a)
lemma vol_pos {a} (h : 0 < a) : 0 < vol a := by unfold vol; positivity
lemma gs_pos (a c x) : 0 < gs a c x := exp_pos _
lemma gs_le {a} (h : 0 ≤ a) (c x) : gs a c x ≤ 1 := exp_le_one_iff.2 (by nlinarith [sq_nonneg ‖x - c‖])
lemma gs_comm (a c x) : gs a c x = gs a x c := by rw [gs, gs, norm_sub_rev]
lemma nsq (x : Space) : ‖x‖ ^ 2 = x 0 ^ 2 + x 1 ^ 2 + x 2 ^ 2 := by
  simp [EuclideanSpace.norm_sq_eq, Fin.sum_univ_three]
lemma gs_smooth (a c) : ContDiff ℝ (⊤ : ℕ∞) (gs a c) :=
  (contDiff_const.mul ((contDiff_id.sub contDiff_const).norm_sq ℝ)).exp
@[fun_prop] lemma gs_cont (a c) : Continuous (gs a c) := (gs_smooth a c).continuous
lemma gs_hi {a} (h : 0 < a) (c) : HI (gs a c) (vol a) := by
  have : ∫ x, gs a c x = vol a := by
    unfold gs
    rw [integral_sub_right_eq_self (fun x : Space => exp (-a * ‖x‖ ^ 2)), GaussianFourier.integral_rexp_neg_mul_sq_norm h,
      vol, sqrt_eq_rpow, ← rpow_one_add' (by positivity) (by norm_num)]; norm_num
  exact ⟨.of_integral_ne_zero (this ▸ (vol_pos h).ne'), this⟩
lemma gs_bi {a} (h : 0 < a) (c) : BI (gs a c) :=
  ⟨gs_cont a c, (gs_hi h c).1, 1, fun x => by rw [abs_of_pos (gs_pos ..)]; exact gs_le h.le ..⟩
lemma mul_exp_le {a : ℝ} (h : 0 < a) (t : ℝ) : t * exp (-a * t) ≤ 1 / a := by
  rw [neg_mul, exp_neg, ← div_eq_mul_inv, div_le_div_iff₀ (exp_pos _) h]; linarith [add_one_le_exp (a * t)]
lemma lin_bi {a} (h : 0 < a) (c : Space) (k : Fin 3) {f} (hf : BI f) : BI fun x => (x k - c k) * gs a c x * f x := by
  refine hf.mulb (by fun_prop) ⟨1 + 1 / a, fun x => ?_⟩
  --> x : Space  ⊢ |(x.ofLp k - c.ofLp k) * gs a c x| ≤ 1 + 1 / a
  have h1 : |x k - c k| ≤ ‖x - c‖ := PiLp.norm_apply_le (x - c) k
  have h2 : ‖x - c‖ ^ 2 * gs a c x ≤ 1 / a := mul_exp_le h _
  have h3 : |x k - c k| ≤ 1 + ‖x - c‖ ^ 2 := by nlinarith [sq_nonneg (‖x - c‖ - 1), norm_nonneg (x - c)]
  rw [abs_mul, abs_of_pos (gs_pos ..)]; /-> ⊢ |x.ofLp k - c.ofLp k| * gs a c x ≤ 1 + 1 / a -/ nlinarith [gs_le h.le c x, gs_pos a c x]
lemma gs_three (a c x) : gs a c x = gs (a / 3) c x * gs (a / 3) c x * gs (a / 3) c x := by
  simp only [gs, ← exp_add]; congr 1; /-> ⊢ -a * ‖x - c‖ ^ 2 = -(a / 3) * ‖x - c‖ ^ 2 + -(a / 3) * ‖x - c‖ ^ 2 + -(a / 3) * ‖x - c‖ ^ 2 -/ ring
lemma gs_dd (a c k x) : fderiv ℝ (gs a c) x (ee k) = -2 * a * (x k - c k) * gs a c x := …  -- left out, as it's much like another proof
lemma BI.congr {f g} (h : BI f) (e : ∀ x, g x = f x) : BI g := by rwa [funext e]
def GG (a : ℝ) (c : Space) : NF := if h : 0 < a then ⟨BF.mk _ (gs_bi h c), gs_smooth a c, fun k =>
  BI.congr (BIs.smul_mem (-2 * a) (lin_bi (half_pos h) c k (gs_bi (half_pos h) c))) fun x => by
    --> ⊢ dd k (↑(BF.mk (gs a c) ⋯)) x = ((-2 * a) • fun x => (x.ofLp k - c.ofLp k) * gs (a / 2) c x * gs (a / 2) c x) x
    have : gs a c x = gs (a / 2) c x * gs (a / 2) c x := by simp only [gs, ← exp_add]; congr 1; /-> ⊢ -a * ‖x - c‖ ^ 2 = -(a / 2) * ‖x - c‖ ^ 2 + -(a / 2) * ‖x - c‖ ^ 2 -/ ring
    simp [dd, gs_dd, this]; ring⟩ else 0
lemma GG_fn {a} (h : 0 < a) (c) : (GG a c).1.fn = gs a c := by rw [GG, dif_pos h]; /-> ⊢ ↑↑⟨BF.mk (gs a c) ⋯, ⋯⟩ = gs a c -/ rfl
lemma GG_dd {a} (h : 0 < a) (c k x) : DD k (GG a c) x = -2 * a * (x k - c k) * gs a c x := by
  rw [DD_apply, GG_fn h, gs_dd]
lemma GG_d2 {a} (h : 0 < a) (c : Space) (k) : ∃ g : BF, (∀ x, g x = (2 * a - 4 * a ^ 2 * (x k - c k) ^ 2) * gs a c x) ∧
    ∀ f : NF, ⟪DD k (GG a c), DD k f⟫ = ⟪g, f.1⟫ := by
  have e : (DD k (GG a c)).fn = fun x => -2 * a * (x k - c k) * gs a c x := funext (GG_dd h c k)
  have d (l x) : dd l (DD k (GG a c)) x = (-2 * a * ee l k + 4 * a ^ 2 * (x k - c k) * (x l - c l)) * gs a c x := by
    have : HasFDerivAt (fun x : Space => -2 * a * (x k - c k) * gs a c x) _ x :=
      (((EuclideanSpace.proj (𝕜 := ℝ) k).hasFDerivAt.sub_const (c k)).const_mul (-2 * a)).mul
        ((gs_smooth a c).differentiable (by simp) x).hasFDerivAt
    --> this : HasFDerivAt (fun x => -2 * a * (x.ofLp k - c.ofLp k) * gs a c x) ((-2 * a * ((EuclideanSpace.proj k) x - c.ofLp k)) • fderiv ℝ (gs a c) x + gs a c x • (-2 * a) • EuclideanSpace.proj k) x
    rw [dd, e, this.fderiv]; simp [gs_dd]; /-> ⊢ 2 * a * (x.ofLp k - c.ofLp k) * (2 * a * (x.ofLp l - c.ofLp l) * gs a c x) + -(gs a c x * (2 * a * (ee l).ofLp k)) = (-(2 * a * (ee l).ofLp k) + …) * gs a c x -/ ring
  have h3 : 0 < a / 3 := by positivity
  have m : DD k (GG a c) ∈ NF := ⟨by rw [e]; exact ContDiff.mul (by fun_prop) (gs_smooth a c), fun l =>
    BI.congr (BIs.add_mem (BIs.smul_mem (-2 * a * ee l k) (gs_bi h c))
      (BIs.smul_mem (4 * a ^ 2) (lin_bi h3 c k (lin_bi h3 c l (gs_bi h3 c))))) fun x => by
      --> l : Fin 3;  x : Space
      --> ⊢ dd l (↑((DD k) (GG a c))) x = ((-2 * a * (ee l).ofLp k) • gs a c + (4 * a ^ 2) • fun x => (x.ofLp k - c.ofLp k) * gs (a / 3) c x * ((x.ofLp l - c.ofLp l) * gs (a / 3) c x * gs (a / 3) c x)) x
      simp only [d, Pi.add_apply, Pi.smul_apply, smul_eq_mul, gs_three a]; /-> ⊢ (-2 * a * (ee l).ofLp k + 4 * a ^ 2 * (x.ofLp k - c.ofLp k) * (x.ofLp l - c.ofLp l)) * (gs (a / 3) c x * gs (a / 3) c x * gs (a / 3) c x) = -2 * a * (ee l).ofLp k * (gs (a / 3) c x * gs (a / 3) c x * gs (a / 3) c x) + 4 * a ^ 2 * (… * …) -/ ring⟩
  refine ⟨-DD k ⟨_, m⟩, fun x => ?_, fun f => by rw [inner_neg_left, ← DD_anti]⟩
  --> x : Space
  --> ⊢ ↑(-(DD k) ⟨(DD k) (GG a c), m⟩) x = (2 * a - 4 * a ^ 2 * (x.ofLp k - c.ofLp k) ^ 2) * gs a c x
  show -dd k (DD k (GG a c)) x = _
  --> ⊢ -dd k (↑((DD k) (GG a c))) x = (2 * a - 4 * a ^ 2 * (x.ofLp k - c.ofLp k) ^ 2) * gs a c x
  rw [d]; simp [ee]; /-> ⊢ -((-(2 * a) + 4 * a ^ 2 * (x.ofLp k - c.ofLp k) * (x.ofLp k - c.ofLp k)) * gs a c x) = … -/ ring

def mid (a : ℝ) (A : Space) (b : ℝ) (B : Space) : Space := (a + b)⁻¹ • (a • A + b • B)
lemma gs_mul {a b} (h : 0 < a + b) (A B x) :
    gs a A x * gs b B x = gs (a * b / (a + b)) B A * gs (a + b) (mid a A b B) x := …  -- left out, as it's much like another proof
def ovl (a : ℝ) (A : Space) (b : ℝ) (B : Space) : ℝ := gs (a * b / (a + b)) B A * vol (a + b)
lemma gs_ovl {a b} (h : 0 < a + b) (A B) : HI (fun x => gs a A x * gs b B x) (ovl a A b B) :=
  ((gs_hi h _).mul _).congr (gs_mul h A B) rfl
/-- The Gaussian of total charge one and exponent `1 / s`. -/
def NG (s : ℝ) (c : Space) : NF := (vol (1 / s))⁻¹ • GG (1 / s) c
def ng (s d : ℝ) : ℝ := exp (-d / s) / (π * √π * (s * √s))
lemma vol_inv {s : ℝ} : vol (1 / s) = π * √π * (s * √s) := by
  rw [vol, div_div_eq_mul_div, div_one, sqrt_mul pi_pos.le]; /-> ⊢ π * s * (√π * √s) = π * √π * (s * √s) -/ ring
lemma NG_apply {s} (h : 0 < s) (c x) : (NG s c).1 x = ng s (‖x - c‖ ^ 2) := by
  rw [NG, Submodule.coe_smul, BF.smul_apply, GG_fn (one_div_pos.2 h), vol_inv, ng, gs, inv_mul_eq_div]; congr 2; /-> ⊢ -(1 / s) * ‖x - c‖ ^ 2 = -‖x - c‖ ^ 2 / s -/ ring
section
variable {a b : ℝ} (ha : 0 < a) (hb : 0 < b) (A B : Space)
include ha hb
lemma GG_mu : mu (GG a A) (GG b B) = ovl a A b B • (NG (1 / (a + b)) (mid a A b B)).1 := by
  have h := add_pos ha hb
  --> h : 0 < a + b
  have := (vol_pos h).ne'
  --> this : vol (a + b) ≠ 0
  ext x; simp only [NG, one_div_one_div, mu_apply, Submodule.coe_smul, BF.smul_apply, GG_fn ha, GG_fn hb, GG_fn h, gs_mul h, ovl]
  --> x : Space
  --> ⊢ gs (a * b / (a + b)) B A * gs (a + b) (mid a A b B) x = gs (a * b / (a + b)) B A * vol (a + b) * ((vol (a + b))⁻¹ * gs (a + b) (mid a A b B) x)
  field_simp
lemma GG_ip : ⟪(GG a A).1, (GG b B).1⟫ = ovl a A b B := by
  rw [inner_int, GG_fn ha, GG_fn hb, (gs_ovl (add_pos ha hb) A B).2]
lemma GG_der (k) : ⟪(GG a A).1, DD k (GG b B)⟫ = -2 * (a * b / (a + b)) * (A k - B k) * ovl a A b B := by
  have : a • mu (GG a A) (DD k (GG b B)) - b • mu (DD k (GG a A)) (GG b B) = (-2 * a * b * (A k - B k)) • mu (GG a A) (GG b B) := by
    ext x; simp [GG_dd ha, GG_dd hb, GG_fn ha, GG_fn hb]; /-> x : Space  ⊢ -(a * (gs a A x * (2 * b * (x.ofLp k - B.ofLp k) * gs b B x))) + b * (2 * a * (x.ofLp k - A.ofLp k) * gs a A x * gs b B x) = -(2 * a * b * (A.ofLp k - B.ofLp k) * (gs a A x * gs b B x)) -/ ring
  have := congr_arg tot this
  --> this : tot (… - …) = tot (… • (mu ↑(GG a A)) ↑(GG b B))
  simp only [map_sub, map_smul, ← inner_tot, smul_eq_mul, GG_ip ha hb] at this
  --> this : a * ⟪↑(GG a A), (DD k) (GG b B)⟫ - b * ⟪(DD k) (GG a A), ↑(GG b B)⟫ = -2 * a * b * (A.ofLp k - B.ofLp k) * ovl a A b B
  field_simp; /-> ⊢ ⟪↑(GG a A), (DD k) (GG b B)⟫ * (a + b) = -(2 * a * b * (A.ofLp k - B.ofLp k) * ovl a A b B) -/ linear_combination this + b * DD_anti k (GG a A) (GG b B)
lemma GG_kin1 (k) : ⟪DD k (GG a A), DD k (GG b B)⟫ =
    (2 * (a * b / (a + b)) - 4 * (a * b / (a + b)) ^ 2 * (A k - B k) ^ 2) * ovl a A b B := by
  obtain ⟨f, f1, f2⟩ := GG_d2 ha A k; obtain ⟨g, g1, g2⟩ := GG_d2 hb B k
  --> f : BF;  f1 : ∀ (x : Space), ↑f x = (2 * a - 4 * a ^ 2 * (x.ofLp k - A.ofLp k) ^ 2) * gs a A x
  --> f2 : ∀ (f_1 : ↥NF), ⟪(DD k) (GG a A), (DD k) f_1⟫ = ⟪f, ↑f_1⟫;  g : BF
  --> g1 : ∀ (x : Space), ↑g x = (2 * b - 4 * b ^ 2 * (x.ofLp k - B.ofLp k) ^ 2) * gs b B x
  --> g2 : ∀ (f : ↥NF), ⟪(DD k) (GG b B), (DD k) f⟫ = ⟪g, ↑f⟫
  have : b ^ 2 • mu f (GG b B) + a ^ 2 • mu g (GG a A) + (2 * a * b) • mu (DD k (GG a A)) (DD k (GG b B)) =
      (2 * a * b * (a + b) - 4 * a ^ 2 * b ^ 2 * (A k - B k) ^ 2) • mu (GG a A) (GG b B) := by
    ext x; simp [GG_dd ha, GG_dd hb, GG_fn ha, GG_fn hb, f1, g1]; /-> x : Space  ⊢ b ^ 2 * ((2 * a - 4 * a ^ 2 * (x.ofLp k - A.ofLp k) ^ 2) * gs a A x * gs b B x) + a ^ 2 * ((2 * b - 4 * b ^ 2 * (x.ofLp k - B.ofLp k) ^ 2) * gs b B x * gs a A x) + 2 * a * b * (2 * a * (x.ofLp k - A.ofLp k) * gs a A x * (2 * b * (x.ofLp k - B.ofLp k) * gs b B x)) = … * (gs a A x * gs b B x) -/ ring
  have := congr_arg tot this
  --> this : tot (… + …) = tot (… • (mu ↑(GG a A)) ↑(GG b B))
  simp only [map_add, map_smul, ← inner_tot, smul_eq_mul, GG_ip ha hb, ← f2, ← g2] at this
  --> this : b ^ 2 * ⟪(DD k) (GG a A), (DD k) (GG b B)⟫ + a ^ 2 * ⟪(DD k) (GG b B), (DD k) (GG a A)⟫ + 2 * a * b * ⟪(DD k) (GG a A), (DD k) (GG b B)⟫ = … * ovl a A b B
  rw [real_inner_comm (DD k (GG a A)) (DD k (GG b B))] at this
  --> this : … + a ^ 2 * ⟪(DD k) (GG a A), (DD k) (GG b B)⟫ + … = …
  field_simp; /-> ⊢ ⟪(DD k) (GG a A), (DD k) (GG b B)⟫ * (a + b) ^ 2 = a * b * (2 * (a + b) - a * b * 4 * (A.ofLp k - B.ofLp k) ^ 2) * ovl a A b B -/ linear_combination this
lemma GG_kin : ∑ k, ⟪DD k (GG a A), DD k (GG b B)⟫ =
    (a * b / (a + b)) * (6 - 4 * (a * b / (a + b)) * ‖A - B‖ ^ 2) * ovl a A b B := by
  simp only [GG_kin1 ha hb, Fin.sum_univ_three, nsq, PiLp.sub_apply]; ring
lemma red_exp : 1 / a * (1 / b) / (1 / a + 1 / b) = 1 / (a + b) := by field_simp; ring
lemma ovl_ng : ovl (1 / a) A (1 / b) B = vol (1 / a) * vol (1 / b) * ng (a + b) (‖A - B‖ ^ 2) := by
  rw [ovl, red_exp ha hb, show 1 / a + 1 / b = 1 / (a * b / (a + b)) by field_simp; ring, gs, ng,
    show -(1 / (a + b)) * ‖A - B‖ ^ 2 = -‖A - B‖ ^ 2 / (a + b) by ring]
  --> ⊢ rexp (-‖A - B‖ ^ 2 / (a + b)) * vol (1 / (a * b / (a + b))) = vol (1 / a) * vol (1 / b) * (rexp (-‖A - B‖ ^ 2 / (a + b)) / (π * √π * ((a + b) * √(a + b))))
  simp only [vol_inv]; rw [sqrt_div (by positivity), sqrt_mul ha.le]; /-> ⊢ rexp (-‖A - B‖ ^ 2 / (a + b)) * (π * √π * (a * b / (a + b) * (√a * √b / √(a + b)))) = π * √π * (a * √a) * (π * √π * (b * √b)) * … -/ field_simp
lemma NG_ip : ⟪(NG a A).1, (NG b B).1⟫ = ng (a + b) (‖A - B‖ ^ 2) := by
  have a' := one_div_pos.2 ha; have b' := one_div_pos.2 hb; have := vol_pos a'; have := vol_pos b'
  --> a' : 0 < 1 / a;  b' : 0 < 1 / b;  this✝ : 0 < vol (1 / a);  this : 0 < vol (1 / b)
  simp only [NG, Submodule.coe_smul, real_inner_smul_left, real_inner_smul_right, GG_ip a' b', ovl_ng ha hb]; /-> ⊢ (vol (1 / b))⁻¹ * ((vol (1 / a))⁻¹ * (vol (1 / a) * vol (1 / b) * ng (a + b) (‖A - B‖ ^ 2))) = ng (a + b) (‖A - B‖ ^ 2) -/ field_simp
lemma NG_der (k) : ⟪(NG a A).1, DD k (NG b B)⟫ = -2 * (A k - B k) * (ng (a + b) (‖A - B‖ ^ 2) / (a + b)) := by
  have a' := one_div_pos.2 ha; have b' := one_div_pos.2 hb; have := vol_pos a'; have := vol_pos b'
  --> a' : 0 < 1 / a;  b' : 0 < 1 / b;  this✝ : 0 < vol (1 / a);  this : 0 < vol (1 / b)
  simp only [NG, Submodule.coe_smul, map_smul, real_inner_smul_left, real_inner_smul_right, GG_der a' b', ovl_ng ha hb,
    red_exp ha hb]; /-> ⊢ (vol (1 / b))⁻¹ * ((vol (1 / a))⁻¹ * (-2 * (1 / (a + b)) * (A.ofLp k - B.ofLp k) * (vol (1 / a) * vol (1 / b) * ng (a + b) (‖A - B‖ ^ 2)))) = … -/ field_simp
lemma NG_kin : ∑ k, ⟪DD k (NG a A), DD k (NG b A)⟫ = 6 * ng (a + b) 0 / (a + b) := by
  have a' := one_div_pos.2 ha; have b' := one_div_pos.2 hb; have := vol_pos a'; have := vol_pos b'
  --> a' : 0 < 1 / a;  b' : 0 < 1 / b;  this✝ : 0 < vol (1 / a);  this : 0 < vol (1 / b)
  simp only [NG, map_smul, real_inner_smul_left, real_inner_smul_right, ← mul_sum, GG_kin a' b', ovl_ng ha hb,
    red_exp ha hb, sub_self, norm_zero, zero_pow two_ne_zero, mul_zero, sub_zero]; /-> ⊢ (vol (1 / b))⁻¹ * ((vol (1 / a))⁻¹ * (1 / (a + b) * 6 * (vol (1 / a) * vol (1 / b) * ng (a + b) 0))) = 6 * ng (a + b) 0 / (a + b) -/ field_simp
lemma NG_conv {K : ℝ → ℝ} (hK : Measurable K) {v} (h : HI (fun z : Space => K ‖z‖ * ng (a + b) (‖z - (A - B)‖ ^ 2)) v) :
    HI (fun z : Space × Space => K ‖z.1 - z.2‖ * ((NG a A).1 z.1 * (NG b B).1 z.2)) v := by
  let F (z : Space × Space) := K ‖z.1‖ * ((NG a A).1 (z.1 + z.2) * (NG b B).1 z.2)
  have k (z : Space) : HI (fun y => (NG a A).1 (z + y) * (NG b B).1 y) (ng (a + b) (‖z - (A - B)‖ ^ 2)) :=
    (mu (NG a (A - z)) (NG b B)).hi.congr (fun y => by simp only [mu_apply, NG_apply ha]; congr 4; /-> z y : Space  ⊢ z + y - A = y - (A - z) -/ abel)
      (by rw [← inner_tot, NG_ip ha hb, norm_sub_rev]; congr 3; /-> z : Space  ⊢ A - B - z = A - z - B -/ abel)
  have p {s} (h : 0 < s) (d) : 0 ≤ ng s d := by unfold ng; /-> ⊢ 0 ≤ rexp (-d / s) / (π * √π * (s * √s)) -/ positivity
  have hi : Integrable F (volume.prod volume) := by
    have := (NG a A).1.cont.measurable; have := (NG b B).1.cont.measurable
    --> this✝ : Measurable ↑↑(NG a A);  this : Measurable ↑↑(NG b B)
    refine (integrable_prod_iff (by fun_prop : Measurable F).aestronglyMeasurable).2
      ⟨.of_forall fun z => ((k z).mul (K ‖z‖)).1, h.1.norm.congr (.of_forall fun z => ?_)⟩
    --> z : Space
    --> ⊢ (fun a_1 => ‖K ‖a_1‖ * ng (a + b) (‖a_1 - (A - B)‖ ^ 2)‖) z = (fun x => ∫ (y : Space), ‖F (x, y)‖ ∂volume) z
    refine (((k z).mul |K ‖z‖|).congr (fun y => ?_) ?_).2.symm
    --> y : Space  ⊢ ‖F (z, y)‖ = |K ‖z‖| * (↑↑(NG a A) (z + y) * ↑↑(NG b B) y)
    · simp [F, NG_apply ha, NG_apply hb, abs_of_nonneg (p ha _), abs_of_nonneg (p hb _)]
    --> ⊢ (fun a_1 => ‖K ‖a_1‖ * ng (a + b) (‖a_1 - (A - B)‖ ^ 2)‖) z = |K ‖z‖| * ng (a + b) (‖z - (A - B)‖ ^ 2)
    · simp [abs_of_nonneg (p (add_pos ha hb) _)]
  have : HI F v := ⟨hi, by rw [Measure.volume_eq_prod, integral_prod _ hi, ← h.2]; /-> ⊢ ∫ (x : Space) (y : Space), F (x, y) = ∫ (x : Space), (fun z => K ‖z‖ * ng (a + b) (‖z - (A - B)‖ ^ 2)) x -/ simp only [F, ((k _).mul _).2]⟩
  exact (this.comp ⟨⟨fun z : Space × Space => (z.1 - z.2, z.2), fun z => (z.1 + z.2, z.2), fun _ => by simp, fun _ => by simp⟩,
    (measurable_fst.sub measurable_snd).prodMk measurable_snd, (measurable_fst.add measurable_snd).prodMk measurable_snd⟩
    (measurePreserving_sub_prod volume volume)).congr (fun z => by simp [F]) rfl
end

/-! ## The Boys function and the Coulomb potential of a Gaussian -/
def Eu (n : ℕ) (d x : ℝ) : ℝ := ∫ u in (0 : ℝ)..x, u ^ (2 * n) * exp (-d * u ^ 2)
lemma Eu_der (n d x) : HasDerivAt (Eu n d) (x ^ (2 * n) * exp (-d * x ^ 2)) x :=
  ((by fun_prop : Continuous fun u : ℝ => u ^ (2 * n) * exp (-d * u ^ 2)).integral_hasStrictDerivAt 0 x).hasDerivAt
@[simp] lemma Eu_zero (n d) : Eu n d 0 = 0 := by simp [Eu]
lemma Eu_boys (n d x) : Eu n d x = x ^ (2 * n + 1) * Numerics.boys n (d * x ^ 2) := by
  have := intervalIntegral.mul_integral_comp_mul_left (f := fun u : ℝ => u ^ (2 * n) * exp (-d * u ^ 2)) (a := 0) (b := 1) (c := x)
  --> this : x * ∫ (x_1 : ℝ) in 0..1, (x * x_1) ^ (2 * n) * rexp (-d * (x * x_1) ^ 2) = ∫ (x : ℝ) in x * 0..x * 1, x ^ (2 * n) * rexp (-d * x ^ 2)
  rw [mul_zero, mul_one] at this
  --> this : … = ∫ (x : ℝ) in 0..x, x ^ (2 * n) * rexp (-d * x ^ 2)
  rw [Eu, ← this, Numerics.boys, ← intervalIntegral.integral_const_mul, ← intervalIntegral.integral_const_mul]
  --> ⊢ ∫ (x_1 : ℝ) in 0..1, x * ((x * x_1) ^ (2 * n) * rexp (-d * (x * x_1) ^ 2)) = ∫ (x_1 : ℝ) in 0..1, x ^ (2 * n + 1) * (x_1 ^ (2 * n) * rexp (-(d * x ^ 2) * x_1 ^ 2))
  congr 1; funext u; /-> u : ℝ  ⊢ x * ((x * u) ^ (2 * n) * rexp (-d * (x * u) ^ 2)) = x ^ (2 * n + 1) * (u ^ (2 * n) * rexp (-(d * x ^ 2) * u ^ 2)) -/ ring_nf
def bo (n : ℕ) (d s : ℝ) : ℝ := Eu n d (√s)⁻¹
lemma bo_der (n d) {s} (h : 0 < s) : HasDerivAt (bo n d) (-(π * √π / 2 * (ng s d / s ^ n))) s := by
  have r := sqrt_pos.2 h
  --> r : 0 < √s
  refine ((Eu_der n d _).comp s ((hasDerivAt_sqrt h.ne').inv r.ne')).congr_deriv ?_
  --> ⊢ (fun x => √x)⁻¹ s ^ (2 * n) * rexp (-d * (fun x => √x)⁻¹ s ^ 2) * (-(1 / (2 * √s)) / √s ^ 2) = -(π * √π / 2 * (ng s d / s ^ n))
  simp only [Pi.inv_apply, pow_mul, inv_pow, sq_sqrt h.le, ng, div_eq_mul_inv]; /-> ⊢ (s ^ n)⁻¹ * rexp (-d * s⁻¹) * (-(1 * (2 * √s)⁻¹) * s⁻¹) = -(π * √π * 2⁻¹ * (rexp (-d * s⁻¹) * (π * √π * (s * √s))⁻¹ * (s ^ n)⁻¹)) -/ field_simp
lemma bo_int (n d) {s} (h : 0 < s) : ∫ t in Set.Ioi 0, ng (s + t) d / (s + t) ^ n = 2 / (π * √π) * bo n d s := by
  have l : Tendsto (fun t => bo n d (s + t)) atTop (𝓝 (Eu n d 0)) := (Eu_der n d 0).continuousAt.tendsto.comp
    (tendsto_inv_atTop_zero.comp (tendsto_sqrt_atTop.comp (tendsto_atTop_add_const_left _ s tendsto_id)))
  rw [integral_Ioi_of_hasDerivAt_of_nonneg' (fun t (ht : 0 ≤ t) => ?_) (fun t (ht : 0 < t) => by unfold ng; /-> t : ℝ;  ht : 0 < t  ⊢ 0 ≤ rexp (-d / (s + t)) / (π * √π * ((s + t) * √(s + t))) / (s + t) ^ n -/ positivity)
    (l.const_mul (-(2 / (π * √π))))]
  --> ⊢ -(2 / (π * √π)) * Eu n d 0 - -(2 / (π * √π)) * bo n d (s + 0) = 2 / (π * √π) * bo n d s
  · simp
  --> t : ℝ;  ht : 0 ≤ t
  --> ⊢ HasDerivAt (fun x => -(2 / (π * √π)) * bo n d (s + x)) (ng (s + t) d / (s + t) ^ n) t
  · refine (((bo_der n d (by positivity : 0 < s + t)).comp_const_add s t).const_mul _).congr_deriv ?_
    --> ⊢ -(2 / (π * √π)) * -(π * √π / 2 * (ng (s + t) d / (s + t) ^ n)) = ng (s + t) d / (s + t) ^ n
    field_simp

def gw (a : ℝ) (c : Space) (f : BF) : ℝ := ∫ x, gs a c x * f x
lemma gw_hi {a} (h : 0 ≤ a) (c) (f : BF) : HI (fun x => gs a c x * f x) (gw a c f) :=
  ⟨(f.bi.mulb (gs_cont a c) ⟨1, fun x => by rw [abs_of_pos (gs_pos ..)]; exact gs_le h ..⟩).int, rfl⟩
lemma gw_eq {a} (h : 0 < a) (c) (f : BF) : gw a c f = ⟪(GG a c).1, f⟫ := by rw [inner_int, GG_fn h, gw]
lemma gs_t {c x : Space} (h : x ≠ c) : IntegrableOn (fun t : ℝ => gs (t ^ 2) c x) (Set.Ioi 0) ∧
    ∫ t in Set.Ioi (0 : ℝ), gs (t ^ 2) c x = √π / 2 / ‖x - c‖ := by
  have r : 0 < ‖x - c‖ := norm_pos_iff.2 (sub_ne_zero.2 h)
  have e (t : ℝ) : gs (t ^ 2) c x = exp (-‖x - c‖ ^ 2 * t ^ 2) := by rw [gs]; /-> ⊢ rexp (-t ^ 2 * ‖x - c‖ ^ 2) = rexp (-‖x - c‖ ^ 2 * t ^ 2) -/ ring_nf
  simp only [e]
  --> ⊢ IntegrableOn (fun t => rexp (-‖x - c‖ ^ 2 * t ^ 2)) (Set.Ioi 0) volume ∧ ∫ (t : ℝ) in Set.Ioi 0, rexp (-‖x - c‖ ^ 2 * t ^ 2) = √π / 2 / ‖x - c‖
  exact ⟨(integrable_exp_neg_mul_sq (by positivity)).integrableOn, by
    --> ⊢ ∫ (t : ℝ) in Set.Ioi 0, rexp (-‖x - c‖ ^ 2 * t ^ 2) = √π / 2 / ‖x - c‖
    rw [integral_gaussian_Ioi, sqrt_div pi_pos.le, sqrt_sq r.le]; /-> ⊢ √π / ‖x - c‖ / 2 = √π / 2 / ‖x - c‖ -/ ring⟩
lemma gs_prod_int (c) (f : BF) : Integrable (Function.uncurry fun (x : Space) (t : ℝ) => gs (t ^ 2) c x * f x)
    (volume.prod (volume.restrict (Set.Ioi 0))) := by
  refine (integrable_prod_iff (Continuous.aestronglyMeasurable (by unfold gs; fun_prop))).2
    ⟨(volume.ae_ne c).mono fun x h => (gs_t h).1.mul_const (f x), ((pot_int f c).abs.const_mul (√π / 2)).congr
      ((volume.ae_ne c).mono fun x h => ?_)⟩
  --> x : Space;  h : x ≠ c
  --> ⊢ (fun x => √π / 2 * |↑f x / ‖x - c‖|) x = (fun x => ∫ (y : ℝ) in Set.Ioi 0, ‖Function.uncurry (fun x t => gs (t ^ 2) c x * ↑f x) (x, y)‖) x
  simp only [Function.uncurry, norm_eq_abs, abs_mul, abs_of_pos (gs_pos ..), integral_mul_const, (gs_t h).2, abs_div, abs_norm]; /-> ⊢ √π / 2 * (|↑f x| / ‖x - c‖) = √π / 2 / ‖x - c‖ * |↑f x| -/ ring
def tl (t0 : ℝ) (c : Space) (f : BF) : ℝ := ∫ t in Set.Ioi t0, gw (t ^ 2) c f
lemma tl_int {t0 : ℝ} (h : 0 ≤ t0) (c f) : IntegrableOn (fun t : ℝ => gw (t ^ 2) c f) (Set.Ioi t0) :=
  IntegrableOn.mono_set (gs_prod_int c f).integral_prod_right (Set.Ioi_subset_Ioi h)
lemma pot_tl (c f) : pot c f = 2 / √π * tl 0 c f := by
  simp only [tl, gw]
  --> ⊢ (pot c) f = 2 / √π * ∫ (t : ℝ) in Set.Ioi 0, ∫ (x : Space), gs (t ^ 2) c x * ↑f x
  rw [← integral_integral_swap (gs_prod_int c f), ← integral_const_mul]
  --> ⊢ (pot c) f = ∫ (a : Space), 2 / √π * ∫ (y : ℝ) in Set.Ioi 0, gs (y ^ 2) c a * ↑f a
  refine integral_congr_ae ((volume.ae_ne c).mono fun x h => ?_)
  --> x : Space;  h : x ≠ c
  --> ⊢ (fun x => ↑f x / ‖x - c‖) x = (fun a => 2 / √π * ∫ (y : ℝ) in Set.Ioi 0, gs (y ^ 2) c a * ↑f a) x
  simp only [integral_mul_const, (gs_t h).2]; /-> ⊢ ↑f x / ‖x - c‖ = 2 / √π * (√π / 2 / ‖x - c‖ * ↑f x) -/ field_simp
lemma pot_le {t0 : ℝ} (h : 0 ≤ t0) (c) {f : BF} (hf : ∀ x, 0 ≤ f x) {W : Space → ℝ} {v} (hv : HI (fun x => W x * f x) v)
    (hW : ∀ x, x ≠ c → min (2 / √π * t0) (1 / ‖x - c‖) ≤ W x) : pot c f ≤ v + 2 / √π * tl t0 c f := by
  have hi : Integrable (Function.uncurry fun (x : Space) (t : ℝ) => gs (t ^ 2) c x * f x) (volume.prod (volume.restrict (Set.Ioc 0 t0))) :=
    (gs_prod_int c f).mono_measure (Measure.prod_mono le_rfl (Measure.restrict_mono Set.Ioc_subset_Ioi_self le_rfl))
  rw [pot_tl, tl, ← Set.Ioc_union_Ioi_eq_Ioi h, setIntegral_union Set.Ioc_disjoint_Ioi_same measurableSet_Ioi
    ((tl_int le_rfl c f).mono_set Set.Ioc_subset_Ioi_self) (tl_int h c f), mul_add, ← tl, add_le_add_iff_right]
  --> ⊢ 2 / √π * ∫ (x : ℝ) in Set.Ioc 0 t0, gw (x ^ 2) c f ≤ v
  simp only [gw]; rw [← integral_integral_swap hi]
  --> ⊢ 2 / √π * ∫ (x : Space), ∫ (y : ℝ) in Set.Ioc 0 t0, gs (y ^ 2) c x * ↑f x ≤ v
  refine (HI.mul ⟨hi.integral_prod_left, rfl⟩ _).le hv ((volume.ae_ne c).mono fun x hx => ?_)
  --> x : Space;  hx : x ≠ c
  --> ⊢ 2 / √π * ∫ (y : ℝ) in Set.Ioc 0 t0, Function.uncurry (fun x t => gs (t ^ 2) c x * ↑f x) (x, y) ≤ W x * ↑f x
  simp only [Function.uncurry, integral_mul_const, ← mul_assoc]
  --> ⊢ (2 / √π * ∫ (a : ℝ) in Set.Ioc 0 t0, gs (a ^ 2) c x) * ↑f x ≤ W x * ↑f x
  refine mul_le_mul_of_nonneg_right ((le_min ?_ ?_).trans (hW x hx)) (hf x)
  --> ⊢ 2 / √π * ∫ (a : ℝ) in Set.Ioc 0 t0, gs (a ^ 2) c x ≤ 2 / √π * t0
  · gcongr
    --> ⊢ ∫ (a : ℝ) in Set.Ioc 0 t0, gs (a ^ 2) c x ≤ t0
    refine (setIntegral_mono ((gs_t hx).1.mono_set Set.Ioc_subset_Ioi_self) (integrableOn_const (by simp))
      fun t => gs_le (sq_nonneg t) c x).trans (by simp [h])
  --> ⊢ 2 / √π * ∫ (a : ℝ) in Set.Ioc 0 t0, gs (a ^ 2) c x ≤ 1 / ‖x - c‖
  · rw [show 1 / ‖x - c‖ = 2 / √π * (√π / 2 / ‖x - c‖) by field_simp, ← (gs_t hx).2]
    --> ⊢ 2 / √π * ∫ (a : ℝ) in Set.Ioc 0 t0, gs (a ^ 2) c x ≤ 2 / √π * ∫ (t : ℝ) in Set.Ioi 0, gs (t ^ 2) c x
    exact mul_le_mul_of_nonneg_left (setIntegral_mono_set (gs_t hx).1 (.of_forall fun _ => (gs_pos ..).le)
      (.of_forall Set.Ioc_subset_Ioi_self)) (by positivity)
lemma tl_NG {t0 s : ℝ} (h : 0 ≤ t0) (hs : 0 < s) (c P) :
    tl t0 c (NG s P) = bo 0 (‖c - P‖ ^ 2) s - Eu 0 (‖c - P‖ ^ 2) (t0 / √(1 + t0 ^ 2 * s)) := by
  have l : Tendsto (fun t : ℝ => t / √(1 + t ^ 2 * s)) atTop (𝓝 (√s)⁻¹) := by
    have := (((tendsto_inv_atTop_zero (𝕜 := ℝ)).pow 2).add_const s).sqrt.inv₀ (by positivity)
    --> this : Tendsto (fun x => (√(x⁻¹ ^ 2 + s))⁻¹) atTop (𝓝 (√(0 ^ 2 + s))⁻¹)
    rw [zero_pow two_ne_zero, zero_add] at this
    --> this : Tendsto (fun x => (√(x⁻¹ ^ 2 + s))⁻¹) atTop (𝓝 (√s)⁻¹)
    refine this.congr' ((eventually_gt_atTop 0).mono fun t ht => ?_)
    --> t : ℝ;  ht : 0 < t  ⊢ (√(t⁻¹ ^ 2 + s))⁻¹ = (fun t => t / √(1 + t ^ 2 * s)) t
    simp only; /-> ⊢ (√(t⁻¹ ^ 2 + s))⁻¹ = t / √(1 + t ^ 2 * s) -/ rw [show t⁻¹ ^ 2 + s = (1 + t ^ 2 * s) / t ^ 2 by field_simp, sqrt_div (by positivity), sqrt_sq ht.le, inv_div]
  refine integral_Ioi_of_hasDerivAt_of_tendsto' (f := fun t => Eu 0 (‖c - P‖ ^ 2) (t / √(1 + t ^ 2 * s))) (fun t _ => ?_)
    (tl_int h _ _) ((Eu_der ..).continuousAt.tendsto.comp l)
  --> t : ℝ;  x✝ : t ∈ Set.Ici t0
  --> ⊢ HasDerivAt (fun t => Eu 0 (‖c - P‖ ^ 2) (t / √(1 + t ^ 2 * s))) (gw (t ^ 2) c ↑(NG s P)) t
  have p : 0 < 1 + t ^ 2 * s := by positivity
  have q := sqrt_pos.2 p
  --> q : 0 < √(1 + t ^ 2 * s)
  have s' := one_div_pos.2 hs
  --> s' : 0 < 1 / s
  refine ((Eu_der ..).comp t ((hasDerivAt_id t).div ((((hasDerivAt_pow 2 t).mul_const s).const_add 1).sqrt p.ne') q.ne')).congr_deriv ?_
  --> ⊢ (id / fun y => √(1 + y ^ 2 * s)) t ^ (2 * 0) * rexp (-‖c - P‖ ^ 2 * (id / fun y => √(1 + y ^ 2 * s)) t ^ 2) * ((1 * √(1 + t ^ 2 * s) - id t * (↑2 * t ^ (2 - 1) * s / (2 * √(1 + t ^ 2 * s)))) / √(1 + t ^ 2 * s) ^ 2) = gw (t ^ 2) c ↑(NG s P)
  simp only [gw, NG, Submodule.coe_smul, BF.smul_apply, GG_fn s', mul_left_comm (gs _ _ _), integral_const_mul,
    (gs_ovl (by positivity : 0 < t ^ 2 + 1 / s) c P).2, ovl, Pi.div_apply, id]
  --> ⊢ (t / √(1 + t ^ 2 * s)) ^ (2 * 0) * rexp (-‖c - P‖ ^ 2 * (t / √(1 + t ^ 2 * s)) ^ 2) * ((1 * √(1 + t ^ 2 * s) - t * …) / √(1 + t ^ 2 * s) ^ 2) = (vol (1 / s))⁻¹ * (gs (t ^ 2 * (1 / s) / (t ^ 2 + 1 / s)) P c * vol (t ^ 2 + 1 / s))
  rw [gs, show -(t ^ 2 * (1 / s) / (t ^ 2 + 1 / s)) * ‖c - P‖ ^ 2 = -‖c - P‖ ^ 2 * (t / √(1 + t ^ 2 * s)) ^ 2 by
    rw [div_pow, sq_sqrt p.le]; field_simp; ring, show t ^ 2 + 1 / s = 1 / (s / (1 + t ^ 2 * s)) by field_simp; /-> ⊢ t ^ 2 * s + 1 = 1 + t ^ 2 * s -/ ring]
  --> ⊢ … = (vol (1 / s))⁻¹ * (rexp (-‖c - P‖ ^ 2 * (t / √(1 + t ^ 2 * s)) ^ 2) * vol (1 / (s / (1 + t ^ 2 * s))))
  simp only [vol_inv]; rw [sqrt_div hs.le]
  --> ⊢ … = (π * √π * (s * √s))⁻¹ * (… * (π * √π * (s / (1 + t ^ 2 * s) * (√s / √(1 + t ^ 2 * s)))))
  generalize exp _ = e
  --> e : ℝ  ⊢ (t / √(1 + t ^ 2 * s)) ^ (2 * 0) * e * … = (π * √π * (s * √s))⁻¹ * (e * …)
  have := sq_sqrt p.le
  --> this : √(1 + t ^ 2 * s) ^ 2 = 1 + t ^ 2 * s
  norm_num; field_simp; rw [this]; /-> ⊢ e * (1 + t ^ 2 * s) * (1 + t ^ 2 * s - t ^ 2 * s) = e * (1 + t ^ 2 * s) -/ ring
lemma pot_NG {s : ℝ} (hs : 0 < s) (c P) : pot c (NG s P) = 2 / √π * bo 0 (‖c - P‖ ^ 2) s := by
  simp [pot_tl, tl_NG le_rfl hs]
lemma mom_c {s : ℝ} (hs : 0 < s) (D : Space) : HI (fun z : Space => 1 / ‖z‖ * ng s (‖z - D‖ ^ 2)) (2 / √π * bo 0 (‖D‖ ^ 2) s) :=
  HI.congr ⟨pot_int (NG s D) 0, pot_NG hs 0 D⟩ (fun z => by rw [NG_apply hs, sub_zero]; ring) (by simp)
lemma coul_NG {a b} (ha : 0 < a) (hb : 0 < b) (A B) : coul (NG a A) (NG b B) = 2 / √π * bo 0 (‖A - B‖ ^ 2) (a + b) :=
  (NG_conv ha hb A B (K := fun r => 1 / r) (by fun_prop) (mom_c (add_pos ha hb) _)).2

/-! ## Moments of the distance -/
def Lap (f : Space → ℝ) (I : ℝ → ℝ) : Prop := ∀ s > 0, HI (fun z => f z * exp (-s⁻¹ * ‖z‖ ^ 2)) (I s)
lemma Lap.step {f I} (h : Lap f I) {J : ℝ → ℝ} (hd : ∀ s > 0, HasDerivAt I (J s / s ^ 2) s) : Lap (fun z => f z * ‖z‖ ^ 2) J := by
  intro s hs
  --> s : ℝ;  hs : s > 0  ⊢ HI (fun z => (fun z => f z * ‖z‖ ^ 2) z * rexp (-s⁻¹ * ‖z‖ ^ 2)) (J s)
  have k {a : ℝ} (ha : 0 < a) : HI (fun z => f z * exp (-a * ‖z‖ ^ 2)) (I a⁻¹) := by simpa using h _ (inv_pos.2 ha)
  obtain ⟨a, rfl⟩ := inv_surjective s
  --> a : ℝ;  hs : a⁻¹ > 0  ⊢ HI (fun z => (fun z => f z * ‖z‖ ^ 2) z * rexp (-a⁻¹⁻¹ * ‖z‖ ^ 2)) (J a⁻¹)
  have ha : 0 < a := inv_pos.1 hs
  obtain ⟨i, d⟩ := hasDerivAt_integral_of_dominated_loc_of_deriv_le (μ := volume) (x₀ := a)
    (F := fun a z => f z * exp (-a * ‖z‖ ^ 2)) (F' := fun a z => f z * exp (-a * ‖z‖ ^ 2) * -‖z‖ ^ 2)
    (Ioi_mem_nhds (half_lt_self ha)) ((lt_mem_nhds ha).mono fun b hb => (k hb).1.1) (k ha).1 ((k ha).1.1.mul (by fun_prop))
    (.of_forall fun z b (hb : _ < b) => by
      --> z : Space;  b : ℝ;  hb : a / 2 < b
      --> ⊢ ‖f z * rexp (-b * ‖z‖ ^ 2) * -‖z‖ ^ 2‖ ≤ |f z * rexp (-(a / 4) * ‖z‖ ^ 2)| * (1 / (a / 4))
      have h1 := mul_exp_le (show 0 < a / 4 by positivity) (‖z‖ ^ 2)
      --> h1 : ‖z‖ ^ 2 * rexp (-(a / 4) * ‖z‖ ^ 2) ≤ 1 / (a / 4)
      have h2 : exp (-b * ‖z‖ ^ 2) ≤ exp (-(a / 4) * ‖z‖ ^ 2) * exp (-(a / 4) * ‖z‖ ^ 2) := by
        rw [← exp_add, exp_le_exp]; /-> ⊢ -b * ‖z‖ ^ 2 ≤ -(a / 4) * ‖z‖ ^ 2 + -(a / 4) * ‖z‖ ^ 2 -/ nlinarith [sq_nonneg ‖z‖]
      simp only [norm_eq_abs, abs_mul, abs_neg, abs_exp, abs_pow, abs_norm]
      --> ⊢ |f z| * rexp (-b * ‖z‖ ^ 2) * ‖z‖ ^ 2 ≤ |f z| * rexp (-(a / 4) * ‖z‖ ^ 2) * (1 / (a / 4))
      grw [h2, ← h1]; exact le_of_eq (by ring)) ((k (show 0 < a / 4 by positivity)).1.abs.mul_const (1 / (a / 4)))
    (.of_forall fun z b _ => (((hasDerivAt_neg b).mul_const _).exp.const_mul (f z)).congr_deriv (by ring))
  --> i : Integrable (fun z => f z * rexp (-a * ‖z‖ ^ 2) * -‖z‖ ^ 2) volume
  --> d : HasDerivAt (fun n => ∫ (a : Space), f a * rexp (-n * ‖a‖ ^ 2)) (∫ (a_1 : Space), f a_1 * rexp (-a * ‖a_1‖ ^ 2) * -‖a_1‖ ^ 2) a
  have := (d.congr_of_eventuallyEq ((lt_mem_nhds ha).mono fun b hb => (k hb).2.symm)).unique
    ((hd _ hs).comp a (hasDerivAt_inv ha.ne'))
  --> this : ∫ (a_1 : Space), f a_1 * rexp (-a * ‖a_1‖ ^ 2) * -‖a_1‖ ^ 2 = J a⁻¹ / a⁻¹ ^ 2 * -(a ^ 2)⁻¹
  exact (HI.mul ⟨i, this⟩ (-1)).congr (fun z => by rw [inv_inv]; ring) (by field_simp)

def Rk (c : ℕ → ℝ) (r : ℝ) : ℝ := r * (1 + r * (c 2 + r * (c 3 + r * (c 4 + r * (c 5 + r * c 6)))))
def Rv (c : ℕ → ℝ) (s d : ℝ) : ℝ :=
  let m := 2 / √π * bo 0 d s
  let m1 := (d + s / 2) * m + exp (-d / s) * √s / √π
  let m2 := d + 3 / 2 * s
  let m3 := (d + 5 / 2 * s) * m1 - s ^ 2 / 2 * m
  let m4 := (d + 7 / 2 * s) * m2 - 3 / 2 * s ^ 2
  m1 + c 2 * m2 + c 3 * m3 + c 4 * m4 + c 5 * ((d + 9 / 2 * s) * m3 - 3 * s ^ 2 * m1) + c 6 * ((d + 11 / 2 * s) * m4 - 5 * s ^ 2 * m2)

open Polynomial in
lemma mom_R (c) {s : ℝ} (hs : 0 < s) (D : Space) : HI (fun z : Space => Rk c ‖z‖ * ng s (‖z - D‖ ^ 2)) (Rv c s (‖D‖ ^ 2)) := by
  obtain ⟨v, rfl⟩ : ∃ v : Space, D = s • v := ⟨s⁻¹ • D, by rw [smul_inv_smul₀ hs.ne']⟩
  --> ⊢ HI (fun z => Rk c ‖z‖ * ng s (‖z - s • v‖ ^ 2)) (Rv c s (‖s • v‖ ^ 2))
  obtain ⟨w, hw⟩ : ∃ w, ‖v‖ ^ 2 = w := ⟨_, rfl⟩
  have n (t : ℝ) : ‖t • v‖ ^ 2 = w * t ^ 2 := by rw [norm_smul, mul_pow, hw, norm_eq_abs, sq_abs, mul_comm]
  let E (t : ℝ) := π * √π * (t * √t * exp (w * t))
  let H (t : ℝ) := 2 * π * (√t * exp (w * t) * Eu 0 w √t)
  have e {t} (ht : 0 < t) (z : Space) : exp (2 * ⟪z, v⟫) * exp (-t⁻¹ * ‖z‖ ^ 2) = E t * ng t (‖z - t • v‖ ^ 2) := by
    rw [← exp_add, show 2 * ⟪z, v⟫ + -t⁻¹ * ‖z‖ ^ 2 = w * t + -‖z - t • v‖ ^ 2 / t by
      rw [norm_sub_sq_real, n, inner_smul_right]; field_simp; ring, exp_add]
    --> ⊢ rexp (w * t) * rexp (-‖z - t • v‖ ^ 2 / t) = E t * ng t (‖z - t • v‖ ^ 2)
    simp only [E, ng]; /-> ⊢ … = π * √π * (t * √t * rexp (w * t)) * (rexp (-‖z - t • v‖ ^ 2 / t) / (π * √π * (t * √t))) -/ field_simp
  have eH {t} (ht : 0 < t) : H t = E t * (2 / √π * bo 0 (w * t ^ 2) t) := by
    simp only [H, E, bo, Eu_boys, inv_pow, sq_sqrt ht.le]
    --> ⊢ 2 * π * (√t * rexp (w * t) * (√t ^ (2 * 0 + 1) * Numerics.boys 0 (w * t))) = π * √π * (t * √t * rexp (w * t)) * (2 / √π * ((√t ^ (2 * 0 + 1))⁻¹ * Numerics.boys 0 (w * t ^ 2 * t⁻¹)))
    rw [show w * t ^ 2 * t⁻¹ = w * t by field_simp]; norm_num; field_simp; /-> ⊢ √t ^ 2 * Numerics.boys 0 (w * t) = t * Numerics.boys 0 (w * t) -/ rw [sq_sqrt ht.le]
  have dE {t} (ht : 0 < t) : HasDerivAt E ((w + 3 / 2 / t) * E t) t := by
    refine ((((hasDerivAt_id t).mul (hasDerivAt_sqrt ht.ne')).mul ((hasDerivAt_id t).const_mul w).exp).const_mul _).congr_deriv ?_
    --> ⊢ π * √π * ((1 * √t + id t * (1 / (2 * √t))) * rexp (w * id t) + (id * fun x => √x) t * (rexp (w * id t) * (w * 1))) = (w + 3 / 2 / t) * E t
    simp only [E, id, Pi.mul_apply]; field_simp; simp only [sq_sqrt ht.le]; /-> ⊢ t * 2 + t + t * t * 2 * w = t * (t * 2 * w + 3) -/ ring
  have dH {t} (ht : 0 < t) : HasDerivAt H ((w + 1 / 2 / t) * H t + π) t := by
    refine ((((hasDerivAt_sqrt ht.ne').mul ((hasDerivAt_id t).const_mul w).exp).mul
      ((Eu_der 0 w _).comp t (hasDerivAt_sqrt ht.ne'))).const_mul _).congr_deriv ?_
    --> ⊢ 2 * π * ((1 / (2 * √t) * rexp (w * id t) + √t * (rexp (w * id t) * (w * 1))) * (Eu 0 w ∘ fun x => √x) t + ((fun x => √x) * fun x => rexp (w * id x)) t * (√t ^ (2 * 0) * rexp (-w * √t ^ 2) * (1 / (2 * √t)))) = (w + 1 / 2 / t) * H t + π
    simp only [H, id, Pi.mul_apply, Function.comp, sq_sqrt ht.le, neg_mul, exp_neg, mul_zero, pow_zero]
    --> ⊢ 2 * π * ((1 / (2 * √t) * rexp (w * t) + √t * (rexp (w * t) * (w * 1))) * Eu 0 w √t + √t * rexp (w * t) * (1 * (rexp (w * t))⁻¹ * (1 / (2 * √t)))) = (w + 1 / 2 / t) * (2 * π * (√t * rexp (w * t) * Eu 0 w √t)) + π
    obtain ⟨r, hr, rfl⟩ : ∃ r > 0, t = r ^ 2 := ⟨√t, sqrt_pos.2 ht, (sq_sqrt ht.le).symm⟩
    --> ⊢ 2 * π * ((1 / (2 * √(r ^ 2)) * rexp (w * r ^ 2) + √(r ^ 2) * (rexp (w * r ^ 2) * (w * 1))) * Eu 0 w √(r ^ 2) + √(r ^ 2) * rexp (w * r ^ 2) * (1 * (rexp (w * r ^ 2))⁻¹ * (1 / (2 * √(r ^ 2))))) = (w + 1 / 2 / r ^ 2) * (2 * π * (√(r ^ 2) * rexp (w * r ^ 2) * Eu 0 w √(r ^ 2))) + π
    rw [sqrt_sq hr.le]; field_simp; /-> ⊢ rexp (r ^ 2 * w) * (1 + 2 * r ^ 2 * w) * Eu 0 w r + r = rexp (r ^ 2 * w) * Eu 0 w r * (2 * r ^ 2 * w + 1) + r -/ ring
  let L (f : Space → ℝ) (p q r : ℝ[X]) := Lap f fun t => p.eval t * H t + q.eval t * E t + π * r.eval t
  have st {f p q r} (h : L f p q r) : L (fun z => f z * ‖z‖ ^ 2) (X * X * derivative p + (C w * X * X + C (1 / 2) * X) * p)
      (X * X * derivative q + (C w * X * X + C (3 / 2) * X) * q) (X * X * (derivative r + p)) := Lap.step h fun t ht =>
    ((((p.hasDerivAt t).mul (dH ht)).add ((q.hasDerivAt t).mul (dE ht))).add ((r.hasDerivAt t).const_mul π)).congr_deriv (by
      --> f : Space → ℝ;  p q r : ℝ[X];  h : L f p q r;  t : ℝ;  ht : t > 0
      --> ⊢ eval t (derivative p) * H t + eval t p * ((w + 1 / 2 / t) * H t + π) + (eval t (derivative q) * E t + eval t q * ((w + 3 / 2 / t) * E t)) + π * eval t (derivative r) = (eval t (X * X * derivative p + (C w * X * X + C (1 / 2) * X) * p) * H t + eval t (X * X * derivative q + (C w * X * X + C (3 / 2) * X) * q) * E t + π * eval t (X * X * (derivative r + p))) / t ^ 2
      simp only [eval_add, eval_mul, eval_X, eval_C]; field_simp; /-> ⊢ eval t (derivative p) * H t * 2 * t + eval t p * (H t * (w * 2 * t + 1) + 2 * t * π) + E t * (2 * t * eval t (derivative q) + eval t q * (w * 2 * t + 3)) + 2 * t * π * eval t (derivative r) = H t * (eval t (derivative p) * 2 * t + eval t p * (w * 2 * t + 1)) + E t * (2 * t * eval t (derivative q) + eval t q * (w * 2 * t + 3)) + 2 * t * π * (eval t (derivative r) + eval t p) -/ ring)
  have l0 : L (fun z => exp (2 * ⟪z, v⟫)) 0 1 0 := fun t ht => ((NG t (t • v)).1.hi.mul (E t)).congr
    (fun z => by rw [NG_apply ht, e ht]) (by
      --> t : ℝ;  ht : t > 0
      --> ⊢ (fun t => eval t 0 * H t + eval t 1 * E t + π * eval t 0) t = E t * tot ↑(NG t (t • v))
      have p := one_div_pos.2 ht
      --> p : 0 < 1 / t
      rw [NG, Submodule.coe_smul, map_smul, tot_apply, GG_fn p, (gs_hi p _).2, smul_eq_mul, inv_mul_cancel₀ (vol_pos p).ne']; /-> ⊢ (fun t => eval t 0 * H t + eval t 1 * E t + π * eval t 0) t = E t * 1 -/ simp)
  have l1 : L (fun z => 1 / ‖z‖ * exp (2 * ⟪z, v⟫)) 1 0 0 := fun t ht => ((mom_c ht (t • v)).mul (E t)).congr
    (fun z => by rw [mul_assoc, e ht]; ring) (by rw [n, ← eH ht]; /-> t : ℝ;  ht : t > 0  ⊢ (fun t => eval t 1 * H t + eval t 0 * E t + π * eval t 0) t = H t -/ simp)
  have E0 : 0 < E s := by positivity
  refine (((((((st l1 s hs).add ((st l0 s hs).mul (c 2))).add ((st (st l1) s hs).mul (c 3))).add ((st (st l0) s hs).mul (c 4))).add
    ((st (st (st l1)) s hs).mul (c 5))).add ((st (st (st l0)) s hs).mul (c 6))).mul (E s)⁻¹).congr (fun z => ?_) ?_
  --> z : Space  ⊢ (long)
  · rw [eq_inv_mul_iff_mul_eq₀ E0.ne', mul_left_comm, ← e hs, Rk]
    by_cases z0 : ‖z‖ = 0
    --> z0 : ‖z‖ = 0  ⊢ (long)
    · simp [z0]
    --> z0 : ¬‖z‖ = 0  ⊢ (long)
    · simp only; field_simp; /-> ⊢ 1 + ‖z‖ * (c 2 + ‖z‖ * (c 3 + ‖z‖ * (c 4 + ‖z‖ * (c 5 + ‖z‖ * c 6)))) = 1 + ‖z‖ * c 2 + ‖z‖ ^ 2 * c 3 + ‖z‖ ^ 3 * c 4 + ‖z‖ ^ 4 * c 5 + ‖z‖ ^ 5 * c 6 -/ ring
  · have : exp (-(w * s ^ 2) / s) * √s / √π = π * s ^ 2 / E s := by
      rw [show -(w * s ^ 2) / s = -(w * s) by field_simp, exp_neg]; simp only [E]; field_simp; /-> ⊢ √s ^ 2 = s -/ exact sq_sqrt hs.le
    simp only [Rv, n, this, eH hs]
    generalize 2 / √π * bo 0 _ s = m
    --> m : ℝ  ⊢ (long)
    simp only [derivative_mul, derivative_add, derivative_X, derivative_C, derivative_one, derivative_zero, mul_zero, zero_mul,
      add_zero, zero_add, mul_one, one_mul, eval_add, eval_mul, eval_X, eval_C, eval_one, eval_zero]
    generalize E s = x at E0
    --> x : ℝ;  E0 : 0 < x  ⊢ (long)
    field_simp; ring

end QM
end

noncomputable section
namespace QM
open Finset MeasureTheory Filter Topology Real
open scoped RealInnerProductSpace

/-! ## Vector fields, and the field of a Gaussian charge -/
def HH : Type := UniformSpace.Completion (PiLp 2 fun _ : Fin 3 => BF)
instance : NormedAddCommGroup HH := inferInstanceAs (NormedAddCommGroup (UniformSpace.Completion _))
instance : InnerProductSpace ℝ HH := inferInstanceAs (InnerProductSpace ℝ (UniformSpace.Completion (PiLp 2 fun _ : Fin 3 => BF)))
instance : CompleteSpace HH := inferInstanceAs (CompleteSpace (UniformSpace.Completion (PiLp 2 fun _ : Fin 3 => BF)))
lemma ex_fld : ∃ F : Fin 3 → BF →ₗ[ℝ] HH, ∀ k l f g, ⟪F k f, F l g⟫ = if k = l then ⟪f, g⟫ else 0 := by
  let L : (PiLp 2 fun _ : Fin 3 => BF) →ₗᵢ[ℝ] HH := UniformSpace.Completion.toComplₗᵢ
  refine ⟨fun k => L.toLinearMap ∘ₗ (WithLp.linearEquiv 2 ℝ _).symm.toLinearMap ∘ₗ LinearMap.single ℝ (fun _ => BF) k, fun k l f g => ?_⟩
  --> k l : Fin 3;  f g : BF
  --> ⊢ ⟪((fun k => L.toLinearMap ∘ₗ ↑(WithLp.linearEquiv 2 ℝ ((i : Fin 3) → (fun x => BF) i)).symm ∘ₗ LinearMap.single ℝ (fun x => BF) k) k) f, ((fun k => L.toLinearMap ∘ₗ ↑(WithLp.linearEquiv 2 ℝ ((i : Fin 3) → (fun x => BF) i)).symm ∘ₗ LinearMap.single ℝ (fun x => BF) k) l) g⟫ = if k = l then ⟪f, g⟫ else 0
  refine (L.inner_map_map _ _).trans ?_
  --> ⊢ ⟪(… ∘ₗ LinearMap.single ℝ (fun x => BF) k) f, (… ∘ₗ LinearMap.single ℝ (fun x => BF) l) g⟫ = if k = l then ⟪f, g⟫ else 0
  rw [PiLp.inner_apply, Fin.sum_univ_three]
  fin_cases k <;> fin_cases l <;> simp
def fld : Fin 3 → BF →ₗ[ℝ] HH := ex_fld.choose
lemma fld_ip (k l f g) : ⟪fld k f, fld l g⟫ = if k = l then ⟪f, g⟫ else 0 := ex_fld.choose_spec k l f g
def grad : NF →ₗ[ℝ] HH := ∑ k, fld k ∘ₗ DD k
lemma grad_apply (f) : grad f = ∑ k, fld k (DD k f) := by simp [grad]
lemma fld_grad (k f g) : ⟪fld k f, grad g⟫ = ⟪f, DD k g⟫ := by simp [grad_apply, inner_sum, fld_ip]
lemma grad_ip (f g) : ⟪grad f, grad g⟫ = ∑ k, ⟪DD k f, DD k g⟫ := by rw [grad_apply, sum_inner]; /-> ⊢ ∑ i, ⟪(fld i) ((DD i) f), grad g⟫ = ∑ k, ⟪(DD k) f, (DD k) g⟫ -/ simp only [fld_grad]

lemma ng_pos {s} (h : 0 < s) (d) : 0 < ng s d := by unfold ng; positivity
lemma ng_le {s t d} (h : 0 < s) (ht : s ≤ t) (hd : 0 ≤ d) : ng t d ≤ ng s 0 := by
  have := h.trans_le ht
  --> this : 0 < t
  unfold ng; rw [neg_zero, zero_div, neg_div]; gcongr; /-> ⊢ -(d / t) ≤ 0 -/ exact neg_nonpos.2 (by positivity)
lemma heat {s} (h : 0 < s) (P) (f : NF) :
    HasDerivAt (fun t => ⟪(NG t P).1, f.1⟫) (-(1 / 4) * ⟪grad (NG s P), grad f⟫) s := by
  have k {t} (ht : 0 < t) : HI (fun x => ng t (‖x - P‖ ^ 2) * f.1 x) ⟪(NG t P).1, f.1⟫ :=
    (mu (NG t P) f).hi.congr (fun x => by rw [mu_apply, NG_apply ht]) rfl
  have h2 := half_pos h
  --> h2 : 0 < s / 2
  obtain ⟨-, d⟩ := hasDerivAt_integral_of_dominated_loc_of_deriv_le (μ := volume) (x₀ := s)
    (F := fun t x => ng t (‖x - P‖ ^ 2) * f.1 x) (F' := fun t x => (‖x - P‖ ^ 2 / t * ng t (‖x - P‖ ^ 2) - 3 / 2 * ng t (‖x - P‖ ^ 2)) / t * f.1 x)
    (Ioi_mem_nhds (half_lt_self h)) ((lt_mem_nhds h).mono fun b hb => (k hb).1.1) (k h).1
    (Continuous.aestronglyMeasurable (by unfold ng; /-> ⊢ Continuous fun x => (‖x - P‖ ^ 2 / s * (rexp (-‖x - P‖ ^ 2 / s) / (π * √π * (s * √s))) - 3 / 2 * (rexp (-‖x - P‖ ^ 2 / s) / (π * √π * (s * √s)))) / s * ↑↑f x -/ fun_prop))
    (.of_forall fun x t (ht : _ < t) => by
      --> x : Space;  t : ℝ;  ht : s / 2 < t
      --> ⊢ ‖(‖x - P‖ ^ 2 / t * ng t (‖x - P‖ ^ 2) - 3 / 2 * ng t (‖x - P‖ ^ 2)) / t * ↑↑f x‖ ≤ 2 * ng (s / 2) 0 / (s / 2) * |↑↑f x|
      have t0 := h2.trans ht
      --> t0 : 0 < t
      have a := ng_le h2 ht.le (sq_nonneg ‖x - P‖)
      --> a : ng t (‖x - P‖ ^ 2) ≤ ng (s / 2) 0
      have p := ng_pos t0 (‖x - P‖ ^ 2)
      --> p : 0 < ng t (‖x - P‖ ^ 2)
      have b : ‖x - P‖ ^ 2 / t * ng t (‖x - P‖ ^ 2) ≤ ng (s / 2) 0 := by
        refine le_trans ?_ (ng_le h2 ht.le le_rfl)
        --> ⊢ ‖x - P‖ ^ 2 / t * ng t (‖x - P‖ ^ 2) ≤ ng t 0
        unfold ng; rw [← mul_div_assoc]; gcongr; /-> ⊢ ‖x - P‖ ^ 2 / t * rexp (-‖x - P‖ ^ 2 / t) ≤ rexp (-0 / t) -/ simpa [neg_div] using mul_exp_le one_pos (‖x - P‖ ^ 2 / t)
      have c : 0 ≤ ‖x - P‖ ^ 2 / t * ng t (‖x - P‖ ^ 2) := by positivity
      rw [norm_eq_abs, abs_mul, abs_div, abs_of_pos t0]
      --> ⊢ |… - 3 / 2 * ng t (‖x - P‖ ^ 2)| / t * |↑↑f x| ≤ …
      exact mul_le_mul_of_nonneg_right (div_le_div₀ (by linarith) (abs_le.2 ⟨by linarith, by linarith⟩) h2 ht.le) (abs_nonneg _))
    (f.1.bi.int.abs.const_mul (2 * ng (s / 2) 0 / (s / 2)))
    (.of_forall fun x t (ht : _ < t) => by
      --> x : Space;  t : ℝ;  ht : s / 2 < t
      --> ⊢ HasDerivAt (fun x_1 => ng x_1 (‖x - P‖ ^ 2) * ↑↑f x) ((‖x - P‖ ^ 2 / t * ng t (‖x - P‖ ^ 2) - 3 / 2 * ng t (‖x - P‖ ^ 2)) / t * ↑↑f x) t
      have t0 := h2.trans ht
      --> t0 : 0 < t
      refine HasDerivAt.mul_const ?_ _
      --> ⊢ HasDerivAt (fun x_1 => ng x_1 (‖x - P‖ ^ 2)) (… / t) t
      refine (((hasDerivAt_const t _).div (hasDerivAt_id t) t0.ne').exp.div (((hasDerivAt_id t).mul (hasDerivAt_sqrt t0.ne')).const_mul (π * √π))
        (show π * √π * (t * √t) ≠ 0 by positivity)).congr_deriv ?_
      --> ⊢ (rexp (((fun x_1 => -‖x - P‖ ^ 2) / id) t) * ((0 * id t - -‖x - P‖ ^ 2 * 1) / id t ^ 2) * (π * √π * (id * fun x => √x) t) - rexp (((fun x_1 => -‖x - P‖ ^ 2) / id) t) * (π * √π * (1 * √t + id t * (1 / (2 * √t))))) / (π * √π * (id * fun x => √x) t) ^ 2 = … / t
      simp only [ng, id, Pi.div_apply, Pi.mul_apply]
      --> ⊢ (rexp (-‖x - P‖ ^ 2 / t) * ((0 * t - -‖x - P‖ ^ 2 * 1) / t ^ 2) * (π * √π * (t * √t)) - rexp (-‖x - P‖ ^ 2 / t) * (π * √π * (1 * √t + t * (1 / (2 * √t))))) / (π * √π * (t * √t)) ^ 2 = (‖x - P‖ ^ 2 / t * (rexp (-‖x - P‖ ^ 2 / t) / (π * √π * (t * √t))) - 3 / 2 * (rexp (-‖x - P‖ ^ 2 / t) / (π * √π * (t * √t)))) / t
      generalize exp _ = e
      --> e : ℝ
      --> ⊢ (e * … * (π * √π * (t * √t)) - e * …) / (π * √π * (t * √t)) ^ 2 = (‖x - P‖ ^ 2 / t * (e / (π * √π * (t * √t))) - 3 / 2 * (e / (π * √π * (t * √t)))) / t
      field_simp; simp only [sq_sqrt t0.le]; /-> ⊢ e * ((0 * t - -‖x - P‖ ^ 2) * t * 2 - t * (t * 2 + t)) = e * t * (‖x - P‖ ^ 2 * 2 - t * 3) -/ ring)
  --> d : HasDerivAt (fun n => ∫ (a : Space), ng n (‖a - P‖ ^ 2) * ↑↑f a) (∫ (a : Space), (‖a - P‖ ^ 2 / s * ng s (‖a - P‖ ^ 2) - 3 / 2 * ng s (‖a - P‖ ^ 2)) / s * ↑↑f a) s
  refine (d.congr_of_eventuallyEq ((lt_mem_nhds h).mono fun b hb => (k hb).2.symm)).congr_deriv ?_
  --> ⊢ ∫ (a : Space), (‖a - P‖ ^ 2 / s * ng s (‖a - P‖ ^ 2) - 3 / 2 * ng s (‖a - P‖ ^ 2)) / s * ↑↑f a = -(1 / 4) * ⟪grad (NG s P), grad f⟫
  have s' := one_div_pos.2 h
  --> s' : 0 < 1 / s
  choose g g1 g2 using GG_d2 s' P
  --> g : Fin 3 → BF
  --> g1 : ∀ (k : Fin 3) (x : Space), ↑(g k) x = (2 * (1 / s) - 4 * (1 / s) ^ 2 * (x.ofLp k - P.ofLp k) ^ 2) * gs (1 / s) P x
  --> g2 : ∀ (k : Fin 3) (f : ↥NF), ⟪(DD k) (GG (1 / s) P), (DD k) f⟫ = ⟪g k, ↑f⟫
  refine (((HI.sum univ fun k _ => (mu (g k) f).hi.mul (vol (1 / s))⁻¹).mul (-(1 / 4))).congr (fun x => ?_) ?_).2
  --> x : Space
  --> ⊢ (‖x - P‖ ^ 2 / s * ng s (‖x - P‖ ^ 2) - 3 / 2 * ng s (‖x - P‖ ^ 2)) / s * ↑↑f x = -(1 / 4) * ∑ i, (vol (1 / s))⁻¹ * ↑((mu (g i)) ↑f) x
  · rw [← NG_apply h]
    --> ⊢ (‖x - P‖ ^ 2 / s * ↑↑(NG s P) x - 3 / 2 * ↑↑(NG s P) x) / s * ↑↑f x = …
    simp only [NG, Submodule.coe_smul, BF.smul_apply, GG_fn s', mu_apply, g1, Fin.sum_univ_three, nsq, PiLp.sub_apply]; ring
  --> ⊢ -(1 / 4) * ⟪grad (NG s P), grad f⟫ = -(1 / 4) * ∑ i, (vol (1 / s))⁻¹ * tot ((mu (g i)) ↑f)
  · rw [grad_ip]; simp only [NG, map_smul, real_inner_smul_left, g2]; /-> ⊢ -(1 / 4) * ∑ x, (vol (1 / s))⁻¹ * ⟪g x, ↑f⟫ = -(1 / 4) * ∑ i, (vol (1 / s))⁻¹ * tot ((mu (g i)) ↑f) -/ rfl

lemma ex_green {s} (h : 0 < s) (P) : ∃ σ : HH, (∀ v, ⟪σ, v⟫ = 1 / 4 * ∫ t in Set.Ioi 0, ⟪v, grad (NG (s + t) P)⟫) ∧
    ∀ f, ⟪σ, grad f⟫ = ⟪(NG s P).1, f.1⟫ := by
  have ip {a b} (ha : 0 < a) (hb : 0 < b) : ⟪grad (NG a P), grad (NG b P)⟫ = 6 * ng (a + b) 0 / (a + b) := by
    rw [grad_ip, NG_kin ha hb]
  have ct {a} (ha : 0 < a) : ContinuousAt (fun t => grad (NG t P)) a := by
    have : ContinuousAt (fun t => √(6 * ng (t + t) 0 / (t + t) - 2 * (6 * ng (t + a) 0 / (t + a)) + 6 * ng (a + a) 0 / (a + a))) a := by
      unfold ng; /-> ⊢ ContinuousAt (fun t => √(6 * (rexp (-0 / (t + t)) / (π * √π * ((t + t) * √(t + t)))) / (t + t) - 2 * (6 * (rexp (-0 / (t + a)) / (π * √π * ((t + a) * √(t + a)))) / (t + a)) + 6 * (rexp (-0 / (a + a)) / (π * √π * ((a + a) * √(a + a)))) / (a + a))) a -/ fun_prop (disch := positivity)
    refine tendsto_iff_norm_sub_tendsto_zero.2 (Tendsto.congr' ((lt_mem_nhds ha).mono fun t ht => ?_) (this.tendsto.trans (le_of_eq ?_)))
    --> t : ℝ;  ht : 0 < t
    --> ⊢ √(6 * ng (t + t) 0 / (t + t) - 2 * (6 * ng (t + a) 0 / (t + a)) + 6 * ng (a + a) 0 / (a + a)) = (fun e => ‖grad (NG e P) - (fun t => grad (NG t P)) a‖) t
    · simp only; /-> ⊢ … = ‖grad (NG t P) - grad (NG a P)‖ -/ rw [norm_eq_sqrt_real_inner, real_inner_sub_sub_self, ip ht ht, ip ht ha, ip ha ha]
    --> ⊢ 𝓝 √(6 * ng (a + a) 0 / (a + a) - 2 * (6 * ng (a + a) 0 / (a + a)) + 6 * ng (a + a) 0 / (a + a)) = 𝓝 0
    · congr 1; /-> ⊢ √(6 * ng (a + a) 0 / (a + a) - 2 * (6 * ng (a + a) 0 / (a + a)) + 6 * ng (a + a) 0 / (a + a)) = 0 -/ exact sqrt_eq_zero_of_nonpos (by linarith)
  have hi : IntegrableOn (fun t => grad (NG (s + t) P)) (Set.Ioi 0) := by
    refine ((integrableOn_add_rpow_Ioi_of_lt (a := -(5 / 4)) (m := s) (c := 0) (by norm_num) (by linarith)).const_mul √(6 / (π * √π))).mono'
      (ContinuousOn.aestronglyMeasurable (fun t (ht : 0 < t) => ((ct (add_pos h ht)).comp (f := (s + ·)) (by fun_prop)).continuousWithinAt) measurableSet_Ioi)
      ((ae_restrict_mem measurableSet_Ioi).mono fun t (ht : 0 < t) => ?_)
    --> t : ℝ;  ht : 0 < t  ⊢ ‖grad (NG (s + t) P)‖ ≤ √(6 / (π * √π)) * (t + s) ^ (-(5 / 4))
    have p := add_pos h ht
    --> p : 0 < s + t
    rw [add_comm t, norm_eq_sqrt_real_inner, ip p p, sqrt_le_left (by positivity), mul_pow, sq_sqrt (by positivity)]
    --> ⊢ 6 * ng (s + t + (s + t)) 0 / (s + t + (s + t)) ≤ 6 / (π * √π) * ((s + t) ^ (-(5 / 4))) ^ 2
    generalize s + t = u at p
    --> u : ℝ;  p : 0 < u  ⊢ 6 * ng (u + u) 0 / (u + u) ≤ 6 / (π * √π) * (u ^ (-(5 / 4))) ^ 2
    rw [← rpow_natCast, ← rpow_mul p.le, show -(5 / 4 : ℝ) * (2 : ℕ) = -(1 + 1 + 1 / 2) by norm_num, rpow_neg p.le, rpow_add p, rpow_add p,
      rpow_one, ← sqrt_eq_rpow]
    --> ⊢ 6 * ng (u + u) 0 / (u + u) ≤ 6 / (π * √π) * (u * u * √u)⁻¹
    calc _ ≤ 6 * ng u 0 / u := by have := ng_pos p 0; gcongr; /-> this : 0 < ng u 0  ⊢ ng (u + u) 0 ≤ ng u 0 -/ exacts [ng_le p (by linarith) le_rfl, by linarith]
      _ = _ := by simp only [ng, neg_zero, zero_div, exp_zero]; /-> ⊢ 6 * (1 / (π * √π * (u * √u))) / u = 6 / (π * √π) * (u * u * √u)⁻¹ -/ field_simp
  have e (v) : ⟪(1 / 4 : ℝ) • ∫ t in Set.Ioi 0, grad (NG (s + t) P), v⟫ = 1 / 4 * ∫ t in Set.Ioi 0, ⟪v, grad (NG (s + t) P)⟫ := by
    rw [real_inner_smul_left, real_inner_comm, integral_inner hi]
  refine ⟨_, e, fun f => ?_⟩
  --> f : ↥NF  ⊢ ⟪(1 / 4) • ∫ (t : ℝ) in Set.Ioi 0, grad (NG (s + t) P), grad f⟫ = ⟪↑(NG s P), ↑f⟫
  have l : Tendsto (fun t => ⟪(NG t P).1, f.1⟫) atTop (𝓝 0) := by
    have : Tendsto (fun t => ng t 0) atTop (𝓝 0) := by
      simp only [ng, neg_zero, zero_div]
      --> ⊢ Tendsto (fun t => rexp 0 / (π * √π * (t * √t))) atTop (𝓝 0)
      exact tendsto_const_nhds.div_atTop ((tendsto_id.atTop_mul_atTop₀ tendsto_sqrt_atTop).const_mul_atTop (by positivity))
    refine squeeze_zero_norm' ((eventually_gt_atTop 0).mono fun t ht => ?_) (by simpa only [zero_mul] using this.mul_const (∫ x, |f.1 x|))
    --> t : ℝ;  ht : 0 < t  ⊢ ‖⟪↑(NG t P), ↑f⟫‖ ≤ ng t 0 * ∫ (x : Space), |↑↑f x|
    rw [← integral_const_mul, inner_int]
    --> ⊢ ‖∫ (x : Space), ↑↑(NG t P) x * ↑↑f x‖ ≤ ∫ (a : Space), ng t 0 * |↑↑f a|
    refine norm_integral_le_of_norm_le (f.1.bi.int.abs.const_mul _) (.of_forall fun x => ?_)
    --> x : Space  ⊢ ‖↑↑(NG t P) x * ↑↑f x‖ ≤ ng t 0 * |↑↑f x|
    rw [norm_eq_abs, abs_mul, NG_apply ht, abs_of_pos (ng_pos ht _)]; gcongr; /-> ⊢ ng t (‖x - P‖ ^ 2) ≤ ng t 0 -/ exact ng_le ht le_rfl (sq_nonneg _)
  rw [e, integral_Ioi_of_hasDerivAt_of_tendsto' (f := fun t => -4 * ⟪(NG (s + t) P).1, f.1⟫) (fun t (ht : 0 ≤ t) =>
    (((heat (by positivity : 0 < s + t) P f).comp_const_add s t).const_mul (-4)).congr_deriv (by rw [real_inner_comm]; /-> t : ℝ;  ht : 0 ≤ t  ⊢ -4 * (-(1 / 4) * ⟪grad f, grad (NG (s + t) P)⟫) = ⟪grad f, grad (NG (s + t) P)⟫ -/ ring))
    (hi.const_inner _) ((l.comp (tendsto_atTop_add_const_left _ s tendsto_id)).const_mul _), add_zero]; /-> ⊢ 1 / 4 * (-4 * 0 - -4 * ⟪↑(NG s P), ↑f⟫) = ⟪↑(NG s P), ↑f⟫ -/ ring

/-- The field of the Gaussian charge `NG s P`. -/
def gr (s : ℝ) (P : Space) : HH := if h : 0 < s then (ex_green h P).choose else 0
lemma gr_grad {s} (h : 0 < s) (P f) : ⟪gr s P, grad f⟫ = ⟪(NG s P).1, f.1⟫ := by
  rw [gr, dif_pos h, (ex_green h P).choose_spec.2]
lemma gr_any {s} (h : 0 < s) (P v) : ⟪gr s P, v⟫ = 1 / 4 * ∫ t in Set.Ioi 0, ⟪v, grad (NG (s + t) P)⟫ := by
  rw [gr, dif_pos h, (ex_green h P).choose_spec.1]
lemma gr_gr {a b} (ha : 0 < a) (hb : 0 < b) (A B) : ⟪gr a A, gr b B⟫ = bo 0 (‖A - B‖ ^ 2) (a + b) / (2 * (π * √π)) := by
  rw [real_inner_comm, gr_any hb, setIntegral_congr_fun (g := fun t => ng (a + b + t) (‖A - B‖ ^ 2) / (a + b + t) ^ 0) measurableSet_Ioi
    fun t ht => by simp only [gr_grad ha, NG_ip ha (add_pos hb ht), add_assoc, pow_zero, div_one], bo_int _ _ (add_pos ha hb)]; /-> ⊢ 1 / 4 * (2 / (π * √π) * bo 0 (‖A - B‖ ^ 2) (a + b)) = bo 0 (‖A - B‖ ^ 2) (a + b) / (2 * (π * √π)) -/ ring
lemma gr_fld {a b} (ha : 0 < a) (hb : 0 < b) (A B : Space) (k) :
    ⟪gr a A, fld k (NG b B)⟫ = (A k - B k) * bo 1 (‖A - B‖ ^ 2) (a + b) / (π * √π) := by
  rw [gr_any ha, setIntegral_congr_fun (g := fun t => -2 * (B k - A k) * (ng (a + b + t) (‖A - B‖ ^ 2) / (a + b + t) ^ 1)) measurableSet_Ioi
    fun t ht => by simp only [fld_grad, NG_der hb (add_pos ha ht), add_assoc, pow_one, add_left_comm, norm_sub_rev],
    integral_const_mul, bo_int _ _ (add_pos ha hb)]; /-> ⊢ 1 / 4 * (-2 * (B.ofLp k - A.ofLp k) * (2 / (π * √π) * bo 1 (‖A - B‖ ^ 2) (a + b))) = … -/ ring

/-! ## The Gaussian Poincaré inequality -/
lemma poinc1 {a : ℝ} (ha : 0 < a) {g g' : ℝ → ℝ} (hd : ∀ x, HasDerivAt g (g' x) x) (hc : Continuous g') (h0 : g 0 = 0)
    (hi : Integrable fun x => exp (-a * x ^ 2) * (g' x ^ 2 - 2 * a * g x ^ 2)) :
    0 ≤ ∫ x, exp (-a * x ^ 2) * (g' x ^ 2 - 2 * a * g x ^ 2) := by
  have gc : Continuous g := continuous_iff_continuousAt.2 fun x => (hd x).continuousAt
  let H (x : ℝ) := exp (-a * x ^ 2) * g x ^ 2 / x
  have k (x) : ∃ d, HasDerivAt H d x ∧ d ≤ exp (-a * x ^ 2) * (g' x ^ 2 - 2 * a * g x ^ 2) := by
    by_cases z : x = 0
    --> z : x = 0
    · subst z
      --> ⊢ ∃ d, HasDerivAt H d 0 ∧ d ≤ rexp (-a * 0 ^ 2) * (g' 0 ^ 2 - 2 * a * g 0 ^ 2)
      refine ⟨_, hasDerivAt_iff_tendsto_slope.2 ((((by fun_prop : Continuous fun x : ℝ => exp (-a * x ^ 2)).continuousWithinAt.tendsto).mul
        ((hasDerivAt_iff_tendsto_slope.1 (hd 0)).pow 2)).congr fun x => ?_), by simp [h0]⟩
      --> ⊢ rexp (-a * x ^ 2) * slope g 0 x ^ 2 = slope H 0 x
      simp only [slope_def_field, H, h0]; /-> ⊢ rexp (-a * x ^ 2) * ((g x - 0) / (x - 0)) ^ 2 = (rexp (-a * x ^ 2) * g x ^ 2 / x - rexp (-a * 0 ^ 2) * 0 ^ 2 / 0) / (x - 0) -/ ring
    --> z : ¬x = 0
    · refine ⟨_, (((hasDerivAt_pow 2 x).const_mul (-a)).exp.mul ((hd x).pow 2)).div (hasDerivAt_id x) z, ?_⟩
      --> ⊢ ((rexp (-a * x ^ 2) * (-a * (↑2 * x ^ (2 - 1))) * (g ^ 2) x + rexp (-a * x ^ 2) * (↑2 * g x ^ (2 - 1) * g' x)) * x - ((fun x => rexp (-a * x ^ 2)) * g ^ 2) x * 1) / x ^ 2 ≤ …
      refine le_of_eq_of_le (b := _ - exp (-a * x ^ 2) * (g' x - g x / x) ^ 2) ?_ (sub_le_self _ (by positivity))
      --> ⊢ … = … - rexp (-a * x ^ 2) * (g' x - g x / x) ^ 2
      simp only [id, Pi.mul_apply, Pi.pow_apply]
      --> ⊢ ((… * g x ^ 2 + …) * x - rexp (-a * x ^ 2) * g x ^ 2 * 1) / x ^ 2 = …
      generalize exp _ = e
      --> e : ℝ
      --> ⊢ ((e * (-a * (↑2 * x ^ (2 - 1))) * g x ^ 2 + e * (↑2 * g x ^ (2 - 1) * g' x)) * x - e * g x ^ 2 * 1) / x ^ 2 = e * (g' x ^ 2 - 2 * a * g x ^ 2) - e * (g' x - g x / x) ^ 2
      norm_num; field_simp; /-> ⊢ e * g x * (2 * x * (-(a * x * g x) + g' x) - g x) = e * (x ^ 2 * (g' x ^ 2 - a * 2 * g x ^ 2) - (x * g' x - g x) ^ 2) -/ ring
  choose d d1 d2 using k
  --> d : ℝ → ℝ;  d1 : ∀ (x : ℝ), HasDerivAt H (d x) x
  --> d2 : ∀ (x : ℝ), d x ≤ rexp (-a * x ^ 2) * (g' x ^ 2 - 2 * a * g x ^ 2)
  refine ge_of_tendsto (intervalIntegral_tendsto_integral hi tendsto_neg_atTop_atBot tendsto_id) ((eventually_gt_atTop 0).mono fun L hL => ?_)
  --> L : ℝ;  hL : 0 < L  ⊢ 0 ≤ ∫ (x : ℝ) in -L..id L, rexp (-a * x ^ 2) * (g' x ^ 2 - 2 * a * g x ^ 2)
  refine le_trans ?_ (intervalIntegral.sub_le_integral_of_hasDeriv_right_of_le (g := H) (by simp only [id]; /-> ⊢ -L ≤ L -/ linarith)
    (fun x _ => (d1 x).continuousAt.continuousWithinAt) (fun x _ => (d1 x).hasDerivWithinAt) hi.integrableOn fun x _ => d2 x)
  --> ⊢ 0 ≤ H (id L) - H (-L)
  simp only [H, id, div_neg, sub_neg_eq_add]; /-> ⊢ 0 ≤ rexp (-a * L ^ 2) * g L ^ 2 / L + rexp (-a * (-L) ^ 2) * g (-L) ^ 2 / L -/ positivity

open BoundedContinuousFunction in
lemma var_prod {X Y : Type} [MetricSpace X] [MetricSpace Y] [MeasurableSpace X] [MeasurableSpace Y] [BorelSpace X] [BorelSpace Y]
    [SecondCountableTopology X] [SecondCountableTopology Y] (μ : Measure X) (ν : Measure Y) [IsProbabilityMeasure μ] [IsProbabilityMeasure ν]
    (F U V : X × Y →ᵇ ℝ) (h1 : ∀ y, ∫ x, F (x, y) ^ 2 ∂μ ≤ (∫ x, F (x, y) ∂μ) ^ 2 + ∫ x, U (x, y) ∂μ)
    (h2 : ∀ x, ∫ y, F (x, y) ^ 2 ∂ν ≤ (∫ y, F (x, y) ∂ν) ^ 2 + ∫ y, V (x, y) ∂ν) :
    ∫ z, F z ^ 2 ∂μ.prod ν ≤ (∫ z, F z ∂μ.prod ν) ^ 2 + ∫ z, (U + V) z ∂μ.prod ν := by
  let m (F : X × Y →ᵇ ℝ) : X × Y →ᵇ ℝ := ofNormedAddCommGroup (fun z => ∫ x, F (x, z.2) ∂μ)
    (continuous_of_dominated (bound := fun _ => ‖F‖) (fun _ => by fun_prop) (fun _ => .of_forall fun _ => F.norm_coe_le_norm _)
      (integrable_const _) (.of_forall fun _ => by fun_prop)) _ fun _ => norm_integral_le_of_norm_le_const (.of_forall fun _ => F.norm_coe_le_norm _)
  let n (F : X × Y →ᵇ ℝ) : X × Y →ᵇ ℝ := ofNormedAddCommGroup (fun z => ∫ y, F (z.1, y) ∂ν)
    (continuous_of_dominated (bound := fun _ => ‖F‖) (fun _ => by fun_prop) (fun _ => .of_forall fun _ => F.norm_coe_le_norm _)
      (integrable_const _) (.of_forall fun _ => by fun_prop)) _ fun _ => norm_integral_le_of_norm_le_const (.of_forall fun _ => F.norm_coe_le_norm _)
  have me (F z) : m F z = ∫ x, F (x, z.2) ∂μ := rfl
  have ne (F z) : n F z = ∫ y, F (z.1, y) ∂ν := rfl
  let E : (X × Y →ᵇ ℝ) →ₗ[ℝ] ℝ := ⟨⟨fun F => ∫ z, F z ∂μ.prod ν, fun F G => integral_add (F.integrable _) (G.integrable _)⟩, fun c F => integral_const_mul c F⟩
  have e1 (F) : E F = ∫ x, ∫ y, F (x, y) ∂ν ∂μ := integral_prod _ (F.integrable _)
  have e2 (F) : E F = ∫ y, ∫ x, F (x, y) ∂μ ∂ν := integral_prod_symm _ (F.integrable _)
  have mo (F G : X × Y →ᵇ ℝ) (h : ∀ z, F z ≤ G z) : E F ≤ E G := integral_mono (F.integrable _) (G.integrable _) h
  show E (F ^ 2) ≤ E F ^ 2 + E (U + V)
  clear_value m n E
  have em (F) : E (m F) = E F := by simp [e2, me]
  have en (F) : E (n F) = E F := by simp [e1, ne]
  have a : E (F * m F) = E (m F ^ 2) := by simp [e2, me, integral_mul_const, sq]
  have b : E (F * n F) = E (n F ^ 2) := by simp [e1, ne, integral_mul_const, sq]
  have c : E (m F * n F) = E F * E F := by rw [e1]; /-> ⊢ ∫ (x : X), ∫ (y : Y), (m F * n F) (x, y) ∂ν ∂μ = E F * E F -/ simp [me, ne, integral_mul_const, integral_const_mul, ← e1, ← e2]
  have o : E 1 = 1 := by simp [e1]
  have i1 := mo (m (F ^ 2)) (m F ^ 2 + m U) fun z => by simpa [me] using h1 z.2
  --> i1 : E (m (F ^ 2)) ≤ E (m F ^ 2 + m U)
  have i2 := mo (n (F ^ 2)) (n F ^ 2 + n V) fun z => by simpa [ne] using h2 z.1
  --> i2 : E (n (F ^ 2)) ≤ E (n F ^ 2 + n V)
  have i3 := mo ((2 : ℝ) • (F * m F + F * n F - m F * n F + E F • (m F + n F - F))) (F ^ 2 + m F ^ 2 + n F ^ 2 + E F ^ 2 • 1) fun z => by
    --> z : X × Y
    --> ⊢ (2 • (F * m F + F * n F - m F * n F + E F • (m F + n F - F))) z ≤ (F ^ 2 + m F ^ 2 + n F ^ 2 + E F ^ 2 • 1) z
    simp; /-> ⊢ 2 * (F z * (m F) z + F z * (n F) z - (m F) z * (n F) z) + 2 * (E F * ((m F) z + (n F) z - F z)) ≤ F z ^ 2 + (m F) z ^ 2 + (n F) z ^ 2 + E F ^ 2 -/ nlinarith [sq_nonneg (F z - m F z - n F z + E F)]
  --> i3 : E (2 • (F * m F + F * n F - m F * n F + E F • (m F + n F - F))) ≤ E (F ^ 2 + m F ^ 2 + n F ^ 2 + E F ^ 2 • 1)
  simp only [map_add, map_sub, map_smul, em, en, a, b, c, o, smul_eq_mul] at i1 i2 i3 ⊢
  --> i1 : E (F ^ 2) ≤ E (m F ^ 2) + E U;  i2 : E (F ^ 2) ≤ E (n F ^ 2) + E V
  --> i3 : 2 * (E (m F ^ 2) + E (n F ^ 2) - E F * E F + E F * (E F + E F - E F)) ≤ E (F ^ 2) + E (m F ^ 2) + E (n F ^ 2) + E F ^ 2 * 1
  --> ⊢ E (F ^ 2) ≤ E F ^ 2 + (E U + E V)
  linarith

set_option maxHeartbeats 1000000 in
open BoundedContinuousFunction ProbabilityTheory in
theorem poincare {a} (ha : 0 < a) (c : Space) (f : NF) :
    gw a c (mu f f) ≤ gw a c f ^ 2 / vol a + (∑ k, gw a c (mu (DD k f) (DD k f))) / (2 * a) := by
  obtain ⟨μ, hp, hμ⟩ : ∃ μ : Measure ℝ, IsProbabilityMeasure μ ∧ ∀ g : ℝ → ℝ, ∫ x, g x ∂μ = (√(π / a))⁻¹ * ∫ x, exp (-a * x ^ 2) * g x := by
    obtain ⟨v, hv⟩ : ∃ v : NNReal, (v : ℝ) = 1 / (2 * a) := ⟨⟨_, by positivity⟩, rfl⟩
    refine ⟨gaussianReal 0 v, inferInstance, fun g => ?_⟩
    --> g : ℝ → ℝ  ⊢ ∫ (x : ℝ), g x ∂gaussianReal 0 v = (√(π / a))⁻¹ * ∫ (x : ℝ), rexp (-a * x ^ 2) * g x
    rw [integral_gaussianReal_eq_integral_smul (NNReal.coe_ne_zero.1 (by rw [hv]; positivity)), ← integral_const_mul]
    --> ⊢ ∫ (x : ℝ), gaussianPDFReal 0 v x • g x = ∫ (a_1 : ℝ), (√(π / a))⁻¹ * (rexp (-a * a_1 ^ 2) * g a_1)
    congr 1; funext x; rw [gaussianPDFReal, hv, smul_eq_mul, mul_assoc _ (exp _)]; congr 3 <;> field_simp; /-> x : ℝ  ⊢ -(x - 0) ^ 2 = -x ^ 2 -/ ring
  have p1 (g g' : ℝ →ᵇ ℝ) (hd : ∀ x, HasDerivAt g (g' x) x) : ∫ x, g x ^ 2 ∂μ ≤ (∫ x, g x ∂μ) ^ 2 + ∫ x, (2 * a)⁻¹ * g' x ^ 2 ∂μ := by
    let u : ℝ →ᵇ ℝ := g' ^ 2 - (2 * a) • (g - const ℝ (g 0)) ^ 2
    have h : 0 ≤ ∫ x, u x ∂μ := hμ u ▸ mul_nonneg (by positivity) (poinc1 ha (fun x => (hd x).sub_const (g 0)) g'.continuous (sub_self _)
      ((integrable_exp_neg_mul_sq ha).mul_bdd u.continuous.aestronglyMeasurable (.of_forall u.norm_coe_le_norm)))
    let E : (ℝ →ᵇ ℝ) →ₗ[ℝ] ℝ := ⟨⟨fun F => ∫ z, F z ∂μ, fun F G => integral_add (F.integrable _) (G.integrable _)⟩, fun c F => integral_const_mul c F⟩
    have o : E 1 = 1 := by simp [E]
    have h : 0 ≤ (2 * a)⁻¹ * E u := mul_nonneg (by positivity) h
    show E (g ^ 2) ≤ E g ^ 2 + E ((2 * a)⁻¹ • g' ^ 2)
    rw [show (2 * a)⁻¹ • g' ^ 2 = (2 * a)⁻¹ • u + g ^ 2 - (2 * g 0) • g + g 0 ^ 2 • 1 by ext x; simp [u]; field_simp; /-> x : ℝ  ⊢ g' x ^ 2 = g' x ^ 2 - a * 2 * (g x - g 0) ^ 2 + a * 2 * g x ^ 2 - a * 2 ^ 2 * g x * g 0 + a * 2 * g 0 ^ 2 -/ ring]
    --> ⊢ E (g ^ 2) ≤ E g ^ 2 + E ((2 * a)⁻¹ • u + g ^ 2 - (2 * g 0) • g + g 0 ^ 2 • 1)
    simp only [map_add, map_sub, map_smul, o, smul_eq_mul]; /-> ⊢ E (g ^ 2) ≤ E g ^ 2 + ((2 * a)⁻¹ * E u + E (g ^ 2) - 2 * g 0 * E g + g 0 ^ 2 * 1) -/ nlinarith [sq_nonneg (E g - g 0)]
  let T (z : ℝ × ℝ × ℝ) : Space := c + z.1 • ee 0 + z.2.1 • ee 1 + z.2.2 • ee 2
  let B (g : BF) : ℝ × ℝ × ℝ →ᵇ ℝ := ofNormedAddCommGroup (fun z => g (T z)) (by fun_prop) _ fun z => g.bi.bdd.choose_spec (T z)
  have ch (k) (γ : ℝ → Space) (x) (h : HasDerivAt γ ((1 : ℝ) • ee k) x) : HasDerivAt (fun t => f.1 (γ t)) (DD k f (γ x)) x :=
    (NF_diff f _).hasFDerivAt.comp_hasDerivAt x (one_smul ℝ (ee k) ▸ h)
  have p2 (k) (γ : ℝ → ℝ × ℝ × ℝ) (hγ : Continuous γ) (h : ∀ x, HasDerivAt (fun t => T (γ t)) ((1 : ℝ) • ee k) x) :=
    p1 ((B f).compContinuous ⟨γ, hγ⟩) ((B (DD k f)).compContinuous ⟨γ, hγ⟩) fun x => ch k _ x (h x)
  --> p2 : ∀ (k : Fin 3) (γ : ℝ → ℝ × ℝ × ℝ) (hγ : Continuous γ), (∀ (x : ℝ), HasDerivAt (fun t => T (γ t)) (1 • ee k) x) → ∫ (x : ℝ), ((B ↑f).compContinuous { toFun := γ, continuous_toFun := hγ }) x ^ 2 ∂μ ≤ (∫ (x : ℝ), ((B ↑f).compContinuous { toFun := γ, continuous_toFun := hγ }) x ∂μ) ^ 2 + ∫ (x : ℝ), (2 * a)⁻¹ * ((B ((DD k) f)).compContinuous { toFun := γ, continuous_toFun := hγ }) x ^ 2 ∂μ
  let W (k) : ℝ × ℝ × ℝ →ᵇ ℝ := (2 * a)⁻¹ • B (DD k f) ^ 2
  have p3 := var_prod μ (μ.prod μ) (B f) (W 0) (W 1 + W 2)
    (fun y => p2 0 (·, y) (by fun_prop) fun x => ((((hasDerivAt_id x).smul_const (ee 0)).const_add c).add_const (y.1 • ee 1)).add_const (y.2 • ee 2))
    fun x => let γ : C(ℝ × ℝ, ℝ × ℝ × ℝ) := ⟨(x, ·), by fun_prop⟩
      var_prod μ μ ((B f).compContinuous γ) ((W 1).compContinuous γ) ((W 2).compContinuous γ)
        (fun z => p2 1 (x, ·, z) (by fun_prop) fun t => (((hasDerivAt_id t).smul_const (ee 1)).const_add (c + x • ee 0)).add_const (z • ee 2))
        fun y => p2 2 (x, y, ·) (by fun_prop) fun t => ((hasDerivAt_id t).smul_const (ee 2)).const_add (c + x • ee 0 + y • ee 1)
  --> p3 : ∫ (z : ℝ × ℝ × ℝ), (B ↑f) z ^ 2 ∂μ.prod (μ.prod μ) ≤ (∫ (z : ℝ × ℝ × ℝ), (B ↑f) z ∂μ.prod (μ.prod μ)) ^ 2 + ∫ (z : ℝ × ℝ × ℝ), (W 0 + (W 1 + W 2)) z ∂μ.prod (μ.prod μ)
  have tr (g : BF) : ∫ z, B g z ∂μ.prod (μ.prod μ) = gw a c g / vol a := by
    have h := (((((gw_hi ha.le c g).comp (MeasurableEquiv.addLeft c) (measurePreserving_add_left _ c)).comp
      (MeasurableEquiv.toLp 2 (Fin 3 → ℝ)) (PiLp.volume_preserving_toLp _)).comp _ (volume_preserving_piFinSuccAbove (fun _ => ℝ) 0).symm).comp
      ((MeasurableEquiv.refl ℝ).prodCongr MeasurableEquiv.finTwoArrow.symm) ((MeasurePreserving.id _).prod (volume_preserving_finTwoArrow ℝ).symm)).congr
      (g := fun z => gs a c (T z) * g (T z)) (fun z => congr_arg (fun x => gs a c x * g x) (by
        --> z : ℝ × ℝ × ℝ
        --> ⊢ T z = (MeasurableEquiv.addLeft c) ((MeasurableEquiv.toLp 2 (Fin 3 → ℝ)) ((MeasurableEquiv.piFinSuccAbove (fun x => ℝ) 0).symm (((MeasurableEquiv.refl ℝ).prodCongr MeasurableEquiv.finTwoArrow.symm) z)))
        ext k; fin_cases k <;> simp [T, ee, MeasurableEquiv.prodCongr] <;> rfl)) rfl
    --> h : HI (fun z => gs a c (T z) * ↑g (T z)) (gw a c g)
    have h := h.congr (g := fun z => exp (-a * z.1 ^ 2) * (exp (-a * z.2.1 ^ 2) * (exp (-a * z.2.2 ^ 2) * B g z))) (fun z => by
      --> z : ℝ × ℝ × ℝ
      --> ⊢ rexp (-a * z.1 ^ 2) * (rexp (-a * z.2.1 ^ 2) * (rexp (-a * z.2.2 ^ 2) * (B g) z)) = gs a c (T z) * ↑g (T z)
      simp only [← mul_assoc, ← exp_add, gs, nsq]; congr 2; simp [T, ee]; ring) rfl
    --> h : HI (fun z => rexp (-a * z.1 ^ 2) * (rexp (-a * z.2.1 ^ 2) * (rexp (-a * z.2.2 ^ 2) * (B g) z))) (gw a c g)
    have i (x) : ∫ y, B g (x, y) ∂μ.prod μ = ∫ y, ∫ z, B g (x, y, z) ∂μ ∂μ :=
      integral_prod _ (((B g).compContinuous ⟨(x, ·), by fun_prop⟩).integrable _)
    rw [← h.2, Measure.volume_eq_prod, integral_prod _ h.1, Measure.volume_eq_prod, integral_congr_ae (h.1.prod_right_ae.mono fun x hx => integral_prod _ hx),
      integral_prod _ ((B g).integrable _)]
    --> ⊢ ∫ (x : ℝ), ∫ (y : ℝ × ℝ), (B g) (x, y) ∂μ.prod μ ∂μ = (∫ (a_1 : ℝ), ∫ (x : ℝ), ∫ (y : ℝ), rexp (-a * (a_1, x, y).1 ^ 2) * (rexp (-a * (a_1, x, y).2.1 ^ 2) * (rexp (-a * (a_1, x, y).2.2 ^ 2) * (B g) (a_1, x, y))) ∂ℙ ∂ℙ) / vol a
    simp only [i, hμ, integral_const_mul, mul_left_comm (exp _) (√(π / a))⁻¹]
    --> ⊢ (√(π / a))⁻¹ * ((√(π / a))⁻¹ * ((√(π / a))⁻¹ * ∫ (a_1 : ℝ), rexp (-a * a_1 ^ 2) * ∫ (a_2 : ℝ), rexp (-a * a_2 ^ 2) * ∫ (x : ℝ), rexp (-a * x ^ 2) * (B g) (a_1, a_2, x))) = (∫ (a_1 : ℝ), rexp (-a * a_1 ^ 2) * ∫ (a_2 : ℝ), rexp (-a * a_2 ^ 2) * ∫ (a_3 : ℝ), rexp (-a * a_3 ^ 2) * (B g) (a_1, a_2, a_3) ∂ℙ ∂ℙ) / vol a
    rw [show vol a = √(π / a) ^ 2 * √(π / a) by rw [sq_sqrt (by positivity), vol]]; /-> ⊢ … = … / (√(π / a) ^ 2 * √(π / a)) -/ ring
  have a1 : ∫ z, B f z ^ 2 ∂μ.prod (μ.prod μ) = _ := (congr_arg _ (funext fun z => sq _)).trans (tr (mu f f))
  --> a1 : ∫ (z : ℝ × ℝ × ℝ), (B ↑f) z ^ 2 ∂μ.prod (μ.prod μ) = gw a c ((mu ↑f) ↑f) / vol a
  have a2 : W 0 + (W 1 + W 2) = B ((2 * a)⁻¹ • ∑ k, mu (DD k f) (DD k f)) := by
    ext z; simp [W, B, Fin.sum_univ_three]; /-> z : ℝ × ℝ × ℝ  ⊢ a⁻¹ * 2⁻¹ * ↑((DD 0) f) (T z) ^ 2 + (a⁻¹ * 2⁻¹ * ↑((DD 1) f) (T z) ^ 2 + a⁻¹ * 2⁻¹ * ↑((DD 2) f) (T z) ^ 2) = a⁻¹ * 2⁻¹ * (↑((DD 0) f) (T z) * ↑((DD 0) f) (T z)) + a⁻¹ * 2⁻¹ * (↑((DD 1) f) (T z) * ↑((DD 1) f) (T z)) + a⁻¹ * 2⁻¹ * (↑((DD 2) f) (T z) * ↑((DD 2) f) (T z)) -/ ring
  rw [a1, a2, tr, tr, div_le_iff₀ (vol_pos ha)] at p3
  --> p3 : gw a c ((mu ↑f) ↑f) ≤ ((gw a c ↑f / vol a) ^ 2 + gw a c ((2 * a)⁻¹ • ∑ k, (mu ((DD k) f)) ((DD k) f)) / vol a) * vol a
  refine p3.trans (le_of_eq ?_)
  --> ⊢ ((gw a c ↑f / vol a) ^ 2 + gw a c ((2 * a)⁻¹ • ∑ k, (mu ((DD k) f)) ((DD k) f)) / vol a) * vol a = …
  have := vol_pos ha
  --> this : 0 < vol a
  simp only [gw_eq ha, inner_smul_right, inner_sum]; /-> ⊢ ((⟪↑(GG a c), ↑f⟫ / vol a) ^ 2 + ((2 * a)⁻¹ * ∑ i, ⟪↑(GG a c), (mu ((DD i) f)) ((DD i) f)⟫) / vol a) * vol a = ⟪↑(GG a c), ↑f⟫ ^ 2 / vol a + (∑ i, ⟪↑(GG a c), (mu ((DD i) f)) ((DD i) f)⟫) / (2 * a) -/ field_simp

lemma gw_le {a} (ha : 0 < a) (c : Space) (f : NF) : gw a c (mu f f) ≤ ⟪grad f, grad f⟫ / a := by
  have v := vol_pos ha
  --> v : 0 < vol a
  have s := one_div_pos.2 ha
  --> s : 0 < 1 / a
  have h1 : ∑ k, gw a c (mu (DD k f) (DD k f)) ≤ ⟪grad f, grad f⟫ := grad_ip f f ▸ sum_le_sum fun k _ =>
    (gw_hi ha.le c _).le (BF.hi _) (.of_forall fun x => mul_le_of_le_one_left (mul_self_nonneg _) (gs_le ha.le ..))
  have e : gw a c f = vol a * ⟪gr (1 / a) c, grad f⟫ := by
    rw [gr_grad s, NG, one_div_one_div, Submodule.coe_smul, real_inner_smul_left, gw_eq ha]; /-> ⊢ ⟪↑(GG a c), ↑f⟫ = vol a * ((vol a)⁻¹ * ⟪↑(GG a c), ↑f⟫) -/ field_simp
  have h2 := real_inner_mul_inner_self_le (gr (1 / a) c) (grad f)
  --> h2 : ⟪gr (1 / a) c, grad f⟫ * ⟪gr (1 / a) c, grad f⟫ ≤ ⟪gr (1 / a) c, gr (1 / a) c⟫ * ⟪grad f, grad f⟫
  have h3 : vol a * ⟪gr (1 / a) c, gr (1 / a) c⟫ ≤ 1 / (2 * a) := by
    rw [gr_gr s s, show bo 0 (‖c - c‖ ^ 2) (1 / a + 1 / a) = (√(1 / a + 1 / a))⁻¹ by simp [bo, Eu]]
    --> ⊢ vol a * ((√(1 / a + 1 / a))⁻¹ / (2 * (π * √π))) ≤ 1 / (2 * a)
    calc _ ≤ vol a * ((√(1 / a))⁻¹ / (2 * (π * √π))) := by gcongr; /-> ⊢ 1 / a ≤ 1 / a + 1 / a -/ linarith
      _ = _ := by nth_rw 1 [← one_div_one_div a]; rw [vol_inv]; /-> ⊢ π * √π * (1 / a * √(1 / a)) * ((√(1 / a))⁻¹ / (2 * (π * √π))) = 1 / (2 * a) -/ field_simp
  grw [poincare ha, h1, e, show ∀ x : ℝ, (vol a * x) ^ 2 / vol a = vol a * (x * x) by intro x; field_simp, h2, ← mul_assoc, h3]
  --> ⊢ 1 / (2 * a) * ⟪grad f, grad f⟫ + ⟪grad f, grad f⟫ / (2 * a) ≤ ⟪grad f, grad f⟫ / a
  · exact le_of_eq (by field_simp; /-> ⊢ ⟪grad f, grad f⟫ * (1 + 1) = 2 * ⟪grad f, grad f⟫ -/ ring)
  --> ⊢ 0 ≤ ⟪grad f, grad f⟫
  · exact real_inner_self_nonneg

lemma tl_split {t0 : ℝ} (h : 0 < t0) (c) (u e : NF) :
    tl t0 c (mu (u + e).1 (u + e).1) ≤ 2 * tl t0 c (mu u u) + 2 * ⟪grad e, grad e⟫ / t0 := by
  have i := (integrableOn_Ioi_rpow_of_lt (a := -2) (by norm_num) h).const_mul (2 * ⟪grad e, grad e⟫)
  --> i : Integrable (fun x => 2 * ⟪grad e, grad e⟫ * x ^ (-2)) (volume.restrict (Set.Ioi t0))
  have j := (tl_int h.le c (mu u u)).const_mul 2
  --> j : Integrable (fun x => 2 * gw (x ^ 2) c ((mu ↑u) ↑u)) (volume.restrict (Set.Ioi t0))
  refine (setIntegral_mono_on (tl_int h.le _ _) (j.add i) measurableSet_Ioi fun t (ht : _ < t) => ?_).trans ?_
  --> t : ℝ;  ht : t0 < t
  --> ⊢ gw (t ^ 2) c ((mu ↑(u + e)) ↑(u + e)) ≤ ((fun x => 2 * gw (x ^ 2) c ((mu ↑u) ↑u)) + fun x => 2 * ⟪grad e, grad e⟫ * x ^ (-2)) t
  · have p : 0 < t ^ 2 := pow_pos (h.trans ht) 2
    have := (gw_hi p.le c (mu (u + e).1 (u + e).1)).le (((gw_hi p.le c (mu u u)).mul 2).add ((gw_hi p.le c (mu e e)).mul 2))
      (.of_forall fun x => by
        --> x : Space
        --> ⊢ gs (t ^ 2) c x * ↑((mu ↑(u + e)) ↑(u + e)) x ≤ 2 * (gs (t ^ 2) c x * ↑((mu ↑u) ↑u) x) + 2 * (gs (t ^ 2) c x * ↑((mu ↑e) ↑e) x)
        simp only [mu_apply, Submodule.coe_add, BF.add_apply]; /-> ⊢ gs (t ^ 2) c x * ((↑↑u x + ↑↑e x) * (↑↑u x + ↑↑e x)) ≤ 2 * (gs (t ^ 2) c x * (↑↑u x * ↑↑u x)) + 2 * (gs (t ^ 2) c x * (↑↑e x * ↑↑e x)) -/ nlinarith [mul_nonneg (gs_pos (t ^ 2) c x).le (sq_nonneg (u.1 x - e.1 x))])
    --> this : gw (t ^ 2) c ((mu ↑(u + e)) ↑(u + e)) ≤ 2 * gw (t ^ 2) c ((mu ↑u) ↑u) + 2 * gw (t ^ 2) c ((mu ↑e) ↑e)
    grw [this, gw_le p c e]; /-> ⊢ 2 * gw (t ^ 2) c ((mu ↑u) ↑u) + 2 * (⟪grad e, grad e⟫ / t ^ 2) ≤ … -/ simp [rpow_neg (h.trans ht).le, div_eq_mul_inv, mul_assoc]
  --> ⊢ ∫ (x : ℝ) in Set.Ioi t0, ((fun x => 2 * gw (x ^ 2) c ((mu ↑u) ↑u)) + fun x => 2 * ⟪grad e, grad e⟫ * x ^ (-2)) x ≤ …
  · rw [integral_add' j i, integral_const_mul, integral_const_mul, integral_Ioi_rpow_of_lt (by norm_num) h]
    --> ⊢ (2 * ∫ (a : ℝ) in Set.Ioi t0, gw (a ^ 2) c ((mu ↑u) ↑u)) + 2 * ⟪grad e, grad e⟫ * (-t0 ^ (-2 + 1) / (-2 + 1)) ≤ …
    norm_num [tl, rpow_neg_one, div_eq_mul_inv]

end QM
end

noncomputable section
namespace QM
open Finset MeasureTheory Filter Topology Real
open scoped RealInnerProductSpace

/-! ## The field of a Gaussian dipole -/
def GS : Submodule ℝ HH := (LinearMap.range grad).topologicalClosure
instance : CompleteSpace GS := (Submodule.isClosed_topologicalClosure _).completeSpace_coe
lemma grad_GS (f) : grad f ∈ GS := Submodule.le_topologicalClosure _ ⟨f, rfl⟩
lemma gr_GS {s} (h : 0 < s) (P) : gr s P ∈ GS := by
  rw [GS, ← Submodule.orthogonal_orthogonal_eq_closure, Submodule.mem_orthogonal']
  --> ⊢ ∀ u ∈ grad.rangeᗮ, ⟪gr s P, u⟫ = 0
  intro v hv
  --> v : HH;  hv : v ∈ grad.rangeᗮ  ⊢ ⟪gr s P, v⟫ = 0
  simp [gr_any h, fun f => (Submodule.mem_orthogonal' _ _).1 hv (grad f) ⟨f, rfl⟩]
def dip (k : Fin 3) : BF →ₗ[ℝ] HH := GS.starProjection.toLinearMap ∘ₗ fld k
lemma dip_GS (k f) : dip k f ∈ GS := GS.starProjection_apply_mem _
lemma dip_ip {w} (h : w ∈ GS) (k f) : ⟪w, dip k f⟫ = ⟪w, fld k f⟫ := by
  refine (GS.inner_starProjection_left_eq_right _ _).symm.trans ?_
  --> ⊢ ⟪GS.starProjection w, (fld k) f⟫ = ⟪w, (fld k) f⟫
  rw [Submodule.starProjection_eq_self_iff.2 h]
lemma dip_grad (k f g) : ⟪dip k f, grad g⟫ = ⟪f, DD k g⟫ := by
  rw [real_inner_comm, dip_ip (grad_GS g), real_inner_comm, fld_grad]
lemma nsq_der (A B : Space) (k) (t : ℝ) : HasDerivAt (fun t : ℝ => ‖A + t • ee k - B‖ ^ 2) (2 * (A k + t - B k)) t :=
  ((((hasDerivAt_id t).smul_const (ee k)).const_add A).sub_const B).norm_sq.congr_deriv (by
    --> ⊢ 2 * ⟪A + id t • ee k - B, 1 • ee k⟫ = 2 * (A.ofLp k + t - B.ofLp k)
    simp [ee, EuclideanSpace.inner_single_right])
lemma Eu_dd (n d x) : HasDerivAt (fun d => Eu n d x) (-Eu (n + 1) d x) d := by
  obtain ⟨-, h⟩ := intervalIntegral.hasDerivAt_integral_of_dominated_loc_of_deriv_le (μ := volume) (x₀ := d) (a := 0) (b := x)
    (F := fun d u : ℝ => u ^ (2 * n) * exp (-d * u ^ 2)) (F' := fun d u : ℝ => -(u ^ (2 * (n + 1)) * exp (-d * u ^ 2)))
    (bound := fun u => |u ^ (2 * (n + 1))| * exp (-(d - 1) * u ^ 2))
    (Ioi_mem_nhds (sub_one_lt d)) (.of_forall fun _ => by fun_prop) (Continuous.intervalIntegrable (by fun_prop) ..) (by fun_prop)
    (.of_forall fun u _ e (he : _ < e) => by rw [norm_neg, norm_eq_abs, abs_mul, abs_exp]; /-> u : ℝ;  x✝ : u ∈ Set.uIoc 0 x;  e : ℝ;  he : d - 1 < e  ⊢ |u ^ (2 * (n + 1))| * rexp (-e * u ^ 2) ≤ |u ^ (2 * (n + 1))| * rexp (-(d - 1) * u ^ 2) -/ gcongr)
    (Continuous.intervalIntegrable (by fun_prop) ..)
    (.of_forall fun u _ e _ => (((hasDerivAt_neg e).mul_const _).exp.const_mul _).congr_deriv (by ring))
  --> h : HasDerivAt (fun x_1 => ∫ (t : ℝ) in 0..x, t ^ (2 * n) * rexp (-x_1 * t ^ 2)) (∫ (t : ℝ) in 0..x, -(t ^ (2 * (n + 1)) * rexp (-d * t ^ 2))) d
  rwa [intervalIntegral.integral_neg] at h
lemma shift_der {s} (h : 0 < s) (A : Space) (k) (f : NF) (t : ℝ) :
    HasDerivAt (fun t : ℝ => ⟪(NG s (A + t • ee k)).1, f.1⟫) ⟪(NG s (A + t • ee k)).1, DD k f⟫ t := by
  have e (g : BF) (t : ℝ) : HI (fun x => (NG s A).1 x * g (x + t • ee k)) ⟪(NG s (A + t • ee k)).1, g⟫ :=
    ((mu (NG s (A + t • ee k)) g).hi.comp (MeasurableEquiv.addRight (t • ee k)) (measurePreserving_add_right _ _)).congr
      (fun x => by simp [NG_apply h]) rfl
  obtain ⟨C, hC⟩ := (DD k f).bi.bdd
  --> C : ℝ;  hC : ∀ (x : Space), |↑((DD k) f) x| ≤ C
  simp only [← (e _ _).2]
  --> ⊢ HasDerivAt (fun t => ∫ (x : Space), ↑↑(NG s A) x * ↑↑f (x + t • ee k)) (∫ (x : Space), ↑↑(NG s A) x * ↑((DD k) f) (x + t • ee k)) t
  exact (hasDerivAt_integral_of_dominated_loc_of_deriv_le (F' := fun (t : ℝ) x => (NG s A).1 x * DD k f (x + t • ee k))
    univ_mem (.of_forall fun t => (e f t).1.1) (e f t).1 (e _ t).1.1
    (.of_forall fun x t _ => by rw [norm_eq_abs, abs_mul]; /-> x : Space;  x✝ : t ∈ Set.univ  ⊢ |↑↑(NG s A) x| * |↑((DD k) f) (x + t • ee k)| ≤ |↑↑(NG s A) x| * C -/ exact mul_le_mul_of_nonneg_left (hC _) (abs_nonneg _))
    ((NG s A).1.bi.int.abs.mul_const C) (.of_forall fun x t _ => (((NF_diff f _).hasFDerivAt.comp_hasDerivAt t
      (((hasDerivAt_id t).smul_const (ee k)).const_add x)).const_mul _).congr_deriv (by simp [DD_apply]))).2
lemma dip_dip {a b} (ha : 0 < a) (hb : 0 < b) (A B : Space) (k l) : ⟪dip k (NG a A), dip l (NG b B)⟫ =
    ((if l = k then 1 else 0) * bo 1 (‖A - B‖ ^ 2) (a + b) - 2 * (A k - B k) * (A l - B l) * bo 2 (‖A - B‖ ^ 2) (a + b)) / (π * √π) := by
  have c : Continuous fun t : ℝ => fld k (NG a (A + t • ee k)) := continuous_iff_continuousAt.2 fun t => by
    --> t : ℝ  ⊢ ContinuousAt (fun t => (fld k) ↑(NG a (A + t • ee k))) t
    refine tendsto_iff_norm_sub_tendsto_zero.2 (Continuous.tendsto' ?_ _ _ (by simp))
    --> ⊢ Continuous fun e => ‖(fld k) ↑(NG a (A + e • ee k)) - (fun t => (fld k) ↑(NG a (A + t • ee k))) t‖
    simp only [norm_eq_sqrt_real_inner (F := HH), real_inner_sub_sub_self, fld_ip, if_true, NG_ip ha ha, ng]; /-> ⊢ Continuous fun e => √(rexp (-‖A + e • ee k - (A + e • ee k)‖ ^ 2 / (a + a)) / (π * √π * ((a + a) * √(a + a))) - 2 * (rexp (-‖A + e • ee k - (A + t • ee k)‖ ^ 2 / (a + a)) / (π * √π * ((a + a) * √(a + a)))) + rexp (-‖A + t • ee k - (A + t • ee k)‖ ^ 2 / (a + a)) / (π * √π * ((a + a) * √(a + a)))) -/ fun_prop
  have e (t : ℝ) {w} (hw : w ∈ GS) : ⟪gr a (A + t • ee k), w⟫ = ⟪gr a A + ∫ u in (0 : ℝ)..t, fld k (NG a (A + u • ee k)), w⟫ := by
    have hw : w ∈ closure (LinearMap.range grad : Set HH) := hw
    refine (closure_minimal (s := (LinearMap.range grad : Set HH)) (t := {w | ⟪gr a (A + t • ee k), w⟫ = ⟪gr a A + ∫ u in (0 : ℝ)..t, fld k (NG a (A + u • ee k)), w⟫}) ?_
      (isClosed_eq (by fun_prop) (by fun_prop))) hw
    --> ⊢ ↑grad.range ⊆ {w | ⟪gr a (A + t • ee k), w⟫ = ⟪gr a A + ∫ (u : ℝ) in 0..t, (fld k) ↑(NG a (A + u • ee k)), w⟫}
    rintro _ ⟨f, rfl⟩
    --> f : ↥NF
    --> ⊢ grad f ∈ {w | ⟪gr a (A + t • ee k), w⟫ = ⟪gr a A + ∫ (u : ℝ) in 0..t, (fld k) ↑(NG a (A + u • ee k)), w⟫}
    have := (innerSL ℝ (grad f)).intervalIntegral_comp_comm (c.intervalIntegrable (μ := volume) 0 t)
    --> this : ∫ (x : ℝ) in 0..t, ((innerSL ℝ) (grad f)) ((fld k) ↑(NG a (A + x • ee k))) = ((innerSL ℝ) (grad f)) (∫ (x : ℝ) in 0..t, (fld k) ↑(NG a (A + x • ee k)))
    have i : Continuous fun t : ℝ => ⟪fld k (NG a (A + t • ee k)), grad f⟫ := c.inner continuous_const
    simp only [innerSL_apply_apply, ← real_inner_comm (grad f), fld_grad] at this i
    --> this : ∫ (x : ℝ) in 0..t, ⟪↑(NG a (A + x • ee k)), (DD k) f⟫ = ⟪∫ (x : ℝ) in 0..t, (fld k) ↑(NG a (A + x • ee k)), grad f⟫
    --> i : Continuous fun t => ⟪↑(NG a (A + t • ee k)), (DD k) f⟫
    rw [Set.mem_setOf_eq, inner_add_left, ← this, intervalIntegral.integral_eq_sub_of_hasDerivAt (fun u _ => shift_der ha A k f u)
      (i.intervalIntegrable ..)]
    --> ⊢ ⟪gr a (A + t • ee k), grad f⟫ = ⟪gr a A, grad f⟫ + (⟪↑(NG a (A + t • ee k)), ↑f⟫ - ⟪↑(NG a (A + 0 • ee k)), ↑f⟫)
    simp [gr_grad ha]
  have e' (t : ℝ) := e t (dip_GS l (NG b B))
  --> e' : ∀ (t : ℝ), ⟪gr a (A + t • ee k), (dip l) ↑(NG b B)⟫ = ⟪gr a A + ∫ (u : ℝ) in 0..t, (fld k) ↑(NG a (A + u • ee k)), (dip l) ↑(NG b B)⟫
  have d1 := ((c.integral_hasStrictDerivAt 0 0).hasDerivAt.const_add (gr a A)).inner ℝ (hasDerivAt_const 0 (dip l (NG b B)))
  --> d1 : HasDerivAt (fun t => ⟪gr a A + ∫ (x : ℝ) in 0..t, (fld k) ↑(NG a (A + x • ee k)), (dip l) ↑(NG b B)⟫) (⟪gr a A + ∫ (x : ℝ) in 0..0, (fld k) ↑(NG a (A + x • ee k)), 0⟫ + ⟪(fld k) ↑(NG a (A + 0 • ee k)), (dip l) ↑(NG b B)⟫) 0
  simp only [← e', dip_ip (gr_GS ha _), gr_fld ha hb] at d1
  --> d1 : HasDerivAt (fun t => ((A + t • ee k).ofLp l - B.ofLp l) * bo 1 (‖A + t • ee k - B‖ ^ 2) (a + b) / (π * √π)) … 0
  have d2 := (((((hasDerivAt_id (0 : ℝ)).mul_const (ee k l)).const_add (A l)).sub_const (B l)).mul
    ((Eu_dd 1 _ (√(a + b))⁻¹).comp 0 (nsq_der A B k 0))).div_const (π * √π)
  --> d2 : HasDerivAt (fun x => ((fun x => A.ofLp l + id x * (ee k).ofLp l - B.ofLp l) * (fun d => Eu 1 d (√(a + b))⁻¹) ∘ fun t => ‖A + t • ee k - B‖ ^ 2) x / (π * √π)) ((1 * (ee k).ofLp l * ((fun d => Eu 1 d (√(a + b))⁻¹) ∘ fun t => ‖A + t • ee k - B‖ ^ 2) 0 + (A.ofLp l + id 0 * (ee k).ofLp l - B.ofLp l) * (-Eu (1 + 1) (‖A + 0 • ee k - B‖ ^ 2) (√(a + b))⁻¹ * (2 * (A.ofLp k + 0 - B.ofLp k)))) / (π * √π)) 0
  have := d1.unique d2
  --> this : ⟪gr a A + ∫ (x : ℝ) in 0..0, (fld k) ↑(NG a (A + x • ee k)), 0⟫ + ⟪(fld k) ↑(NG a (A + 0 • ee k)), (dip l) ↑(NG b B)⟫ = (1 * (ee k).ofLp l * ((fun d => Eu 1 d (√(a + b))⁻¹) ∘ fun t => ‖A + t • ee k - B‖ ^ 2) 0 + (A.ofLp l + id 0 * (ee k).ofLp l - B.ofLp l) * (-Eu (1 + 1) (‖A + 0 • ee k - B‖ ^ 2) (√(a + b))⁻¹ * (2 * (A.ofLp k + 0 - B.ofLp k)))) / (π * √π)
  simp only [inner_zero_right, zero_add, zero_smul, add_zero, id, zero_mul, Function.comp] at this
  --> this : ⟪(fld k) ↑(NG a A), (dip l) ↑(NG b B)⟫ = (1 * (ee k).ofLp l * Eu 1 (‖A - B‖ ^ 2) (√(a + b))⁻¹ + (A.ofLp l - B.ofLp l) * (-Eu (1 + 1) (‖A - B‖ ^ 2) (√(a + b))⁻¹ * (2 * (A.ofLp k - B.ofLp k)))) / (π * √π)
  rw [real_inner_comm, dip_ip (dip_GS l _), real_inner_comm, this]
  --> ⊢ (1 * (ee k).ofLp l * Eu 1 (‖A - B‖ ^ 2) (√(a + b))⁻¹ + (A.ofLp l - B.ofLp l) * (-Eu (1 + 1) (‖A - B‖ ^ 2) (√(a + b))⁻¹ * (2 * (A.ofLp k - B.ofLp k)))) / (π * √π) = …
  simp only [bo, ee, EuclideanSpace.single_apply]; /-> ⊢ ((1 * if l = k then 1 else 0) * Eu 1 (‖A - B‖ ^ 2) (√(a + b))⁻¹ + …) / (π * √π) = ((if l = k then 1 else 0) * Eu 1 (‖A - B‖ ^ 2) (√(a + b))⁻¹ - … * Eu 2 (‖A - B‖ ^ 2) (√(a + b))⁻¹) / (π * √π) -/ ring

/-! ## Gaussian kernels as sums of squares -/
lemma gk_hi {a : ℝ} (ha : 0 < a) (f g : BF) :
    HI (fun z : Space × Space => exp (-a * ‖z.1 - z.2‖ ^ 2) * (f z.1 * g z.2)) (kint (fun r => exp (-a * r ^ 2)) f g) :=
  ⟨(f.hi.prod g.hi).1.bdd_mul (c := 1) (by fun_prop) (.of_forall fun z => by rw [norm_eq_abs, abs_exp]; exact gs_le ha.le ..), rfl⟩
lemma gs_sq {a : ℝ} (ha : 0 < a) (x y : Space) : HI (fun z => gs (2 * a) z x * gs (2 * a) z y) (vol (2 * a + 2 * a) * gs a y x) :=
  (gs_ovl (by positivity : 0 < 2 * a + 2 * a) x y).congr (fun z => by rw [gs_comm _ z, gs_comm _ z]) (by
    --> ⊢ vol (2 * a + 2 * a) * gs a y x = ovl (2 * a) x (2 * a) y
    rw [ovl, mul_comm]; congr 2; field_simp; /-> ⊢ 1 + 1 = 2 -/ ring)
lemma fub_sq {α} [MeasureSpace α] [SFinite (volume : Measure α)] {a : ℝ} (ha : 0 < a) {X Y : α → Space} (hX : Measurable X) (hY : Measurable Y)
    {F : α → ℝ} (hF : Measurable F) {v} (h : HI (fun p => gs a (Y p) (X p) * F p) v) :
    HI (fun z => ∫ p, gs (2 * a) z (X p) * gs (2 * a) z (Y p) * F p) (vol (2 * a + 2 * a) * v) := by
  have hi : Integrable (Function.uncurry fun p z => gs (2 * a) z (X p) * gs (2 * a) z (Y p) * F p) (volume.prod volume) := by
    refine (integrable_prod_iff (Measurable.aestronglyMeasurable (by unfold gs Function.uncurry; fun_prop))).2
      ⟨.of_forall fun p => (gs_sq ha (X p) (Y p)).1.mul_const (F p), (h.1.abs.const_mul (vol (2 * a + 2 * a))).congr (.of_forall fun p => ?_)⟩
    --> p : α
    --> ⊢ (fun x => vol (2 * a + 2 * a) * |gs a (Y x) (X x) * F x|) p = (fun x => ∫ (y : Space), ‖Function.uncurry (fun p z => …) (x, y)‖) p
    simp only [Function.uncurry, norm_eq_abs, abs_mul, abs_of_pos (gs_pos ..), integral_mul_const, (gs_sq ha _ _).2]; /-> ⊢ vol (2 * a + 2 * a) * (gs a (Y p) (X p) * |F p|) = vol (2 * a + 2 * a) * gs a (Y p) (X p) * |F p| -/ ring
  refine ⟨hi.integral_prod_right, ?_⟩
  --> ⊢ ∫ (x : Space), (fun z => ∫ (p : α), gs (2 * a) z (X p) * gs (2 * a) z (Y p) * F p) x = vol (2 * a + 2 * a) * v
  rw [← integral_integral_swap hi, ← (h.mul _).2]; simp only [integral_mul_const, (gs_sq ha _ _).2]; /-> ⊢ ∫ (x : α), vol (2 * a + 2 * a) * gs a (Y x) (X x) * F x = ∫ (x : α), vol (2 * a + 2 * a) * (gs a (Y x) (X x) * F x) -/ simp only [mul_assoc]
lemma gw_gw {a : ℝ} (ha : 0 < a) (f g : BF) :
    HI (fun z => gw (2 * a) z f * gw (2 * a) z g) (vol (2 * a + 2 * a) * kint (fun r => exp (-a * r ^ 2)) f g) :=
  (fub_sq ha measurable_fst measurable_snd (Continuous.measurable (by fun_prop)) (gk_hi ha f g)).congr (fun z => by
    --> ⊢ gw (2 * a) z f * gw (2 * a) z g = ∫ (p : Space × Space), gs (2 * a) z p.1 * gs (2 * a) z p.2 * (↑f p.1 * ↑g p.2)
    rw [gw, gw, ← integral_prod_mul]; congr 1; funext p; ring) rfl
lemma gw_gs {a : ℝ} (ha : 0 < a) (f : BF) (y : Space) : HI (fun z => gs (2 * a) z y * gw (2 * a) z f) (vol (2 * a + 2 * a) * gw a y f) :=
  (fub_sq ha measurable_id measurable_const f.cont.measurable (gw_hi ha.le y f)).congr (fun z => by
    --> ⊢ gs (2 * a) z y * gw (2 * a) z f = ∫ (p : Space), gs (2 * a) z (id p) * gs (2 * a) z y * ↑f p
    rw [gw, ← integral_const_mul]; congr 1; funext p; simp only [id]; ring) rfl
lemma gw_self {a : ℝ} (ha : 0 < a) (f g : BF) :
    HI (fun z => ⟪mu (GG (2 * a) z) f, mu (GG (2 * a) z) g⟫) (vol (2 * a + 2 * a) * ⟪f, g⟫) :=
  (fub_sq ha measurable_id measurable_id (mu f g).cont.measurable ((mu f g).hi.congr (fun _ => by simp [gs]) rfl)).congr (fun z => by
    --> ⊢ ⟪(mu ↑(GG (2 * a) z)) f, (mu ↑(GG (2 * a) z)) g⟫ = ∫ (p : Space), gs (2 * a) z (id p) * gs (2 * a) z (id p) * ↑((mu f) g) p
    rw [inner_int]; congr 1; funext p; simp only [mu_apply, id, GG_fn (by positivity : 0 < 2 * a)]; ring) rfl

end QM
end

noncomputable section
namespace QM
open Finset
open scoped RealInnerProductSpace

/-! ## Finite sums -/
section
variable {ι α β γ δ ε M : Type} [AddCommMonoid M] {s : Finset ι} {g : ι → M}
  {A : Finset α} {B : Finset β} {C : Finset γ} {D : Finset δ} {E : Finset ε}
lemma pl0 {f : ι → M} (h : ∀ i ∈ s, f i = g i) : ∑ i ∈ s, f i = ∑ i ∈ s, g i := sum_congr rfl h
lemma pl1 {f : α → ι → M} (h : ∀ i ∈ s, ∑ a ∈ A, f a i = g i) : ∑ a ∈ A, ∑ i ∈ s, f a i = ∑ i ∈ s, g i := sum_comm.trans (pl0 h)
lemma pl2 {f : α → β → ι → M} (h : ∀ i ∈ s, ∑ a ∈ A, ∑ b ∈ B, f a b i = g i) : ∑ a ∈ A, ∑ b ∈ B, ∑ i ∈ s, f a b i = ∑ i ∈ s, g i :=
  (pl0 fun _ _ => sum_comm).trans (pl1 h)
lemma pl3 {f : α → β → γ → ι → M} (h : ∀ i ∈ s, ∑ a ∈ A, ∑ b ∈ B, ∑ c ∈ C, f a b c i = g i) :
    ∑ a ∈ A, ∑ b ∈ B, ∑ c ∈ C, ∑ i ∈ s, f a b c i = ∑ i ∈ s, g i := (pl0 fun _ _ => pl2 fun _ _ => rfl).trans (pl1 h)
lemma pl4 {f : α → β → γ → δ → ι → M} (h : ∀ i ∈ s, ∑ a ∈ A, ∑ b ∈ B, ∑ c ∈ C, ∑ d ∈ D, f a b c d i = g i) :
    ∑ a ∈ A, ∑ b ∈ B, ∑ c ∈ C, ∑ d ∈ D, ∑ i ∈ s, f a b c d i = ∑ i ∈ s, g i := (pl0 fun _ _ => pl3 fun _ _ => rfl).trans (pl1 h)
lemma pl5 {f : α → β → γ → δ → ε → ι → M} (h : ∀ i ∈ s, ∑ a ∈ A, ∑ b ∈ B, ∑ c ∈ C, ∑ d ∈ D, ∑ e ∈ E, f a b c d e i = g i) :
    ∑ a ∈ A, ∑ b ∈ B, ∑ c ∈ C, ∑ d ∈ D, ∑ e ∈ E, ∑ i ∈ s, f a b c d e i = ∑ i ∈ s, g i := (pl0 fun _ _ => pl4 fun _ _ => rfl).trans (pl1 h)
end
/-- Proves an equation between nested sums that differ by the order of summation. -/
syntax "reorder" : tactic
macro_rules | `(tactic| reorder) => `(tactic| first
  | ((with_reducible_and_instances refine pl0 fun _ _ => ?_); reorder) | ((with_reducible_and_instances refine pl1 fun _ _ => ?_); reorder)
  | ((with_reducible_and_instances refine pl2 fun _ _ => ?_); reorder) | ((with_reducible_and_instances refine pl3 fun _ _ => ?_); reorder)
  | ((with_reducible_and_instances refine pl4 fun _ _ => ?_); reorder) | ((with_reducible_and_instances refine pl5 fun _ _ => ?_); reorder) | ring1)
macro "sums" : tactic => `(tactic| ((try simp only [Finset.mul_sum, Finset.sum_mul, Finset.sum_div]) <;> reorder))

lemma sum_cut {M} [AddCommMonoid M] {n m : ℕ} (h : n ≤ m) (f : ℕ → M) : ∑ i ∈ range m, (if i < n then f i else 0) = ∑ i ∈ range n, f i := by
  rw [← sum_filter]; congr 1; ext; simp; omega
lemma sum_flat (n : ℕ) (F : ℕ → ℕ → ℝ) : ∀ k, ∑ a ∈ range (k * n), F (a / n) (a % n) = ∑ p ∈ range k, ∑ q ∈ range n, F p q
  | 0 => by simp
  | k + 1 => by
    rw [Nat.succ_mul, sum_range_add, sum_flat n F k, sum_range_succ]
    refine congr_arg _ (pl0 fun q hq => ?_)
    have h := mem_range.1 hq
    rw [Nat.mul_add_mod_of_lt h, mul_comm, Nat.mul_add_div (by omega), Nat.div_eq_of_lt h, add_zero]
lemma sum_tri {F : ℕ → ℕ → ℝ} (h : ∀ i j, F i j = F j i) :
    ∀ n, ∑ i ∈ range n, ∑ j ∈ range n, F i j = ∑ i ∈ range n, ∑ j ∈ range (i + 1), (2 - dl i j) * F i j
  | 0 => rfl
  | n + 1 => by
    --> ⊢ ∑ i ∈ range (n + 1), ∑ j ∈ range (n + 1), F i j = ∑ i ∈ range (n + 1), ∑ j ∈ range (i + 1), (2 - dl i j) * F i j
    rw [sum_range_succ, sum_range_succ (fun i => ∑ j ∈ range (i + 1), _), ← sum_tri h n]
    --> ⊢ ∑ x ∈ range n, ∑ j ∈ range (n + 1), F x j + ∑ j ∈ range (n + 1), F n j = ∑ i ∈ range n, ∑ j ∈ range n, F i j + ∑ j ∈ range (n + 1), (2 - dl n j) * F n j
    have : ∑ j ∈ range n, (2 - dl n j) * F n j = 2 * ∑ j ∈ range n, F n j := by
      rw [mul_sum]; /-> ⊢ ∑ j ∈ range n, (2 - dl n j) * F n j = ∑ i ∈ range n, 2 * F n i -/ exact pl0 fun j hj => by simp [dl, (mem_range.1 hj).ne']
    simp only [sum_range_succ, sum_add_distrib, this, dl_self]; rw [pl0 fun i _ => h i n]; /-> ⊢ ∑ x ∈ range n, ∑ j ∈ range n, F x j + ∑ i ∈ range n, F n i + (∑ j ∈ range n, F n j + F n n) = ∑ x ∈ range n, ∑ j ∈ range n, F x j + (2 * ∑ j ∈ range n, F n j + (2 - 1) * F n n) -/ ring
lemma sum_dl {n p : ℕ} (h : p ∈ range n) (f : ℕ → ℝ) : ∑ q ∈ range n, dl p q * f q = f p := by simp [dl, mem_range.1 h]
lemma sum_dl' {n p : ℕ} (h : p ∈ range n) (f : ℕ → ℝ) : ∑ q ∈ range n, dl q p * f q = f p := by simp [dl, mem_range.1 h]

def qf (n : ℕ) (A : ℕ → ℕ → ℝ) (c : ℕ → ℝ) : ℝ := ∑ p ∈ range n, ∑ q ∈ range n, A p q * (c p * c q)
def mv (n : ℕ) (A : ℕ → ℕ → ℝ) (c : ℕ → ℝ) (b : ℕ) : ℝ := ∑ p ∈ range n, A b p * c p
def Q4 (n : ℕ) (W : ℕ → ℕ → ℕ → ℕ → ℝ) (F G : ℕ → ℕ → ℝ) : ℝ :=
  ∑ p ∈ range n, ∑ q ∈ range n, ∑ r ∈ range n, ∑ s ∈ range n, W p q r s * (F p q * G r s)
lemma psd_qf {n A} (h : Numerics.psd n A) (c) : 0 ≤ qf n A c := (h c).trans_eq (by unfold qf; sums)
lemma bessel {χ m} (h : ON χ m) (f : BF) : ∑ p ∈ range m, ⟪(χ p).1, f⟫ ^ 2 ≤ ⟪f, f⟫ := by
  have o : Orthonormal ℝ fun p : Fin m => (χ p).1 := orthonormal_iff_ite.2 fun p q => by rw [h p p.2 q q.2]; /-> p q : Fin m  ⊢ dl ↑p ↑q = if p = q then 1 else 0 -/ simp [dl, Fin.val_inj]
  simpa [sum_range] using o.sum_inner_products_le f (s := univ)
lemma ON.mono {χ m n} (h : ON χ m) (k : n ≤ m) : ON χ n := fun p a q b => h p (by omega) q (by omega)
def lc (χ : ℕ → NF) (m : ℕ) (c : ℕ → ℝ) : NF := ∑ p ∈ range m, c p • χ p
lemma lc_val (χ m c) : (lc χ m c).1 = ∑ p ∈ range m, c p • (χ p).1 := by simp [lc]
lemma lc_ip {χ m} (h : ON χ m) (c) {p} (hp : p < m) : ⟪(χ p).1, (lc χ m c).1⟫ = c p := by
  rw [lc_val, inner_sum, ← sum_dl (mem_range.2 hp) c]
  --> ⊢ ∑ i ∈ range m, ⟪↑(χ p), c i • ↑(χ i)⟫ = ∑ q ∈ range m, dl p q * c q
  exact pl0 fun q hq => by rw [inner_smul_right, h p hp q (mem_range.1 hq), mul_comm]
lemma ip_mu (w f g : BF) : ⟪mu w f, g⟫ = ⟪w, mu f g⟫ := by simp only [inner_int, mu_apply, mul_assoc]

end QM
end

noncomputable section
namespace QM
open Finset
open scoped RealInnerProductSpace

/-! ## Inequalities for reduced density matrices -/
section
variable (n : ℕ) (Φ : FS)
lemma T1_add (A B : ℕ → ℕ → ℝ) : T1 n Φ (fun p q => A p q + B p q) = T1 n Φ A + T1 n Φ B := by simp only [T1, add_mul, sum_add_distrib]
lemma T1_sub (A B : ℕ → ℕ → ℝ) : T1 n Φ (fun p q => A p q - B p q) = T1 n Φ A - T1 n Φ B := by simp only [T1, sub_mul, sum_sub_distrib]
lemma T1_mul (c) (A : ℕ → ℕ → ℝ) : T1 n Φ (fun p q => c * A p q) = c * T1 n Φ A := by unfold T1; /-> ⊢ ∑ p ∈ range n, ∑ q ∈ range n, (fun p q => c * A p q) p q * g1 Φ p q = c * ∑ p ∈ range n, ∑ q ∈ range n, A p q * g1 Φ p q -/ sums
lemma T1_sum {ι : Type} (s : Finset ι) (A : ι → ℕ → ℕ → ℝ) : T1 n Φ (fun p q => ∑ i ∈ s, A i p q) = ∑ i ∈ s, T1 n Φ (A i) := by unfold T1; /-> ⊢ ∑ p ∈ range n, ∑ q ∈ range n, (fun p q => ∑ i ∈ s, A i p q) p q * g1 Φ p q = ∑ i ∈ s, ∑ p ∈ range n, ∑ q ∈ range n, A i p q * g1 Φ p q -/ sums
lemma T2_add (A B : ℕ → ℕ → ℕ → ℕ → ℝ) : T2 n Φ (fun p q r s => A p q r s + B p q r s) = T2 n Φ A + T2 n Φ B := by simp only [T2, add_mul, sum_add_distrib]
lemma T2_sub (A B : ℕ → ℕ → ℕ → ℕ → ℝ) : T2 n Φ (fun p q r s => A p q r s - B p q r s) = T2 n Φ A - T2 n Φ B := by simp only [T2, sub_mul, sum_sub_distrib]
lemma T2_mul (c) (A : ℕ → ℕ → ℕ → ℕ → ℝ) : T2 n Φ (fun p q r s => c * A p q r s) = c * T2 n Φ A := by unfold T2; /-> ⊢ ∑ p ∈ range n, ∑ q ∈ range n, ∑ r ∈ range n, ∑ s ∈ range n, (fun p q r s => c * A p q r s) p q r s * g2 Φ p q r s = c * ∑ p ∈ range n, ∑ q ∈ range n, ∑ r ∈ range n, ∑ s ∈ range n, A p q r s * g2 Φ p q r s -/ sums
lemma T2_sum {ι : Type} (t : Finset ι) (A : ι → ℕ → ℕ → ℕ → ℕ → ℝ) : T2 n Φ (fun p q r s => ∑ i ∈ t, A i p q r s) = ∑ i ∈ t, T2 n Φ (A i) := by unfold T2; /-> ⊢ ∑ p ∈ range n, ∑ q ∈ range n, ∑ r ∈ range n, ∑ s ∈ range n, (fun p q r s => ∑ i ∈ t, A i p q r s) p q r s * g2 Φ p q r s = ∑ i ∈ t, ∑ p ∈ range n, ∑ q ∈ range n, ∑ r ∈ range n, ∑ s ∈ range n, A i p q r s * g2 Φ p q r s -/ sums
lemma g1_sym (p q) : g1 Φ p q = g1 Φ q p := pl0 fun _ _ => real_inner_comm _ _
lemma g2_sym (p q r s) : g2 Φ p q r s = g2 Φ r s p q := pl0 fun _ _ => pl0 fun _ _ => real_inner_comm _ _
lemma g2_swap (p q r s) : g2 Φ p q r s = g2 Φ q p s r :=
  pl1 fun _ _ => pl0 fun _ _ => by rw [an_an, an_an (s, _), inner_neg_neg]
lemma ipEE (p q r s) : ⟪EE p q Φ, EE r s Φ⟫ = g2 Φ q r p s + dl p r * g1 Φ q s := by rw [EE_adj, g2_eq]
def Eop (A : ℕ → ℕ → ℝ) : FS := ∑ p ∈ range n, ∑ q ∈ range n, A p q • EE p q Φ
def GZ (Z : ℕ → ℕ → ℕ → ℕ → ℝ) : ℝ := ∑ k ∈ range n, T1 n Φ (fun p q => Z k p k q) + T2 n Φ fun p q r s => Z r p q s
lemma ip_sum2 (u v : ℕ → ℕ → FS) (A B : ℕ → ℕ → ℝ) : ⟪∑ p ∈ range n, ∑ q ∈ range n, A p q • u p q, ∑ p ∈ range n, ∑ q ∈ range n, B p q • v p q⟫ =
    Q4 n (fun p q r s => ⟪u p q, v r s⟫) A B := by
  simp only [sum_inner]; simp only [inner_sum, real_inner_smul_left, inner_smul_right, Q4]; /-> ⊢ ∑ x ∈ range n, ∑ x_1 ∈ range n, ∑ x_2 ∈ range n, ∑ x_3 ∈ range n, B x_2 x_3 * (A x x_1 * ⟪u x x_1, v x_2 x_3⟫) = ∑ x ∈ range n, ∑ x_1 ∈ range n, ∑ x_2 ∈ range n, ∑ x_3 ∈ range n, ⟪u x x_1, v x_2 x_3⟫ * (A x x_1 * B x_2 x_3) -/ sums
lemma Q4_add (A B : ℕ → ℕ → ℕ → ℕ → ℝ) (F G) : Q4 n (fun p q r s => A p q r s + B p q r s) F G = Q4 n A F G + Q4 n B F G := by simp only [Q4, add_mul, sum_add_distrib]
lemma Q4_sub (A B : ℕ → ℕ → ℕ → ℕ → ℝ) (F G) : Q4 n (fun p q r s => A p q r s - B p q r s) F G = Q4 n A F G - Q4 n B F G := by simp only [Q4, sub_mul, sum_sub_distrib]
lemma Q4_mul (c) (A : ℕ → ℕ → ℕ → ℕ → ℝ) (F G) : Q4 n (fun p q r s => c * A p q r s) F G = c * Q4 n A F G := by unfold Q4; /-> ⊢ ∑ p ∈ range n, ∑ q ∈ range n, ∑ r ∈ range n, ∑ s ∈ range n, (fun p q r s => c * A p q r s) p q r s * (F p q * G r s) = c * ∑ p ∈ range n, ∑ q ∈ range n, ∑ r ∈ range n, ∑ s ∈ range n, A p q r s * (F p q * G r s) -/ sums
lemma Q4_pos (u : ℕ → ℕ → FS) (A) : 0 ≤ Q4 n (fun p q r s => ⟪u p q, u r s⟫) A A := ip_sum2 n u u A A ▸ real_inner_self_nonneg
lemma Q4_dl (g A B : ℕ → ℕ → ℝ) : Q4 n (fun p q r s => dl p r * g q s) A B = ∑ k ∈ range n, ∑ p ∈ range n, ∑ q ∈ range n, A k p * B k q * g p q :=
  pl0 fun p hp => pl0 fun q _ => pl1 fun s _ => by simp only [mul_assoc, sum_dl hp]; /-> ⊢ g q s * (A p q * B p s) = A p q * (B p s * g q s) -/ ring
lemma Eop_ip (A B) : ⟪Eop n Φ A, Eop n Φ B⟫ = GZ n Φ fun p q r s => A p q * B r s := by
  simp only [Eop, ip_sum2, ipEE, Q4_add, Q4_dl, GZ]; rw [add_comm]; congr 1; unfold Q4 T2; /-> ⊢ ∑ p ∈ range n, ∑ q ∈ range n, ∑ r ∈ range n, ∑ s ∈ range n, (fun p q r => g2 Φ q r p) p q r s * (A p q * B r s) = ∑ p ∈ range n, ∑ q ∈ range n, ∑ r ∈ range n, ∑ s ∈ range n, (fun p q r s => A r p * B q s) p q r s * g2 Φ p q r s -/ sums
lemma Eop_one (A) : ⟪Φ, Eop n Φ A⟫ = T1 n Φ A := by simp only [Eop, inner_sum, inner_smul_right, g1_eq, T1]
lemma Eop_add (A B : ℕ → ℕ → ℝ) : Eop n Φ (fun p q => A p q + B p q) = Eop n Φ A + Eop n Φ B := by simp only [Eop, add_smul, sum_add_distrib]
lemma Eop_sub (A B : ℕ → ℕ → ℝ) : Eop n Φ (fun p q => A p q - B p q) = Eop n Φ A - Eop n Φ B := by simp only [Eop, sub_smul, sum_sub_distrib]
lemma Eop_mul (c) (A : ℕ → ℕ → ℝ) : Eop n Φ (fun p q => c * A p q) = c • Eop n Φ A := by simp only [Eop, smul_sum, mul_smul]
lemma Eop_cut {m} (h : n ≤ m) {A : ℕ → ℕ → ℝ} (z : ∀ p q, ¬(p < n ∧ q < n) → A p q = 0) : Eop m Φ A = Eop n Φ A := by
  simp only [Eop, ← sum_cut h]
  --> ⊢ ∑ p ∈ range m, ∑ q ∈ range m, A p q • (EE p q) Φ = ∑ i ∈ range m, if i < n then ∑ i_1 ∈ range m, if i_1 < n then A i i_1 • (EE i i_1) Φ else 0 else 0
  refine pl0 fun p _ => ?_
  --> p : ℕ;  x✝ : p ∈ range m
  --> ⊢ ∑ q ∈ range m, A p q • (EE p q) Φ = if p < n then ∑ i ∈ range m, if i < n then A p i • (EE p i) Φ else 0 else 0
  split_ifs with a
  --> a : p < n
  --> ⊢ ∑ q ∈ range m, A p q • (EE p q) Φ = ∑ i ∈ range m, if i < n then A p i • (EE p i) Φ else 0
  · exact pl0 fun q _ => by split_ifs with b; rfl; /-> q : ℕ;  x✝ : q ∈ range m;  b : ¬q < n  ⊢ A p q • (EE p q) Φ = 0 -/ simp [z p q (by tauto)]
  --> a : ¬p < n  ⊢ ∑ q ∈ range m, A p q • (EE p q) Φ = 0
  · exact sum_eq_zero fun q _ => by simp [z p q (by tauto)]
lemma T1_anti {A : ℕ → ℕ → ℝ} (h : ∀ p q, A q p = -A p q) : T1 n Φ A = 0 := by
  have : T1 n Φ A = -1 * T1 n Φ A := by rw [← T1_mul]; /-> ⊢ T1 n Φ A = T1 n Φ fun p q => -1 * A p q -/ exact pl1 fun p _ => pl0 fun q _ => by rw [h, g1_sym]; /-> p : ℕ;  x✝¹ : p ∈ range n;  q : ℕ;  x✝ : q ∈ range n  ⊢ -A p q * g1 Φ p q = (fun p q => -1 * A p q) p q * g1 Φ p q -/ ring
  linarith
lemma Eop_as {A B : ℕ → ℕ → ℝ} (h : ∀ p q, A q p = -A p q) (k : ∀ p q, B q p = B p q) :
    ⟪Eop n Φ A, Eop n Φ B⟫ = ∑ b ∈ range n, T1 n Φ fun p q => A b p * B b q := by
  have : T2 n Φ (fun p q r s => A r p * B q s) = -1 * T2 n Φ fun p q r s => A r p * B q s := by
    rw [← T2_mul]; /-> ⊢ (T2 n Φ fun p q r s => A r p * B q s) = T2 n Φ fun p q r s => -1 * (A r p * B q s) -/ exact pl2 fun p _ => pl2 fun q _ => pl0 fun r _ => pl0 fun s _ => by dsimp only; rw [h, k, g2_sym]; /-> p : ℕ;  x✝³ : p ∈ range n;  q : ℕ;  x✝² : q ∈ range n;  r : ℕ;  x✝¹ : r ∈ range n;  s : ℕ;  x✝ : s ∈ range n  ⊢ -A r p * B q s * g2 Φ p q r s = -1 * (A r p * B q s) * g2 Φ p q r s -/ ring
  rw [Eop_ip, GZ]; /-> ⊢ ((∑ k ∈ range n, T1 n Φ fun p q => A k p * B k q) + T2 n Φ fun p q r s => A r p * B q s) = … -/ linarith

lemma G1_pos (L : ℕ → ℕ → ℝ) (l : ℝ) : 0 ≤ GZ n Φ (fun p q r s => L p q * L r s) + 2 * T1 n Φ (fun p q => l * L p q) + l ^ 2 * ⟪Φ, Φ⟫ := by
  have := real_inner_self_nonneg (x := l • Φ + Eop n Φ L)
  --> this : 0 ≤ ⟪l • Φ + Eop n Φ L, l • Φ + Eop n Φ L⟫
  simp only [real_inner_add_add_self, real_inner_smul_left, inner_smul_right, Eop_ip, Eop_one] at this
  --> this : 0 ≤ l * (l * ⟪Φ, Φ⟫) + 2 * (l * T1 n Φ L) + GZ n Φ fun p q r s => L p q * L r s
  rw [T1_mul]; /-> ⊢ 0 ≤ (GZ n Φ fun p q r s => L p q * L r s) + 2 * (l * T1 n Φ L) + l ^ 2 * ⟪Φ, Φ⟫ -/ linarith
lemma G3_pos (L : ℕ → ℕ → ℝ) : 0 ≤ 2 * ∑ k ∈ range n, T1 n Φ (fun p q => L k p * L k q) - T2 n Φ (fun p q r s => L s p * L q r) -
    1 / 2 * GZ n Φ fun p q r s => L p q * L r s := by
  let u (a b : Bool) (p q : ℕ) := cr (p, a) (an (q, b) Φ)
  let w (p q) := u true true p q - u false false p q
  have h := add_nonneg (add_nonneg (Q4_pos n (u true false) L) (Q4_pos n (u false true) L)) (mul_nonneg one_half_pos.le (Q4_pos n w L))
  --> h : 0 ≤ Q4 n (fun p q r s => ⟪u true false p q, u true false r s⟫) L L + Q4 n (fun p q r s => ⟪u false true p q, u false true r s⟫) L L + 1 / 2 * Q4 n (fun p q r s => ⟪w p q, w r s⟫) L L
  have e (p q r s) : ⟪u true false p q, u true false r s⟫ + ⟪u false true p q, u false true r s⟫ + 1 / 2 * ⟪w p q, w r s⟫ =
      3 / 2 * (dl p r * g1 Φ q s) - g2 Φ q r s p - 1 / 2 * g2 Φ q r p s := by
    have x (a b) := an_an (p, a) (s, b) Φ
    --> x : ∀ (a b : Bool), (an (p, a)) ((an (s, b)) Φ) = -(an (s, b)) ((an (p, a)) Φ)
    simp only [u, w, inner_sub_left, inner_sub_right, cr_l]
    simp only [an_cr, inner_sub_right, cr_r, inner_smul_right, g1, g2, dl_pair, x]; simp; ring
  simp only [← Q4_mul, ← Q4_add, e] at h
  --> h : 0 ≤ Q4 n (fun p q r s => 3 / 2 * (dl p r * g1 Φ q s) - g2 Φ q r s p - 1 / 2 * g2 Φ q r p s) L L
  simp only [Q4_sub, Q4_mul, Q4_dl] at h
  --> h : 0 ≤ 3 / 2 * ∑ k ∈ range n, ∑ p ∈ range n, ∑ q ∈ range n, L k p * L k q * g1 Φ p q - Q4 n (fun p q r s => g2 Φ q r s p) L L - 1 / 2 * Q4 n (fun p q r => g2 Φ q r p) L L
  rw [show Q4 n (fun p q r s => g2 Φ q r s p) L L = T2 n Φ (fun p q r s => L s p * L q r) by unfold Q4 T2; /-> ⊢ ∑ p ∈ range n, ∑ q ∈ range n, ∑ r ∈ range n, ∑ s ∈ range n, (fun p q r s => g2 Φ q r s p) p q r s * (L p q * L r s) = ∑ p ∈ range n, ∑ q ∈ range n, ∑ r ∈ range n, ∑ s ∈ range n, (fun p q r s => L s p * L q r) p q r s * g2 Φ p q r s -/ sums,
    show Q4 n (fun p q r s => g2 Φ q r p s) L L = T2 n Φ (fun p q r s => L r p * L q s) by unfold Q4 T2; sums] at h
  --> h : 0 ≤ (… - T2 n Φ fun p q r s => L s p * L q r) - 1 / 2 * T2 n Φ fun p q r s => L r p * L q s
  simp only [GZ, T1]; /-> ⊢ 0 ≤ (2 * ∑ k ∈ range n, ∑ x ∈ range n, ∑ x_1 ∈ range n, L k x * L k x_1 * g1 Φ x x_1 - T2 n Φ fun p q r s => L s p * L q r) - 1 / 2 * (∑ k ∈ range n, ∑ x ∈ range n, ∑ x_1 ∈ range n, L k x * L k x_1 * g1 Φ x x_1 + T2 n Φ fun p q r s => L r p * L q s) -/ linarith
lemma Q_pos (L : ℕ → ℕ → ℝ) : 0 ≤ T2 n Φ (fun p q r s => L p q * L r s) +
    (∑ p ∈ range n, ∑ q ∈ range n, (4 * (L p q * L p q) - 2 * (L p q * L q p))) * ⟪Φ, Φ⟫ -
    ∑ k ∈ range n, T1 n Φ fun p q => 2 * (L k p * L k q) + 2 * (L p k * L q k) - L k p * L q k - L p k * L k q := by
  let u (a b : Bool) (p q : ℕ) := cr (q, b) (cr (p, a) Φ)
  have h := add_nonneg (add_nonneg (Q4_pos n (u true false) L) (Q4_pos n (u false true) L))
    (add_nonneg (Q4_pos n (u true true) L) (Q4_pos n (u false false) L))
  --> h : 0 ≤ Q4 n (fun p q r s => ⟪u true false p q, u true false r s⟫) L L + Q4 n (fun p q r s => ⟪u false true p q, u false true r s⟫) L L + (Q4 n (fun p q r s => ⟪u true true p q, u true true r s⟫) L L + Q4 n (fun p q r s => ⟪u false false p q, u false false r s⟫) L L)
  let g (p q) := dl p q * ⟪Φ, Φ⟫ - g1 Φ p q
  have e (p q r s) : ⟪u true false p q, u true false r s⟫ + ⟪u false true p q, u false true r s⟫ +
      (⟪u true true p q, u true true r s⟫ + ⟪u false false p q, u false false r s⟫) =
      g2 Φ p q r s + 2 * (dl p r * g q s) + 2 * (dl q s * g p r) - dl p s * g q r - dl q r * g p s := by
    simp only [u, g, cr_l]
    rw [g2_sym, g1_sym Φ q s, g1_sym Φ p r, g1_sym Φ q r, g1_sym Φ p s, g2_swap]
    simp only [an_cr, map_sub, map_smul, inner_sub_right, cr_r, inner_smul_right, g1, g2, dl_pair]; simp; ring
  simp only [← Q4_add, e] at h
  --> h : 0 ≤ Q4 n (fun p q r s => g2 Φ p q r s + 2 * (dl p r * g q s) + 2 * (dl q s * g p r) - dl p s * g q r - dl q r * g p s) L L
  simp only [Q4_sub, Q4_mul, Q4_add] at h
  --> h : 0 ≤ Q4 n (g2 Φ) L L + 2 * Q4 n (fun p q r s => dl p r * g q s) L L + 2 * Q4 n (fun p q r s => dl q s * g p r) L L - Q4 n (fun p q r s => dl p s * g q r) L L - Q4 n (fun p q r s => dl q r * g p s) L L
  rw [show Q4 n (fun p q r s => dl q s * g p r) L L = Q4 n (fun p q r s => dl p r * g q s) (fun p q => L q p) (fun p q => L q p) by unfold Q4; /-> ⊢ ∑ p ∈ range n, ∑ q ∈ range n, ∑ r ∈ range n, ∑ s ∈ range n, (fun p q r s => dl q s * g p r) p q r s * (L p q * L r s) = ∑ p ∈ range n, ∑ q ∈ range n, ∑ r ∈ range n, ∑ s ∈ range n, (fun p q r s => dl p r * g q s) p q r s * ((fun p q => L q p) p q * (fun p q => L q p) r s) -/ sums,
    show Q4 n (fun p q r s => dl p s * g q r) L L = Q4 n (fun p q r s => dl p r * g q s) L (fun p q => L q p) by unfold Q4; /-> ⊢ ∑ p ∈ range n, ∑ q ∈ range n, ∑ r ∈ range n, ∑ s ∈ range n, (fun p q r s => dl p s * g q r) p q r s * (L p q * L r s) = ∑ p ∈ range n, ∑ q ∈ range n, ∑ r ∈ range n, ∑ s ∈ range n, (fun p q r s => dl p r * g q s) p q r s * (L p q * (fun p q => L q p) r s) -/ sums,
    show Q4 n (fun p q r s => dl q r * g p s) L L = Q4 n (fun p q r s => dl p r * g q s) (fun p q => L q p) L by unfold Q4; /-> ⊢ ∑ p ∈ range n, ∑ q ∈ range n, ∑ r ∈ range n, ∑ s ∈ range n, (fun p q r s => dl q r * g p s) p q r s * (L p q * L r s) = ∑ p ∈ range n, ∑ q ∈ range n, ∑ r ∈ range n, ∑ s ∈ range n, (fun p q r s => dl p r * g q s) p q r s * ((fun p q => L q p) p q * L r s) -/ sums,
    show Q4 n (g2 Φ) L L = T2 n Φ (fun p q r s => L p q * L r s) by unfold Q4 T2; sums] at h
  --> h : 0 ≤ (((T2 n Φ fun p q r s => L p q * L r s) + … + 2 * Q4 n (fun p q r s => dl p r * g q s) (fun p q => L q p) fun p q => L q p) - Q4 n (fun p q r s => dl p r * g q s) L fun p q => L q p) - Q4 n (fun p q r s => dl p r * g q s) (fun p q => L q p) L
  have k (A : ℕ → ℕ → ℝ) : ∑ p ∈ range n, ∑ q ∈ range n, A p q * g p q = (∑ p ∈ range n, A p p) * ⟪Φ, Φ⟫ - T1 n Φ A := by
    simp only [g, mul_sub, sum_sub_distrib, T1, sum_mul]; congr 1
    --> ⊢ ∑ x ∈ range n, ∑ x_1 ∈ range n, A x x_1 * (dl x x_1 * ⟪Φ, Φ⟫) = ∑ i ∈ range n, A i i * ⟪Φ, Φ⟫
    exact pl0 fun p hp => by simp only [mul_left_comm (A _ _), sum_dl hp]
  simp only [Q4_dl, k, sum_sub_distrib, ← sum_mul] at h
  rw [sum_comm (f := fun k p => L p k * L p k), sum_comm (f := fun k p => L p k * L k p)] at h
  simp only [T1_add, T1_sub, T1_mul, sum_add_distrib, sum_sub_distrib, ← mul_sum]; /-> ⊢ 0 ≤ … + (4 * ∑ i ∈ range n, ∑ i_1 ∈ range n, L i i_1 * L i i_1 - 2 * ∑ i ∈ range n, ∑ i_1 ∈ range n, L i i_1 * L i_1 i) * ⟪Φ, Φ⟫ - ((((2 * ∑ i ∈ range n, T1 n Φ fun p q => L i p * L i q) + 2 * ∑ i ∈ range n, T1 n Φ fun p q => L p i * L q i) - ∑ x ∈ range n, T1 n Φ fun p q => L x p * L q x) - ∑ x ∈ range n, T1 n Φ fun p q => L p x * L x q) -/ linarith

lemma an_le (p u) : ‖an p u‖ ≤ ‖u‖ := by
  have := real_inner_self_nonneg (x := cr p u)
  --> this : 0 ≤ ⟪(cr p) u, (cr p) u⟫
  rw [cr_l, an_cr, inner_sub_right, cr_r, dl_self, one_smul, real_inner_self_eq_norm_sq, real_inner_self_eq_norm_sq] at this
  --> this : 0 ≤ ‖u‖ ^ 2 - ‖(an p) u‖ ^ 2
  exact abs_le_abs_of_nonneg (norm_nonneg _) (le_of_sq_le_sq (by linarith) (norm_nonneg u)) |> fun h => by simpa using h
def af (c : ℕ → ℝ) (s : Bool) (u : FS) : FS := ∑ p ∈ range n, c p • an (p, s) u
lemma af_an (c s p u) : af n c s (an p u) = -an p (af n c s u) := by
  simp only [af, map_sum, map_smul, ← sum_neg_distrib, ← smul_neg]; /-> ⊢ ∑ p_1 ∈ range n, c p_1 • (an (p_1, s)) ((an p) u) = ∑ x ∈ range n, c x • -(an p) ((an (x, s)) u) -/ exact pl0 fun _ _ => by rw [an_an]
lemma af_T1 (c) : ∑ s, ‖af n c s Φ‖ ^ 2 = T1 n Φ fun p q => c p * c q := by
  simp only [← real_inner_self_eq_norm_sq, af, sum_inner, inner_sum, real_inner_smul_left, inner_smul_right, T1, g1]; /-> ⊢ ∑ s, ∑ x ∈ range n, c x * ∑ x_1 ∈ range n, c x_1 * ⟪(an (x_1, s)) Φ, (an (x, s)) Φ⟫ = ∑ p ∈ range n, ∑ q ∈ range n, c p * c q * ∑ s, ⟪(an (p, s)) Φ, (an (q, s)) Φ⟫ -/ sums
lemma g2_row (c : ℕ → ℝ) (b) : 0 ≤ qf n (fun p q => g2 Φ p b q b) c ∧ qf n (fun p q => g2 Φ p b q b) c ≤ 2 * (∑ p ∈ range n, c p * c p) * g1 Φ b b := by
  have e : qf n (fun p q => g2 Φ p b q b) c = ∑ s, ∑ t, ⟪af n c t (an (b, s) Φ), af n c t (an (b, s) Φ)⟫ := by
    simp only [qf, g2_swap Φ _ b _ b]
    --> ⊢ ∑ x ∈ range n, ∑ x_1 ∈ range n, g2 Φ b x b x_1 * (c x * c x_1) = …
    simp only [af, sum_inner, inner_sum, real_inner_smul_left, inner_smul_right, g2]; /-> ⊢ ∑ x ∈ range n, ∑ x_1 ∈ range n, (∑ a, ∑ b_1, ⟪(an (x, b_1)) ((an (b, a)) Φ), (an (x_1, b_1)) ((an (b, a)) Φ)⟫) * (c x * c x_1) = ∑ x, ∑ t, ∑ x_1 ∈ range n, c x_1 * ∑ x_2 ∈ range n, c x_2 * ⟪(an (x_2, t)) ((an (b, x)) Φ), (an (x_1, t)) ((an (b, x)) Φ)⟫ -/ sums
  have k (t u) : ⟪af n c t u, af n c t u⟫ ≤ (∑ p ∈ range n, c p * c p) * ⟪u, u⟫ := by
    refine (le_add_of_nonneg_right (real_inner_self_nonneg (x := ∑ p ∈ range n, c p • cr (p, t) u))).trans_eq ?_
    --> ⊢ ⟪af n c t u, af n c t u⟫ + ⟪∑ p ∈ range n, c p • (cr (p, t)) u, ∑ p ∈ range n, c p • (cr (p, t)) u⟫ = (∑ p ∈ range n, c p * c p) * ⟪u, u⟫
    simp only [af, sum_inner]; simp only [inner_sum, sum_mul, ← sum_add_distrib, real_inner_smul_left, inner_smul_right, cr_l]
    --> ⊢ ∑ x ∈ range n, ∑ x_1 ∈ range n, (c x_1 * (c x * ⟪(an (x, t)) u, (an (x_1, t)) u⟫) + c x_1 * (c x * ⟪u, (an (x, t)) ((cr (x_1, t)) u)⟫)) = ∑ i ∈ range n, c i * c i * ⟪u, u⟫
    refine pl0 fun p hp => (pl0 fun q _ => ?_).trans (sum_dl hp fun q => c p * c q * ⟪u, u⟫)
    --> p : ℕ;  hp : p ∈ range n;  q : ℕ;  x✝ : q ∈ range n
    --> ⊢ c q * (c p * ⟪(an (p, t)) u, (an (q, t)) u⟫) + c q * (c p * ⟪u, (an (p, t)) ((cr (q, t)) u)⟫) = dl p q * (c p * c q * ⟪u, u⟫)
    rw [an_cr, inner_sub_right, cr_r, inner_smul_right, dl_pair, dl_self, real_inner_comm (an (p, t) u)]; /-> ⊢ … + c q * (c p * (dl p q * 1 * ⟪u, u⟫ - ⟪(an (p, t)) u, (an (q, t)) u⟫)) = dl p q * (c p * c q * ⟪u, u⟫) -/ ring
  rw [e]; refine ⟨sum_nonneg fun _ _ => sum_nonneg fun _ _ => real_inner_self_nonneg, ?_⟩
  --> ⊢ ∑ s, ∑ t, ⟪af n c t ((an (b, s)) Φ), af n c t ((an (b, s)) Φ)⟫ ≤ (2 * ∑ p ∈ range n, c p * c p) * g1 Φ b b
  refine (sum_le_sum fun _ _ => sum_le_sum fun _ _ => k _ _).trans_eq ?_
  --> ⊢ ∑ i, ∑ i_1, (∑ p ∈ range n, c p * c p) * ⟪(an (b, i)) Φ, (an (b, i)) Φ⟫ = …
  simp only [g1, Fintype.sum_bool]; /-> ⊢ (∑ p ∈ range n, c p * c p) * ⟪(an (b, true)) Φ, (an (b, true)) Φ⟫ + (∑ p ∈ range n, c p * c p) * ⟪(an (b, true)) Φ, (an (b, true)) Φ⟫ + ((∑ p ∈ range n, c p * c p) * ⟪(an (b, false)) Φ, (an (b, false)) Φ⟫ + (∑ p ∈ range n, c p * c p) * ⟪(an (b, false)) Φ, (an (b, false)) Φ⟫) = (2 * ∑ p ∈ range n, c p * c p) * (⟪(an (b, true)) Φ, (an (b, true)) Φ⟫ + ⟪(an (b, false)) Φ, (an (b, false)) Φ⟫) -/ ring
lemma g2_abs (p q r s) : |g2 Φ p q r s| ≤ 4 * ⟪Φ, Φ⟫ := by
  have k (a b c d) : |⟪an a (an b Φ), an c (an d Φ)⟫| ≤ ⟪Φ, Φ⟫ := by
    rw [real_inner_self_eq_norm_mul_norm]
    --> ⊢ |⟪(an a) ((an b) Φ), (an c) ((an d) Φ)⟫| ≤ ‖Φ‖ * ‖Φ‖
    exact (abs_real_inner_le_norm _ _).trans (mul_le_mul ((an_le ..).trans (an_le ..)) ((an_le ..).trans (an_le ..)) (norm_nonneg _) (norm_nonneg _))
  refine ((abs_sum_le_sum_abs _ _).trans (sum_le_sum fun _ _ => (abs_sum_le_sum_abs _ _).trans (sum_le_sum fun _ _ => k ..))).trans_eq ?_
  --> ⊢ ∑ i, ∑ i, ⟪Φ, Φ⟫ = 4 * ⟪Φ, Φ⟫
  simp only [Fintype.sum_bool]; /-> ⊢ ⟪Φ, Φ⟫ + ⟪Φ, Φ⟫ + (⟪Φ, Φ⟫ + ⟪Φ, Φ⟫) = 4 * ⟪Φ, Φ⟫ -/ ring

def TA (W : ℕ → ℕ → ℕ → ℕ → ℝ) : ℝ := ∑ p ∈ range n, ∑ q ∈ range n, ∑ i ∈ range 5, ∑ j ∈ range 5, W p q i j * g2 Φ p q i j
lemma cubic_pos (c : ℕ → ℝ) (u : ℕ → ℕ → ℕ → ℝ) (w : ℕ → ℕ → ℝ) (hw : ∀ i < 5, ∀ j < 5, 0 < w i j) :
    0 ≤ T1 n Φ (fun p q => c p * c q + 4 * (∑ i ∈ range 5, ∑ j ∈ range 5, w i j) * ∑ i ∈ range 5, ∑ j ∈ range 5, u i j p * u i j q / w i j) +
      2 * TA n Φ (fun p q i j => c p * u i j q) + T2 5 Φ fun i j k l => ∑ q ∈ range n, u i j q * u k l q := by
  let S := range 5 ×ˢ range 5 ×ˢ (univ : Finset Bool)
  let N (J : ℕ × ℕ × Bool) := ‖af n (u J.1 J.2.1) J.2.2 Φ‖
  let b (s) (J : ℕ × ℕ × Bool) := an J.2 (an (J.1, s) Φ)
  let C (s) (J : ℕ × ℕ × Bool) := ∑ q ∈ range n, u J.1 J.2.1 q • cr (q, J.2.2) (b s J)
  have k (s) (J) (hJ : J ∈ S) (K) (hK : K ∈ S) : ⟪C s J, C s K⟫ ≤ dl J.2.2 K.2.2 * ((∑ q ∈ range n, u J.1 J.2.1 q * u K.1 K.2.1 q) * ⟪b s J, b s K⟫) +
      (w J.1 J.2.1 * (N K ^ 2 / w K.1 K.2.1) + N J ^ 2 / w J.1 J.2.1 * w K.1 K.2.1) / 2 := by
    have e : ⟪C s J, C s K⟫ + ⟪af n (u J.1 J.2.1) J.2.2 (b s K), af n (u K.1 K.2.1) K.2.2 (b s J)⟫ =
        dl J.2.2 K.2.2 * ((∑ q ∈ range n, u J.1 J.2.1 q * u K.1 K.2.1 q) * ⟪b s J, b s K⟫) := by
      simp only [C, af, sum_inner]; simp only [inner_sum, sum_mul, mul_sum, ← sum_add_distrib, real_inner_smul_left, inner_smul_right, cr_l]
      --> ⊢ ∑ x ∈ range n, ∑ x_1 ∈ range n, (u K.1 K.2.1 x_1 * (u J.1 J.2.1 x * ⟪b s J, (an (x, J.2.2)) ((cr (x_1, K.2.2)) (b s K))⟫) + u K.1 K.2.1 x_1 * (u J.1 J.2.1 x * ⟪(an (x, J.2.2)) (b s K), (an (x_1, K.2.2)) (b s J)⟫)) = ∑ i ∈ range n, dl J.2.2 K.2.2 * (u J.1 J.2.1 i * u K.1 K.2.1 i * ⟪b s J, b s K⟫)
      refine pl0 fun p hp => (pl0 fun q _ => ?_).trans (sum_dl hp fun q => dl J.2.2 K.2.2 * (u J.1 J.2.1 p * u K.1 K.2.1 q * ⟪b s J, b s K⟫))
      --> p : ℕ;  hp : p ∈ range n;  q : ℕ;  x✝ : q ∈ range n
      --> ⊢ u K.1 K.2.1 q * (u J.1 J.2.1 p * ⟪b s J, (an (p, J.2.2)) ((cr (q, K.2.2)) (b s K))⟫) + u K.1 K.2.1 q * (u J.1 J.2.1 p * ⟪(an (p, J.2.2)) (b s K), (an (q, K.2.2)) (b s J)⟫) = dl p q * (dl J.2.2 K.2.2 * (u J.1 J.2.1 p * u K.1 K.2.1 q * ⟪b s J, b s K⟫))
      rw [an_cr, inner_sub_right, cr_r, inner_smul_right, dl_pair, real_inner_comm (an (p, _) _)]; /-> ⊢ u K.1 K.2.1 q * (u J.1 J.2.1 p * (dl p q * dl J.2.2 K.2.2 * ⟪b s J, b s K⟫ - …)) + u K.1 K.2.1 q * (u J.1 J.2.1 p * ⟪(an (p, J.2.2)) (b s K), (an (q, K.2.2)) (b s J)⟫) = … -/ ring
    have l (J K : ℕ × ℕ × Bool) : ‖af n (u J.1 J.2.1) J.2.2 (b s K)‖ ≤ N J := by
      simp only [b, af_an, map_neg, neg_neg]; /-> ⊢ ‖(an K.2) ((an (K.1, s)) (af n (u J.1 J.2.1) J.2.2 Φ))‖ ≤ N J -/ exact (an_le ..).trans (an_le ..)
    have m := neg_le_of_abs_le ((abs_real_inner_le_norm _ _).trans (mul_le_mul (l J K) (l K J) (norm_nonneg _) (norm_nonneg _)))
    --> m : -(N J * N K) ≤ ⟪af n (u J.1 J.2.1) J.2.2 (b s K), af n (u K.1 K.2.1) K.2.2 (b s J)⟫
    simp only [S, mem_product, mem_range] at hJ hK
    --> hJ : J.1 < 5 ∧ J.2.1 < 5 ∧ J.2.2 ∈ univ;  hK : K.1 < 5 ∧ K.2.1 < 5 ∧ K.2.2 ∈ univ
    have a := hw _ hJ.1 _ hJ.2.1; have a' := hw _ hK.1 _ hK.2.1
    --> a : 0 < w J.1 J.2.1;  a' : 0 < w K.1 K.2.1
    have : w J.1 J.2.1 * (N K ^ 2 / w K.1 K.2.1) + N J ^ 2 / w J.1 J.2.1 * w K.1 K.2.1 =
      2 * (N J * N K) + (w J.1 J.2.1 * N K - w K.1 K.2.1 * N J) ^ 2 / (w J.1 J.2.1 * w K.1 K.2.1) := by field_simp; /-> ⊢ w J.1 J.2.1 ^ 2 * N K ^ 2 + w K.1 K.2.1 ^ 2 * N J ^ 2 = w J.1 J.2.1 * N K * w K.1 K.2.1 * N J * 2 + … -/ ring
    have : 0 ≤ (w J.1 J.2.1 * N K - w K.1 K.2.1 * N J) ^ 2 / (w J.1 J.2.1 * w K.1 K.2.1) := by positivity
    linarith
  have h := sum_nonneg (s := univ) fun s _ => real_inner_self_nonneg (x := af n c s Φ + ∑ J ∈ S, C s J)
  --> h : 0 ≤ ∑ i, ⟪af n c i Φ + ∑ J ∈ S, C i J, af n c i Φ + ∑ J ∈ S, C i J⟫
  simp only [real_inner_add_add_self, sum_add_distrib, real_inner_self_eq_norm_sq (af ..), af_T1, ← mul_sum] at h
  --> h : 0 ≤ (T1 n Φ fun p q => c p * c q) + 2 * ∑ i, ⟪af n c i Φ, ∑ J ∈ S, C i J⟫ + ∑ x, ⟪∑ J ∈ S, C x J, ∑ J ∈ S, C x J⟫
  have h1 : ∑ s, ⟪af n c s Φ, ∑ J ∈ S, C s J⟫ = TA n Φ fun p q i j => c p * u i j q := by
    simp only [S, C, b, af, sum_product, sum_inner, inner_sum, real_inner_smul_left, inner_smul_right, TA, g2]; simp only [cr_r]; /-> ⊢ ∑ x, ∑ x_1 ∈ range 5, ∑ x_2 ∈ range 5, ∑ x_3, ∑ x_4 ∈ range n, u x_1 x_2 x_4 * ∑ x_5 ∈ range n, c x_5 * ⟪(an (x_4, x_3)) ((an (x_5, x)) Φ), (an (x_2, x_3)) ((an (x_1, x)) Φ)⟫ = ∑ p ∈ range n, ∑ q ∈ range n, ∑ i ∈ range 5, ∑ j ∈ range 5, c p * u i j q * ∑ a, ∑ b, ⟪(an (q, b)) ((an (p, a)) Φ), (an (j, b)) ((an (i, a)) Φ)⟫ -/ sums
  have h2 : ∑ s, ⟪∑ J ∈ S, C s J, ∑ J ∈ S, C s J⟫ ≤ _ := sum_le_sum fun s _ => (sum_inner ..).trans_le
    (sum_le_sum fun J hJ => (inner_sum ..).trans_le (sum_le_sum (k s J hJ)))
  --> h2 : ∑ s, ⟪∑ J ∈ S, C s J, ∑ J ∈ S, C s J⟫ ≤ ∑ i, ∑ i_1 ∈ S, ∑ i_2 ∈ S, (dl i_1.2.2 i_2.2.2 * ((∑ q ∈ range n, u i_1.1 i_1.2.1 q * u i_2.1 i_2.2.1 q) * ⟪b i i_1, b i i_2⟫) + (w i_1.1 i_1.2.1 * (N i_2 ^ 2 / w i_2.1 i_2.2.1) + N i_1 ^ 2 / w i_1.1 i_1.2.1 * w i_2.1 i_2.2.1) / 2)
  simp only [sum_add_distrib, ← sum_div, ← mul_sum, ← sum_mul] at h2
  --> h2 : … ≤ ∑ x, ∑ x_1 ∈ S, ∑ x_2 ∈ S, dl x_1.2.2 x_2.2.2 * ((∑ q ∈ range n, u x_1.1 x_1.2.1 q * u x_2.1 x_2.2.1 q) * ⟪b x x_1, b x x_2⟫) + ((∑ i ∈ S, w i.1 i.2.1) * ∑ i, ∑ i ∈ S, N i ^ 2 / w i.1 i.2.1 + (∑ i ∈ S, N i ^ 2 / w i.1 i.2.1) * ∑ i, ∑ i ∈ S, w i.1 i.2.1) / 2
  have h3 : ∑ s, ∑ J ∈ S, ∑ K ∈ S, dl J.2.2 K.2.2 * ((∑ q ∈ range n, u J.1 J.2.1 q * u K.1 K.2.1 q) * ⟪b s J, b s K⟫) =
      T2 5 Φ fun i j k l => ∑ q ∈ range n, u i j q * u k l q := by
    simp only [S, b, sum_product, dl, ite_mul, zero_mul, one_mul, sum_ite_eq, mem_univ, if_true, T2, g2, mul_sum univ]; /-> ⊢ ∑ x, ∑ x_1 ∈ range 5, ∑ x_2 ∈ range 5, ∑ x_3, ∑ x_4 ∈ range 5, ∑ x_5 ∈ range 5, (∑ x ∈ range n, u x_1 x_2 x * u x_4 x_5 x) * ⟪(an (x_2, x_3)) ((an (x_1, x)) Φ), (an (x_5, x_3)) ((an (x_4, x)) Φ)⟫ = ∑ x ∈ range 5, ∑ x_1 ∈ range 5, ∑ x_2 ∈ range 5, ∑ s ∈ range 5, ∑ x_3, ∑ i, (∑ q ∈ range n, u x x_1 q * u x_2 s q) * ⟪(an (x_1, i)) ((an (x, x_3)) Φ), (an (s, i)) ((an (x_2, x_3)) Φ)⟫ -/ reorder
  have h4 : ∑ J ∈ S, w J.1 J.2.1 = 2 * ∑ i ∈ range 5, ∑ j ∈ range 5, w i j := by
    simp only [S, sum_product, Fintype.sum_bool]; /-> ⊢ ∑ x ∈ range 5, ∑ x_1 ∈ range 5, (w x x_1 + w x x_1) = 2 * ∑ i ∈ range 5, ∑ j ∈ range 5, w i j -/ sums
  have h5 : ∑ J ∈ S, N J ^ 2 / w J.1 J.2.1 = T1 n Φ fun p q => ∑ i ∈ range 5, ∑ j ∈ range 5, u i j p * u i j q / w i j := by
    simp only [S, N, sum_product, ← sum_div, af_T1, T1]; /-> ⊢ ∑ x ∈ range 5, ∑ x_1 ∈ range 5, (∑ x_2 ∈ range n, ∑ x_3 ∈ range n, u x x_1 x_2 * u x x_1 x_3 * g1 Φ x_2 x_3) / w x x_1 = ∑ x ∈ range n, ∑ x_1 ∈ range n, (∑ i ∈ range 5, ∑ j ∈ range 5, u i j x * u i j x_1 / w i j) * g1 Φ x x_1 -/ sums
  rw [h3, h4, h5] at h2
  --> h2 : … ≤ (T2 5 Φ fun i j k l => ∑ q ∈ range n, u i j q * u k l q) + (((2 * ∑ i ∈ range 5, ∑ j ∈ range 5, w i j) * ∑ i, T1 n Φ fun p q => ∑ i ∈ range 5, ∑ j ∈ range 5, u i j p * u i j q / w i j) + (T1 n Φ fun p q => ∑ i ∈ range 5, ∑ j ∈ range 5, u i j p * u i j q / w i j) * ∑ i, 2 * ∑ i ∈ range 5, ∑ j ∈ range 5, w i j) / 2
  simp only [sum_const, card_univ, Fintype.card_bool, two_nsmul] at h2
  --> h2 : … ≤ … + (… * (… + T1 n Φ fun p q => ∑ i ∈ range 5, ∑ j ∈ range 5, u i j p * u i j q / w i j) + (T1 n Φ fun p q => ∑ i ∈ range 5, ∑ j ∈ range 5, u i j p * u i j q / w i j) * (… + 2 * ∑ i ∈ range 5, ∑ j ∈ range 5, w i j)) / 2
  rw [T1_add, T1_mul]; /-> ⊢ 0 ≤ (((T1 n Φ fun p q => c p * c q) + … * T1 n Φ fun p q => …) + …) + … -/ linarith
end

lemma gram_rep {κ} (S : Finset κ) (v : κ → FS) : ∃ (N : ℕ) (c : Fin N → κ → ℝ), ∀ a ∈ S, ∀ b ∈ S, ⟪v a, v b⟫ = ∑ k, c k a * c k b := by
  let K := Submodule.span ℝ (v '' S)
  have : FiniteDimensional ℝ K := .span_of_finite ℝ (S.finite_toSet.image v)
  let e := stdOrthonormalBasis ℝ K
  refine ⟨_, fun k a => ⟪(e k).1, v a⟫, fun a ha b hb => ?_⟩
  --> a : κ;  ha : a ∈ S;  b : κ;  hb : b ∈ S
  --> ⊢ ⟪v a, v b⟫ = ∑ k, (fun k a => ⟪↑(e k), v a⟫) k a * (fun k a => ⟪↑(e k), v a⟫) k b
  exact (e.sum_inner_mul_inner ⟨v a, Submodule.subset_span ⟨a, ha, rfl⟩⟩ ⟨v b, Submodule.subset_span ⟨b, hb, rfl⟩⟩).symm.trans
    (pl0 fun k _ => by rw [real_inner_comm]; /-> k : Fin (Module.finrank ℝ ↥K);  x✝ : k ∈ univ  ⊢ ⟪e k, ⟨v a, ⋯⟩⟫ * ⟪e k, ⟨v b, ⋯⟩⟫ = (fun k a => ⟪↑(e k), v a⟫) k a * (fun k a => ⟪↑(e k), v a⟫) k b -/ rfl)
lemma g2_rep (m Φ) : ∃ (ι : Type) (_ : Fintype ι) (F : ι → ℕ → ℕ → ℝ), (∀ k, ∃ e : ℝ, e * e = 1 ∧ ∀ p q, F k q p = e * F k p q) ∧
    ∀ p < m, ∀ q < m, ∀ r < m, ∀ s < m, g2 Φ p q r s = ∑ k, F k p q * F k r s := by
  obtain ⟨N, c, h⟩ := gram_rep ((range m ×ˢ univ) ×ˢ (range m ×ˢ univ)) fun a : SO × SO => an a.2 (an a.1 Φ)
  --> N : ℕ;  c : Fin N → (ℕ × Bool) × ℕ × Bool → ℝ
  --> h : ∀ a ∈ (range m ×ˢ univ) ×ˢ range m ×ˢ univ, ∀ b ∈ (range m ×ˢ univ) ×ˢ range m ×ˢ univ, ⟪(an a.2) ((an a.1) Φ), (an b.2) ((an b.1) Φ)⟫ = ∑ k, c k a * c k b
  let F (k : Bool × Bool × Fin N) (p q) := c k.2.2 ((p, k.1), (q, k.2.1))
  have e (p q r s) (a : p < m) (b : q < m) (c : r < m) (d : s < m) : g2 Φ p q r s = ∑ k, F k p q * F k r s := by
    simp only [Fintype.sum_prod_type]; /-> ⊢ g2 Φ p q r s = ∑ x, ∑ x_1, ∑ y, F (x, x_1, y) p q * F (x, x_1, y) r s -/ exact pl0 fun x _ => pl0 fun y _ => h ((p, x), (q, y)) (by simp [*]) ((r, x), (s, y)) (by simp [*])
  refine ⟨(Bool × Bool × Fin N) × Bool, inferInstance, fun k p q => (F k.1 p q + (if k.2 then 1 else -1) * F k.1 q p) / 2,
    fun k => ⟨if k.2 then 1 else -1, by split_ifs <;> norm_num, fun p q => by dsimp only; split_ifs <;> ring⟩, fun p a q b r c s d => ?_⟩
  --> h : ∀ a ∈ …, ∀ b ∈ …, … = ∑ k, c✝ k a * c✝ k b;  p : ℕ;  a : p < m;  q : ℕ;  b : q < m;  r : ℕ
  --> c : r < m;  s : ℕ;  d : s < m
  --> ⊢ g2 Φ p q r s = ∑ k, (fun k p q => (F k.1 p q + (if k.2 = true then 1 else -1) * F k.1 q p) / 2) k p q * (fun k p q => (F k.1 p q + (if k.2 = true then 1 else -1) * F k.1 q p) / 2) k r s
  rw [show g2 Φ p q r s = (g2 Φ p q r s + g2 Φ q p s r) / 2 by rw [g2_swap]; ring, e p q r s a b c d, e q p s r b a d c,
    ← sum_add_distrib, sum_div]
  --> ⊢ ∑ i, (F i p q * F i r s + F i q p * F i s r) / 2 = …
  symm; rw [Fintype.sum_prod_type]; /-> ⊢ ∑ x, ∑ y, … (x, y) p q * … (x, y) r s = ∑ i, (F i p q * F i r s + F i q p * F i s r) / 2 -/ exact pl0 fun k _ => by simp; /-> k : Bool × Bool × Fin N;  x✝ : k ∈ univ  ⊢ (F k p q + F k q p) / 2 * ((F k r s + F k s r) / 2) + (F k p q + -F k q p) / 2 * ((F k r s + -F k s r) / 2) = (F k p q * F k r s + F k q p * F k s r) / 2 -/ ring
section
variable {m : ℕ} {Φ : FS} {ι : Type} [Fintype ι] {F : ι → ℕ → ℕ → ℝ}
  (h : ∀ p < m, ∀ q < m, ∀ r < m, ∀ s < m, g2 Φ p q r s = ∑ k, F k p q * F k r s)
include h
lemma rep4 {a b} (ha : a ≤ m) (hb : b ≤ m) (W : ℕ → ℕ → ℕ → ℕ → ℝ) :
    ∑ p ∈ range a, ∑ q ∈ range a, ∑ r ∈ range b, ∑ s ∈ range b, W p q r s * g2 Φ p q r s =
    ∑ k, ∑ p ∈ range a, ∑ q ∈ range a, ∑ r ∈ range b, ∑ s ∈ range b, W p q r s * (F k p q * F k r s) :=
  (pl1 fun p a => pl1 fun q b => pl1 fun r c => pl1 fun s d => by
    --> ⊢ ∑ a, W p q r s * (F a p q * F a r s) = W p q r s * g2 Φ p q r s
    rw [mem_range] at a b c d; rw [h p (by omega) q (by omega) r (by omega) s (by omega), mul_sum]).symm
lemma rep2 {a b} (ha : a ≤ m) (hb : b < m) (A : ℕ → ℕ → ℝ) :
    ∑ p ∈ range a, ∑ q ∈ range a, A p q * g2 Φ p b q b = ∑ k, qf a A (F k · b) :=
  (pl1 fun p a => pl1 fun q c => by rw [mem_range] at a c; rw [h p (by omega) b hb q (by omega) b hb, mul_sum]).symm
end
lemma T2_pos {n Φ W} (h : ∀ F, 0 ≤ Q4 n W F F) : 0 ≤ T2 n Φ W := by
  obtain ⟨ι, _, F, -, e⟩ := g2_rep n Φ
  --> ι : Type;  w✝ : Fintype ι;  F : ι → ℕ → ℕ → ℝ
  --> e : ∀ p < n, ∀ q < n, ∀ r < n, ∀ s < n, g2 Φ p q r s = ∑ k, F k p q * F k r s
  rw [T2, rep4 e le_rfl le_rfl]; /-> ⊢ 0 ≤ ∑ k, ∑ p ∈ range n, ∑ q ∈ range n, ∑ r ∈ range n, ∑ s ∈ range n, W p q r s * (F k p q * F k r s) -/ exact sum_nonneg fun _ _ => h _

section
variable {m n : ℕ} {Φ : FS} (hN : HasN m 10 Φ)
include hN
lemma tr_g1 : ∑ b ∈ range m, g1 Φ b b = 10 * ⟪Φ, Φ⟫ := by simp only [← g1_eq, ← inner_sum]; /-> ⊢ ⟪Φ, ∑ i ∈ range m, (EE i i) Φ⟫ = 10 * ⟪Φ, Φ⟫ -/ rw [hN, inner_smul_right]
lemma tr_g2 (p) {q} (h : q < m) : ∑ b ∈ range m, g2 Φ p b q b = 9 * g1 Φ p q := by
  have := congr_arg (fun u => ⟪Φ, EE p q u⟫) hN
  --> this : ⟪Φ, (EE p q) (∑ p ∈ range m, (EE p p) Φ)⟫ = ⟪Φ, (EE p q) (10 • Φ)⟫
  simp only [map_sum, inner_sum, g2_eq, sum_add_distrib, sum_dl (mem_range.2 h), map_smul, inner_smul_right, g1_eq] at this
  --> this : ∑ x ∈ range m, g2 Φ p x q x + g1 Φ p q = 10 * g1 Φ p q
  linarith
lemma T1_g2 (h : n ≤ m) (A) : T1 n Φ A = 1 / 9 * ∑ b ∈ range m, ∑ p ∈ range n, ∑ q ∈ range n, A p q * g2 Φ p b q b := by
  simp only [mul_sum]
  --> ⊢ T1 n Φ A = ∑ x ∈ range m, ∑ x_1 ∈ range n, ∑ i ∈ range n, 1 / 9 * (A x_1 i * g2 Φ x_1 x i x)
  exact (pl1 fun p _ => pl1 fun q hq => by simp only [← mul_sum, tr_g2 hN p ((mem_range.1 hq).trans_le h)]; ring).symm
lemma T1_pos (h : n ≤ m) {A} (k : ∀ c, 0 ≤ qf n A c) : 0 ≤ T1 n Φ A := by
  obtain ⟨ι, _, F, -, e⟩ := g2_rep m Φ
  --> ι : Type;  w✝ : Fintype ι;  F : ι → ℕ → ℕ → ℝ
  --> e : ∀ p < m, ∀ q < m, ∀ r < m, ∀ s < m, g2 Φ p q r s = ∑ k, F k p q * F k r s
  rw [T1_g2 hN h]; /-> ⊢ 0 ≤ 1 / 9 * ∑ b ∈ range m, ∑ p ∈ range n, ∑ q ∈ range n, A p q * g2 Φ p b q b -/ exact mul_nonneg (by norm_num) (sum_nonneg fun b hb => rep2 e h (mem_range.1 hb) A ▸ sum_nonneg fun _ _ => k _)
omit hN in
lemma T2_dl (A : ℕ → ℕ → ℕ → ℝ) : T2 n Φ (fun p q r s => A p q r * dl q s) = ∑ b ∈ range n, ∑ p ∈ range n, ∑ q ∈ range n, A p b q * g2 Φ p b q b :=
  pl1 fun b hb => pl0 fun p _ => pl0 fun q _ => by simp only [mul_comm (A ..), mul_assoc, sum_dl hb]
omit hN in
lemma T1_dl : T1 n Φ dl = ∑ b ∈ range n, g1 Φ b b := pl0 fun _ h => sum_dl h _
lemma N_pos (h : n ≤ m) (c : ℕ → ℝ) : T2 n Φ (fun p q r s => c p * c r * dl q s) ≤ 9 * T1 n Φ (fun p q => c p * c q) ∧
    9 * T1 n Φ (fun p q => c p * c q) - T2 n Φ (fun p q r s => c p * c r * dl q s) ≤ 2 * (∑ p ∈ range n, c p * c p) * (10 * ⟪Φ, Φ⟫ - T1 n Φ dl) := by
  have e (b) : ∑ p ∈ range n, ∑ q ∈ range n, c p * c q * g2 Φ p b q b = qf n (fun p q => g2 Φ p b q b) c := by unfold qf; /-> ⊢ … = ∑ p ∈ range n, ∑ q ∈ range n, (fun p q => g2 Φ p b q b) p q * (c p * c q) -/ sums
  have a := sum_nonneg (s := Ico n m) fun b _ => (g2_row n Φ c b).1
  --> a : 0 ≤ ∑ i ∈ Ico n m, qf n (fun p q => g2 Φ p i q i) c
  have b := sum_le_sum (s := Ico n m) fun b _ => (g2_row n Φ c b).2
  --> b : ∑ i ∈ Ico n m, qf n (fun p q => g2 Φ p i q i) c ≤ ∑ i ∈ Ico n m, (2 * ∑ p ∈ range n, c p * c p) * g1 Φ i i
  simp only [← mul_sum, sum_Ico_eq_sub _ h, tr_g1 hN] at a b
  --> a : 0 ≤ ∑ i ∈ range m, qf n (fun p q => g2 Φ p i q i) c - ∑ i ∈ range n, qf n (fun p q => g2 Φ p i q i) c
  --> b : ∑ i ∈ range m, qf n (fun p q => g2 Φ p i q i) c - ∑ i ∈ range n, qf n (fun p q => g2 Φ p i q i) c ≤ (2 * ∑ p ∈ range n, c p * c p) * (10 * ⟪Φ, Φ⟫) - (2 * ∑ p ∈ range n, c p * c p) * ∑ i ∈ range n, g1 Φ i i
  rw [T1_dl, T2_dl fun p _ r => c p * c r, T1_g2 hN h]; simp only [e]; /-> ⊢ ∑ x ∈ range n, qf n (fun p q => g2 Φ p x q x) c ≤ 9 * (1 / 9 * ∑ x ∈ range m, qf n (fun p q => g2 Φ p x q x) c) ∧ 9 * (1 / 9 * ∑ x ∈ range m, qf n (fun p q => g2 Φ p x q x) c) - ∑ x ∈ range n, qf n (fun p q => g2 Φ p x q x) c ≤ (2 * ∑ p ∈ range n, c p * c p) * (10 * ⟪Φ, Φ⟫ - ∑ b ∈ range n, g1 Φ b b) -/ constructor <;> linarith
lemma S_pos (h : n ≤ m) : 0 ≤ T2 n Φ (fun p q r s => dl p r * dl q s) - 18 * T1 n Φ dl + 90 * ⟪Φ, Φ⟫ := by
  have a : 0 ≤ ∑ p ∈ Ico n m, ∑ q ∈ Ico n m, g2 Φ p q p q :=
    sum_nonneg fun _ _ => sum_nonneg fun _ _ => sum_nonneg fun _ _ => sum_nonneg fun _ _ => real_inner_self_nonneg
  have t {k} (h : k ≤ m) : ∑ p ∈ range k, ∑ q ∈ range m, g2 Φ p q p q = 9 * ∑ p ∈ range k, g1 Φ p p := by
    rw [mul_sum]; /-> ⊢ ∑ p ∈ range k, ∑ q ∈ range m, g2 Φ p q p q = ∑ i ∈ range k, 9 * g1 Φ i i -/ exact pl0 fun p hp => tr_g2 hN p ((mem_range.1 hp).trans_le h)
  have s : ∑ p ∈ range m, ∑ q ∈ range n, g2 Φ p q p q = _ := (pl1 fun _ _ => pl0 fun _ _ => g2_swap ..).trans (t h)
  --> s : ∑ p ∈ range m, ∑ q ∈ range n, g2 Φ p q p q = 9 * ∑ p ∈ range n, g1 Φ p p
  simp only [sum_Ico_eq_sub _ h, sum_sub_distrib, t h, t le_rfl, s, tr_g1 hN] at a
  --> a : 0 ≤ 9 * (10 * ⟪Φ, Φ⟫) - 9 * ∑ p ∈ range n, g1 Φ p p - (9 * ∑ p ∈ range n, g1 Φ p p - ∑ x ∈ range n, ∑ q ∈ range n, g2 Φ x q x q)
  have : T2 n Φ (fun p q r s => dl p r * dl q s) = ∑ p ∈ range n, ∑ q ∈ range n, g2 Φ p q p q :=
    (T2_dl fun p _ r => dl p r).trans (pl1 fun p hp => pl0 fun _ _ => sum_dl hp _)
  rw [T1_dl]; /-> ⊢ 0 ≤ (T2 n Φ fun p q r s => dl p r * dl q s) - 18 * ∑ b ∈ range n, g1 Φ b b + 90 * ⟪Φ, Φ⟫ -/ linarith

/-- What one orbital contributes to the one-electron form that bounds the momentum term. -/
def pterm (l s w z d g r : ℝ) : ℝ := l / 2 * (z * z) + 2 * ((z - d) * g) + s * ((z - d + r) * (z - d + r)) - 2 * s * ((z - d) * r) + w * (z - d + r) ^ 2

lemma mom_pos {ι : Type} [Fintype ι] {F : ι → ℕ → ℕ → ℝ} (hs : ∀ k, ∃ e : ℝ, e * e = 1 ∧ ∀ p q, F k q p = e * F k p q)
    (h : ∀ p < m, ∀ q < m, ∀ r < m, ∀ s < m, g2 Φ p q r s = ∑ k, F k p q * F k r s) {l s : ℝ} (s0 : 0 ≤ s) (c0 : 0 < l / 2 + s)
    {β : ℕ → ℝ} (hβ : ∀ b, 0 < β b) {D d g r : ℕ → ℕ → ℝ} (hD : ∀ p q, D q p = -D p q) (hd : ∀ p q, d q p = -d p q)
    (hg : ∀ p q, g q p = g p q) (hr : ∀ p q, r q p = r p q) :
    l / 2 * ⟪Eop m Φ d, Eop m Φ d⟫ - 1 / (l / 2 + s) * ⟪Eop m Φ fun p q => g p q + l / 2 * d p q, Eop m Φ fun p q => g p q + l / 2 * d p q⟫ -
      1 / 9 * ∑ b ∈ range m, ∑ k, ∑ a ∈ range m, pterm l s (9 * s * (β b / β a))
        (mv m D (F k · b) a) (mv m d (F k · b) a) (mv m g (F k · b) a) (mv m r (F k · b) a) ≤ l / 2 * T2 m Φ fun p q r s => D r p * D q s := by
  have t (A B : ℕ → ℕ → ℝ) : ∑ a ∈ range m, T1 m Φ (fun p q => A a p * B a q) =
      1 / 9 * ∑ b ∈ range m, ∑ k, ∑ a ∈ range m, mv m A (F k · b) a * mv m B (F k · b) a := by
    rw [← T1_sum, T1_g2 hN le_rfl]; congr 1
    --> ⊢ ∑ b ∈ range m, ∑ p ∈ range m, ∑ q ∈ range m, (∑ i ∈ range m, A i p * B i q) * g2 Φ p b q b = …
    refine pl0 fun b hb => ?_
    --> b : ℕ;  hb : b ∈ range m
    --> ⊢ ∑ p ∈ range m, ∑ q ∈ range m, (∑ i ∈ range m, A i p * B i q) * g2 Φ p b q b = ∑ k, ∑ a ∈ range m, mv m A (fun x => F k x b) a * mv m B (fun x => F k x b) a
    rw [rep2 h le_rfl (mem_range.1 hb)]; unfold qf mv; /-> ⊢ ∑ k, ∑ p ∈ range m, ∑ q ∈ range m, (fun p q => ∑ i ∈ range m, A i p * B i q) p q * ((fun x => F k x b) p * (fun x => F k x b) q) = ∑ k, ∑ a ∈ range m, (∑ p ∈ range m, A a p * (fun x => F k x b) p) * ∑ p ∈ range m, B a p * (fun x => F k x b) p -/ sums
  have u (A : ℕ → ℕ → ℝ) : T2 m Φ (fun p q r s => A r p * A q s) ≤ ∑ b ∈ range m, ∑ k, ∑ a ∈ range m, β b / β a * mv m A (F k · b) a ^ 2 := by
    rw [T2, rep4 h le_rfl le_rfl, sum_comm (t := univ)]
    --> ⊢ ∑ k, ∑ p ∈ range m, ∑ q ∈ range m, ∑ r ∈ range m, ∑ s ∈ range m, A r p * A q s * (F k p q * F k r s) ≤ ∑ y, ∑ x ∈ range m, ∑ a ∈ range m, β x / β a * mv m A (fun x_1 => F y x_1 x) a ^ 2
    refine sum_le_sum fun k _ => ?_
    --> k : ι;  x✝ : k ∈ univ
    --> ⊢ … ≤ ∑ x ∈ range m, ∑ a ∈ range m, β x / β a * mv m A (fun x_1 => F k x_1 x) a ^ 2
    obtain ⟨e, e1, e2⟩ := hs k
    --> e : ℝ;  e1 : e * e = 1;  e2 : ∀ (p q : ℕ), F k q p = e * F k p q
    let X (a b) := mv m A (F k · b) a
    calc _ = ∑ b ∈ range m, ∑ a ∈ range m, X a b * (e * X b a) := by
          simp only [X, mv, sum_mul]; simp only [mul_sum]
          --> ⊢ … = ∑ x ∈ range m, ∑ x_1 ∈ range m, ∑ x_2 ∈ range m, ∑ i ∈ range m, A x_1 x_2 * F k x_2 x * (e * (A x i * F k i x_1))
          exact pl1 fun b _ => pl1 fun a _ => pl0 fun p _ => pl0 fun q _ => by rw [e2 q a]; /-> b : ℕ;  x✝³ : b ∈ range m;  a : ℕ;  x✝² : a ∈ range m;  p : ℕ;  x✝¹ : p ∈ range m;  q : ℕ;  x✝ : q ∈ range m  ⊢ A a p * A b q * (F k p b * (e * F k q a)) = A a p * F k p b * (e * (A b q * F k q a)) -/ ring
      _ ≤ ∑ b ∈ range m, ∑ a ∈ range m, (β b / β a * X a b ^ 2 + β a / β b * X b a ^ 2) / 2 := sum_le_sum fun b _ => sum_le_sum fun a _ => by
          --> b : ℕ;  x✝¹ : b ∈ range m;  a : ℕ;  x✝ : a ∈ range m
          --> ⊢ X a b * (e * X b a) ≤ (β b / β a * X a b ^ 2 + β a / β b * X b a ^ 2) / 2
          have := hβ a; have := hβ b
          --> this✝ : 0 < β a;  this : 0 < β b
          rw [← sub_nonneg]
          --> ⊢ 0 ≤ (β b / β a * X a b ^ 2 + β a / β b * X b a ^ 2) / 2 - X a b * (e * X b a)
          refine (by positivity : 0 ≤ (β b * X a b - e * β a * X b a) ^ 2 / (2 * β a * β b)).trans_eq ?_
          --> ⊢ (β b * X a b - e * β a * X b a) ^ 2 / (2 * β a * β b) = …
          rcases mul_self_eq_one_iff.1 e1 with rfl | rfl <;> (field_simp; ring)
      _ = _ := by simp only [← sum_div, sum_add_distrib]; rw [sum_comm (f := fun b a => β a / β b * X b a ^ 2)]; simp only [X]; /-> ⊢ (∑ x ∈ range m, ∑ x_1 ∈ range m, β x / β x_1 * mv m A (fun x_2 => F k x_2 x) x_1 ^ 2 + ∑ x ∈ range m, ∑ x_1 ∈ range m, β x / β x_1 * mv m A (fun x_2 => F k x_2 x) x_1 ^ 2) / 2 = ∑ x ∈ range m, ∑ x_1 ∈ range m, β x / β x_1 * mv m A (fun x_2 => F k x_2 x) x_1 ^ 2 -/ ring
  have ha (p q) : D q p - d q p = -(D p q - d p q) := by rw [hD, hd]; /-> ⊢ -D p q - -d p q = -(D p q - d p q) -/ ring
  have a1 := Eop_as m Φ ha hg; have a2 := Eop_as m Φ ha hr
  --> a1 : ⟪Eop m Φ fun q p => D q p - d q p, Eop m Φ g⟫ = ∑ b ∈ range m, T1 m Φ fun p q => (D b p - d b p) * g b q
  --> a2 : ⟪Eop m Φ fun q p => D q p - d q p, Eop m Φ r⟫ = ∑ b ∈ range m, T1 m Φ fun p q => (D b p - d b p) * r b q
  have a3 := Eop_ip m Φ D D
  --> a3 : ⟪Eop m Φ D, Eop m Φ D⟫ = GZ m Φ fun p q r s => D p q * D r s
  have a4 := Eop_ip m Φ (fun p q => D p q - d p q + r p q) (fun p q => D p q - d p q + r p q)
  --> a4 : ⟪Eop m Φ fun p q => D p q - d p q + r p q, Eop m Φ fun p q => D p q - d p q + r p q⟫ = GZ m Φ fun p q r_1 s => (D p q - d p q + r p q) * (D r_1 s - d r_1 s + r r_1 s)
  have a5 := mul_le_mul_of_nonneg_left (u fun p q => D p q - d p q + r p q) s0
  --> a5 : (s * T2 m Φ fun p q r_1 s => (D r_1 p - d r_1 p + r r_1 p) * (D q s - d q s + r q s)) ≤ s * ∑ b ∈ range m, ∑ k, ∑ a ∈ range m, β b / β a * mv m (fun p q => D p q - d p q + r p q) (fun x => F k x b) a ^ 2
  have ma (A B : ℕ → ℕ → ℝ) (c a) : mv m (fun p q => A p q + B p q) c a = mv m A c a + mv m B c a := by simp only [mv, add_mul, sum_add_distrib]
  have ms (A B : ℕ → ℕ → ℝ) (c a) : mv m (fun p q => A p q - B p q) c a = mv m A c a - mv m B c a := by simp only [mv, sub_mul, sum_sub_distrib]
  simp only [GZ, t, Eop_add, Eop_sub, ma, ms] at a1 a2 a3 a4 a5
  --> a1 : ⟪Eop m Φ D - Eop m Φ d, Eop m Φ g⟫ = 1 / 9 * ∑ x ∈ range m, ∑ x_1, ∑ x_2 ∈ range m, (mv m D (fun x_3 => F x_1 x_3 x) x_2 - mv m d (fun x_3 => F x_1 x_3 x) x_2) * mv m g (fun x_3 => F x_1 x_3 x) x_2
  --> a2 : ⟪Eop m Φ D - Eop m Φ d, Eop m Φ r⟫ = 1 / 9 * ∑ x ∈ range m, ∑ x_1, ∑ x_2 ∈ range m, (mv m D (fun x_3 => F x_1 x_3 x) x_2 - mv m d (fun x_3 => F x_1 x_3 x) x_2) * mv m r (fun x_3 => F x_1 x_3 x) x_2
  --> a3 : ⟪Eop m Φ D, Eop m Φ D⟫ = 1 / 9 * ∑ b ∈ range m, ∑ k, ∑ a ∈ range m, mv m D (fun x => F k x b) a * mv m D (fun x => F k x b) a + T2 m Φ fun p q r s => D r p * D q s
  --> a5 : … ≤ s * ∑ x ∈ range m, ∑ x_1, ∑ x_2 ∈ range m, β x / β x_2 * (mv m D (fun x_3 => F x_1 x_3 x) x_2 - mv m d (fun x_3 => F x_1 x_3 x) x_2 + mv m r (fun x_3 => F x_1 x_3 x) x_2) ^ 2
  simp only [pterm, mul_assoc (9 * s), sum_add_distrib, sum_sub_distrib, ← mul_sum, Eop_add, Eop_mul]
  generalize Eop m Φ D = V, Eop m Φ d = W, Eop m Φ g = G, Eop m Φ r = R at a1 a2 a3 a4 ⊢
  --> V W G R : FS;  a1 : ⟪V - W, G⟫ = …;  a2 : ⟪V - W, R⟫ = …;  a3 : ⟪V, V⟫ = …
  --> a4 : ⟪V - W + R, V - W + R⟫ = 1 / 9 * ∑ x ∈ range m, ∑ x_1, ∑ x_2 ∈ range m, (mv m D (fun x_3 => F x_1 x_3 x) x_2 - mv m d (fun x_3 => F x_1 x_3 x) x_2 + mv m r (fun x_3 => F x_1 x_3 x) x_2) * (mv m D (fun x_3 => F x_1 x_3 x) x_2 - mv m d (fun x_3 => F x_1 x_3 x) x_2 + mv m r (fun x_3 => F x_1 x_3 x) x_2) + T2 m Φ fun p q r_1 s => (D r_1 p - d r_1 p + r r_1 p) * (D q s - d q s + r q s)
  --> ⊢ (long)
  have b1 := mul_nonneg s0 (real_inner_self_nonneg (x := R))
  --> b1 : 0 ≤ s * ⟪R, R⟫  ⊢ (long)
  have b2 := mul_nonneg (one_div_pos.2 c0).le (real_inner_self_nonneg (x := (l / 2 + s) • (V - W) + (G + (l / 2) • W)))
  --> b2 : 0 ≤ 1 / (l / 2 + s) * ⟪(l / 2 + s) • (V - W) + (G + (l / 2) • W), (l / 2 + s) • (V - W) + (G + (l / 2) • W)⟫
  --> ⊢ (long)
  rw [real_inner_add_add_self, real_inner_smul_left, real_inner_smul_left, mul_add, mul_left_comm 2, ← mul_add (l / 2 + s), ← mul_assoc,
    one_div_mul_cancel c0.ne', one_mul, inner_smul_right, inner_add_right, inner_smul_right, real_inner_sub_sub_self, inner_sub_left V W W] at b2
  --> b2 : 0 ≤ (l / 2 + s) * (⟪V, V⟫ - 2 * ⟪V, W⟫ + ⟪W, W⟫) + 2 * (⟪V - W, G⟫ + l / 2 * (⟪V, W⟫ - ⟪W, W⟫)) + 1 / (l / 2 + s) * ⟪G + (l / 2) • W, G + (l / 2) • W⟫
  --> ⊢ (long)
  rw [real_inner_add_add_self, real_inner_sub_sub_self] at a4
  --> a4 : ⟪V, V⟫ - 2 * ⟪V, W⟫ + ⟪W, W⟫ + 2 * ⟪V - W, R⟫ + ⟪R, R⟫ = …  ⊢ (long)
  linear_combination b1 + b2 + a5 + 2 * a1 - 2 * s * a2 + l / 2 * a3 + s * a4

lemma gauss_pos {χ} (ho : ON χ m) {a : ℝ} (ha : 0 < a) (N : ℕ) (z : ℕ → Space) (O : ℕ → FS) :
    0 ≤ T2 m Φ (fun p q r s => kint (fun r => Real.exp (-a * r ^ 2)) (mu (χ p) (χ r)) (mu (χ q) (χ s))) + 10 * ⟪Φ, Φ⟫ -
      2 * ∑ k ∈ range N, ⟪Eop m Φ fun p q => gw a (z k) (mu (χ p) (χ q)), O k⟫ + ∑ k ∈ range N, ∑ l ∈ range N, gs a (z l) (z k) * ⟪O k, O l⟫ := by
  have a2 : 0 < 2 * a := by positivity
  have h1 := HI.sum (range m) fun p _ => HI.sum (range m) fun q _ => HI.sum (range m) fun r _ => HI.sum (range m) fun s _ =>
    (gw_gw ha (mu (χ p) (χ r)) (mu (χ q) (χ s))).mul (g2 Φ p q r s)
  --> h1 : HI (fun x => ∑ i ∈ range m, ∑ i_1 ∈ range m, ∑ i_2 ∈ range m, ∑ i_3 ∈ range m, g2 Φ i i_1 i_2 i_3 * (gw (2 * a) x ((mu ↑(χ i)) ↑(χ i_2)) * gw (2 * a) x ((mu ↑(χ i_1)) ↑(χ i_3)))) (∑ i ∈ range m, ∑ i_1 ∈ range m, ∑ i_2 ∈ range m, ∑ i_3 ∈ range m, g2 Φ i i_1 i_2 i_3 * (vol (2 * a + 2 * a) * kint (fun r => Real.exp (-a * r ^ 2)) ((mu ↑(χ i)) ↑(χ i_2)) ((mu ↑(χ i_1)) ↑(χ i_3))))
  have h2 := HI.sum (range m) fun p _ => HI.sum (range m) fun q _ => (gw_self ha (χ p) (χ q)).mul (g1 Φ p q)
  --> h2 : HI (fun x => ∑ i ∈ range m, ∑ i_1 ∈ range m, g1 Φ i i_1 * ⟪(mu ↑(GG (2 * a) x)) ↑(χ i), (mu ↑(GG (2 * a) x)) ↑(χ i_1)⟫) (∑ i ∈ range m, ∑ i_1 ∈ range m, g1 Φ i i_1 * (vol (2 * a + 2 * a) * ⟪↑(χ i), ↑(χ i_1)⟫))
  have h3 := HI.sum (range N) fun k _ => HI.sum (range m) fun p _ => HI.sum (range m) fun q _ => (gw_gs ha (mu (χ p) (χ q)) (z k)).mul ⟪EE p q Φ, O k⟫
  --> h3 : HI (fun x => ∑ i ∈ range N, ∑ i_1 ∈ range m, ∑ i_2 ∈ range m, ⟪(EE i_1 i_2) Φ, O i⟫ * (gs (2 * a) x (z i) * gw (2 * a) x ((mu ↑(χ i_1)) ↑(χ i_2)))) (∑ i ∈ range N, ∑ i_1 ∈ range m, ∑ i_2 ∈ range m, ⟪(EE i_1 i_2) Φ, O i⟫ * (vol (2 * a + 2 * a) * gw a (z i) ((mu ↑(χ i_1)) ↑(χ i_2))))
  have h4 := HI.sum (range N) fun k _ => HI.sum (range N) fun l _ => (gs_sq ha (z k) (z l)).mul ⟪O k, O l⟫
  --> h4 : HI (fun x => ∑ i ∈ range N, ∑ i_1 ∈ range N, ⟪O i, O i_1⟫ * (gs (2 * a) x (z i) * gs (2 * a) x (z i_1))) (∑ i ∈ range N, ∑ i_1 ∈ range N, ⟪O i, O i_1⟫ * (vol (2 * a + 2 * a) * gs a (z i_1) (z i)))
  refine nonneg_of_mul_nonneg_right (((MeasureTheory.integral_nonneg fun y => ?_).trans_eq (((h1.add h2).sub (h3.mul 2)).add h4).2).trans_eq ?_)
    (vol_pos (add_pos a2 a2))
  --> y : Space  ⊢ (long)
  · let A (p q) := gw (2 * a) y (mu (χ p) (χ q))
    have b := T1_pos hN le_rfl (A := fun p q => ⟪mu (GG (2 * a) y) (χ p), mu (GG (2 * a) y) (χ q)⟫ - ∑ k ∈ range m, A k p * A k q) fun c => by
      --> c : ℕ → ℝ
      --> ⊢ 0 ≤ qf m (fun p q => ⟪(mu ↑(GG (2 * a) y)) ↑(χ p), (mu ↑(GG (2 * a) y)) ↑(χ q)⟫ - ∑ k ∈ range m, A k p * A k q) c
      refine (sub_nonneg.2 (bessel ho (∑ p ∈ range m, c p • mu (GG (2 * a) y) (χ p)))).trans_eq ?_
      --> ⊢ ⟪∑ p ∈ range m, c p • (mu ↑(GG (2 * a) y)) ↑(χ p), ∑ p ∈ range m, c p • (mu ↑(GG (2 * a) y)) ↑(χ p)⟫ - ∑ p ∈ range m, ⟪↑(χ p), ∑ p ∈ range m, c p • (mu ↑(GG (2 * a) y)) ↑(χ p)⟫ ^ 2 = …
      have this (k p) : ⟪(χ k).1, mu (GG (2 * a) y) (χ p)⟫ = A k p := by rw [real_inner_comm, ip_mu, mu_comm, ← gw_eq a2]
      simp only [qf, sub_mul, sum_sub_distrib, sum_inner, inner_sum, real_inner_smul_left, inner_smul_right, this, sq]; /-> ⊢ ∑ x ∈ range m, c x * ∑ x_1 ∈ range m, c x_1 * ⟪(mu ↑(GG (2 * a) y)) ↑(χ x_1), (mu ↑(GG (2 * a) y)) ↑(χ x)⟫ - ∑ x ∈ range m, (∑ x_1 ∈ range m, c x_1 * A x x_1) * ∑ x_1 ∈ range m, c x_1 * A x x_1 = ∑ x ∈ range m, ∑ x_1 ∈ range m, ⟪(mu ↑(GG (2 * a) y)) ↑(χ x), (mu ↑(GG (2 * a) y)) ↑(χ x_1)⟫ * (c x * c x_1) - ∑ x ∈ range m, ∑ x_1 ∈ range m, (∑ k ∈ range m, A k x * A k x_1) * (c x * c x_1) -/ congr 1 <;> sums
    --> b : 0 ≤ T1 m Φ fun p q => ⟪(mu ↑(GG (2 * a) y)) ↑(χ p), (mu ↑(GG (2 * a) y)) ↑(χ q)⟫ - ∑ k ∈ range m, A k p * A k q
    --> ⊢ (long)
    have s := real_inner_self_nonneg (x := Eop m Φ A - ∑ k ∈ range N, gs (2 * a) y (z k) • O k)
    --> s : 0 ≤ ⟪Eop m Φ A - ∑ k ∈ range N, gs (2 * a) y (z k) • O k, Eop m Φ A - ∑ k ∈ range N, gs (2 * a) y (z k) • O k⟫
    --> ⊢ (long)
    rw [real_inner_sub_sub_self, Eop_ip, GZ] at s; rw [T1_sub, T1_sum, sub_nonneg] at b
    --> b : (∑ i ∈ range m, T1 m Φ fun p q => A i p * A i q) ≤ T1 m Φ fun p q => …
    --> s : 0 ≤ ((∑ k ∈ range m, T1 m Φ fun p q => A k p * A k q) + T2 m Φ fun p q r s => A r p * A q s) - 2 * ⟪Eop m Φ A, …⟫ + ⟪…, ∑ k ∈ range N, gs (2 * a) y (z k) • O k⟫
    --> ⊢ (long)
    grw [b, add_comm (T1 ..)] at s
    --> s : 0 ≤ ((T2 m Φ fun p q r s => A r p * A q s) + T1 m Φ fun p q => ⟪(mu ↑(GG (2 * a) y)) ↑(χ p), (mu ↑(GG (2 * a) y)) ↑(χ q)⟫) - … + …
    --> ⊢ (long)
    refine s.trans_eq (congr_arg₂ _ (congr_arg₂ _ (congr_arg₂ _ ?_ ?_) ?_) ?_)
    --> ⊢ (T2 m Φ fun p q r s => A r p * A q s) = ∑ i ∈ range m, ∑ i_1 ∈ range m, ∑ i_2 ∈ range m, ∑ i_3 ∈ range m, g2 Φ i i_1 i_2 i_3 * (gw (2 * a) y ((mu ↑(χ i)) ↑(χ i_2)) * gw (2 * a) y ((mu ↑(χ i_1)) ↑(χ i_3)))
    · exact pl0 fun p _ => pl0 fun q _ => pl0 fun r _ => pl0 fun s _ => by simp only [A]; rw [mu_comm]; /-> p : ℕ;  x✝³ : p ∈ range m;  q : ℕ;  x✝² : q ∈ range m;  r : ℕ;  x✝¹ : r ∈ range m;  s : ℕ;  x✝ : s ∈ range m  ⊢ gw (2 * a) y ((mu ↑(χ p)) ↑(χ r)) * gw (2 * a) y ((mu ↑(χ q)) ↑(χ s)) * g2 Φ p q r s = g2 Φ p q r s * (gw (2 * a) y ((mu ↑(χ p)) ↑(χ r)) * gw (2 * a) y ((mu ↑(χ q)) ↑(χ s))) -/ ring
    --> ⊢ (T1 m Φ fun p q => ⟪(mu ↑(GG (2 * a) y)) ↑(χ p), (mu ↑(GG (2 * a) y)) ↑(χ q)⟫) = ∑ i ∈ range m, ∑ i_1 ∈ range m, g1 Φ i i_1 * ⟪(mu ↑(GG (2 * a) y)) ↑(χ i), (mu ↑(GG (2 * a) y)) ↑(χ i_1)⟫
    all_goals simp only [T1, Eop, A, sum_inner, inner_sum, real_inner_smul_left, inner_smul_right]; sums
  · rw [← tr_g1 hN, ← T1_dl, mul_add, mul_sub, mul_add]
    refine congr_arg₂ _ (congr_arg₂ _ (congr_arg₂ _ ?_ ?_) ?_) ?_
    --> ⊢ ∑ i ∈ range m, ∑ i_1 ∈ range m, ∑ i_2 ∈ range m, ∑ i_3 ∈ range m, g2 Φ i i_1 i_2 i_3 * (vol (2 * a + 2 * a) * kint (fun r => Real.exp (-a * r ^ 2)) ((mu ↑(χ i)) ↑(χ i_2)) ((mu ↑(χ i_1)) ↑(χ i_3))) = vol (2 * a + 2 * a) * T2 m Φ …
    · unfold T2; /-> ⊢ … = vol (2 * a + 2 * a) * ∑ p ∈ range m, ∑ q ∈ range m, ∑ r ∈ range m, ∑ s ∈ range m, (fun p q r s => …) p q r s * g2 Φ p q r s -/ sums
    --> ⊢ ∑ i ∈ range m, ∑ i_1 ∈ range m, g1 Φ i i_1 * (vol (2 * a + 2 * a) * ⟪↑(χ i), ↑(χ i_1)⟫) = vol (2 * a + 2 * a) * T1 m Φ dl
    · simp only [T1, mul_sum]; /-> ⊢ … = ∑ x ∈ range m, ∑ i ∈ range m, vol (2 * a + 2 * a) * (dl x i * g1 Φ x i) -/ exact pl0 fun p hp => pl0 fun q hq => by rw [ho p (mem_range.1 hp) q (mem_range.1 hq)]; /-> p : ℕ;  hp : p ∈ range m;  q : ℕ;  hq : q ∈ range m  ⊢ g1 Φ p q * (vol (2 * a + 2 * a) * dl p q) = vol (2 * a + 2 * a) * (dl p q * g1 Φ p q) -/ ring
    --> ⊢ 2 * ∑ i ∈ range N, ∑ i_1 ∈ range m, ∑ i_2 ∈ range m, ⟪(EE i_1 i_2) Φ, O i⟫ * (vol (2 * a + 2 * a) * gw a (z i) ((mu ↑(χ i_1)) ↑(χ i_2))) = vol (2 * a + 2 * a) * (2 * …)
    · simp only [Eop, sum_inner, real_inner_smul_left]; /-> ⊢ … = vol (2 * a + 2 * a) * (2 * ∑ x ∈ range N, ∑ x_1 ∈ range m, ∑ x_2 ∈ range m, gw a (z x) ((mu ↑(χ x_1)) ↑(χ x_2)) * ⟪(EE x_1 x_2) Φ, O x⟫) -/ sums
    --> ⊢ ∑ i ∈ range N, ∑ i_1 ∈ range N, ⟪O i, O i_1⟫ * (vol (2 * a + 2 * a) * gs a (z i_1) (z i)) = vol (2 * a + 2 * a) * …
    · sums
end

end QM
end

noncomputable section
namespace QM
open Finset MeasureTheory Real Numerics
open scoped RealInnerProductSpace

/-! ## The program's Gaussians -/
def V3 (f : ℕ → ℝ) : Space := WithLp.toLp 2 fun k => f k
@[simp] lemma V3_apply (f) (k : Fin 3) : V3 f k = f k := rfl
lemma V3_dist (f g) : ‖V3 f - V3 g‖ ^ 2 = sq3 (f 0 - g 0) (f 1 - g 1) (f 2 - g 2) := by rw [nsq]; simp [sq3, sq]
lemma sq3_nn (x y z) : 0 ≤ sq3 x y z := by simp only [sq3, ← sq]; positivity
lemma de_eq : de = dl := rfl
lemma volu_eq : volu = vol := rfl
lemma p32_eq : p32 = π * √π := rfl
lemma bo_boys (k d) {s} (h : 0 < s) : bo k d s = boys k (d / s) / √s ^ (2 * k + 1) := by
  rw [bo, Eu_boys, inv_pow, inv_pow, sq_sqrt h.le, inv_mul_eq_div]; /-> ⊢ boys k (d * s⁻¹) / √s ^ (2 * k + 1) = boys k (d / s) / √s ^ (2 * k + 1) -/ rfl
lemma b0_eq {s} (h : 0 < s) (d) : b0 d s = bo 0 d s := by
  simp only [b0]; split_ifs with k
  --> k : 123e-5 < d / s  ⊢ hsp * erf √(d / s) / √d = bo 0 d s
  · have p : 0 < d := (div_pos_iff_of_pos_right h).1 (lt_trans (by norm_num) k)
    have := Eu_boys 0 1 √(d / s)
    --> this : Eu 0 1 √(d / s) = √(d / s) ^ (2 * 0 + 1) * boys 0 (1 * √(d / s) ^ 2)
    rw [sq_sqrt (by positivity)] at this
    --> this : Eu 0 1 √(d / s) = √(d / s) ^ (2 * 0 + 1) * boys 0 (1 * (d / s))
    simp only [Eu, mul_zero, pow_zero, one_mul, neg_mul] at this
    --> this : ∫ (u : ℝ) in 0..√(d / s), rexp (-u ^ 2) = √(d / s) ^ (0 + 1) * boys 0 (d / s)
    rw [erf, this, bo_boys _ _ h, hsp, spi, sqrt_div p.le]; norm_num; /-> ⊢ √π / 2 * (2 / √π * (√d / √s * boys 0 (d / s))) / √d = boys 0 (d / s) / √s -/ field_simp
  --> k : ¬123e-5 < d / s  ⊢ boys 0 (d / s) / √s = bo 0 d s
  · simp [bo_boys _ _ h]
lemma bo_rec (k) {d s} (hd : 0 < d / s) (h : 0 < s) : bo (k + 1) d s = ((2 * k + 1) * bo k d s - exp (-d / s) / √s ^ (2 * k + 1)) / (2 * d) := by
  have p : 0 < d := (div_pos_iff_of_pos_right h).1 hd
  have e (x) : HasDerivAt (fun x => (2 * k + 1) * Eu k d x - x ^ (2 * k + 1) * exp (-d * x ^ 2) - 2 * d * Eu (k + 1) d x) 0 x :=
    ((((Eu_der ..).const_mul _).sub ((hasDerivAt_pow _ x).mul ((hasDerivAt_pow 2 x).const_mul _).exp)).sub ((Eu_der ..).const_mul _)).congr_deriv (by simp; /-> x : ℝ  ⊢ (2 * ↑k + 1) * (x ^ (2 * k) * rexp (-(d * x ^ 2))) - ((2 * ↑k + 1) * x ^ (2 * k) * rexp (-(d * x ^ 2)) + -(x ^ (2 * k + 1) * (rexp (-(d * x ^ 2)) * (d * (2 * x))))) - 2 * d * (x ^ (2 * (k + 1)) * rexp (-(d * x ^ 2))) = 0 -/ ring)
  have := is_const_of_deriv_eq_zero (fun x => (e x).differentiableAt) (fun x => (e x).deriv) (√s)⁻¹ 0
  --> this : (2 * ↑k + 1) * Eu k d (√s)⁻¹ - (√s)⁻¹ ^ (2 * k + 1) * rexp (-d * (√s)⁻¹ ^ 2) - 2 * d * Eu (k + 1) d (√s)⁻¹ = (2 * ↑k + 1) * Eu k d 0 - 0 ^ (2 * k + 1) * rexp (-d * 0 ^ 2) - 2 * d * Eu (k + 1) d 0
  simp only [inv_pow, sq_sqrt h.le, Eu_zero, zero_pow (Nat.succ_ne_zero _), ← div_eq_mul_inv] at this
  --> this : (2 * ↑k + 1) * Eu k d (√s)⁻¹ - (√s ^ (2 * k + 1))⁻¹ * rexp (-d / s) - 2 * d * Eu (k + 1) d (√s)⁻¹ = (2 * ↑k + 1) * 0 - 0 * rexp (-d * 0) - 2 * d * 0
  rw [eq_div_iff (by positivity), bo, bo]; /-> ⊢ Eu (k + 1) d (√s)⁻¹ * (2 * d) = (2 * ↑k + 1) * Eu k d (√s)⁻¹ - rexp (-d / s) / √s ^ (2 * k + 1) -/ linear_combination -this
lemma b1_eq {s} (h : 0 < s) (d) : b1 d s = bo 1 d s := by
  rw [b1]; split_ifs with k
  --> k : 0.123 < d / s  ⊢ (b0 d s - rexp (-d / s) / √s) / (2 * d) = bo 1 d s
  · rw [bo_rec 0 (lt_trans (by norm_num) k) h, b0_eq h]; /-> ⊢ (bo 0 d s - rexp (-d / s) / √s) / (2 * d) = ((2 * ↑0 + 1) * bo 0 d s - rexp (-d / s) / √s ^ (2 * 0 + 1)) / (2 * d) -/ norm_num
  --> k : ¬0.123 < d / s  ⊢ boys 1 (d / s) / √s ^ 3 = bo 1 d s
  · rw [bo_boys _ _ h]
lemma b2_eq {s} (h : 0 < s) (d) : b2 d s = bo 2 d s := …  -- left out, as it's much like another proof
lemma nuclei_eq : nuclei = (List.range 7).map fun a => (nuZ a, V3 (nuR a)) := by
  have this (f) : V3 f = !₂[f 0, f 1, f 2] := by ext k; /-> k : Fin 3  ⊢ (V3 f).ofLp k = !₂[f 0, f 1, f 2].ofLp k -/ fin_cases k <;> rfl
  simp [nuclei, List.range_succ, this, nuZ, nuR]
lemma nuc_eq (f) : nuc f = ∑ a ∈ range 7, nuZ a * pot (V3 (nuR a)) f := by
  simp [nuc, nuclei_eq, List.range_succ, sum_range_succ, add_assoc]
lemma enuc_eq : nuclearRepulsion nuclei = enuc := by
  simp only [enuc, dN, ← V3_dist, sqrt_sq (norm_nonneg _)]
  --> ⊢ nuclearRepulsion nuclei = ∑ x ∈ range 7, ∑ x_1 ∈ range x, nuZ x_1 * nuZ x / ‖V3 (nuR x_1) - V3 (nuR x)‖
  simp [nuclei_eq, List.range_succ, sum_range_succ, nuclearRepulsion]; ring

def ga (j : ℕ) : NF := GG (ex j) (V3 (cx j))
def PG (i j : ℕ) : NF := NG (ps i j) (V3 (pc i j))
section
variable {i j : ℕ} (hi : 0 < ex i) (hj : 0 < ex j)
include hi
lemma ga_NG : ga i = volu (ex i) • NG (1 / ex i) (V3 (cx i)) := by
  rw [NG, one_div_one_div, volu_eq, smul_inv_smul₀ (vol_pos hi).ne', ga]
omit hi in
lemma ov_eq : ovl (ex i) (V3 (cx i)) (ex j) (V3 (cx j)) = ov i j := by rw [ovl, gs, V3_dist]; /-> ⊢ rexp (-(ex i * ex j / (ex i + ex j)) * sq3 (cx i 0 - cx j 0) (cx i 1 - cx j 1) (cx i 2 - cx j 2)) * vol (ex i + ex j) = ov i j -/ rfl
include hj
lemma ps_pos : 0 < ps i j := by unfold ps; /-> ⊢ 0 < 1 / (ex i + ex j) -/ positivity
lemma ga_mu : mu (ga i) (ga j) = ov i j • (PG i j).1 := by
  rw [ga, ga, GG_mu hi hj, ov_eq, PG]; congr 3
  --> ⊢ mid (ex i) (V3 (cx i)) (ex j) (V3 (cx j)) = V3 (pc i j)
  ext k; simp [mid, pc, ps]; field_simp; /-> k : Fin 3  ⊢ ex i * cx i ↑k + ex j * cx j ↑k = (ex i + ex j) * cx i ↑k + ex j * (cx j ↑k - cx i ↑k) -/ ring
lemma ga_ip : ⟪(ga i).1, (ga j).1⟫ = ov i j := by rw [ga, ga, GG_ip hi hj, ov_eq]
lemma ga_kin : ⟪grad (ga i), grad (ga j)⟫ = kn i j := by rw [grad_ip, ga, ga, GG_kin hi hj, ov_eq, V3_dist]; /-> ⊢ ex i * ex j / (ex i + ex j) * (6 - 4 * (ex i * ex j / (ex i + ex j)) * sq3 (cx i 0 - cx j 0) (cx i 1 - cx j 1) (cx i 2 - cx j 2)) * ov i j = kn i j -/ rfl
lemma ga_der (k : Fin 3) : ⟪(ga i).1, DD k (ga j)⟫ = dr k i j := by rw [ga, ga, GG_der hi hj, ov_eq]; /-> ⊢ -2 * (ex i * ex j / (ex i + ex j)) * ((V3 (cx i)).ofLp k - (V3 (cx j)).ofLp k) * ov i j = dr (↑k) i j -/ rfl
lemma o3_eq {g} (hg : 0 < ex g) : ⟪(ga g).1, (PG i j).1⟫ = o3 g i j := by
  rw [ga_NG hg, Submodule.coe_smul, real_inner_smul_left, PG, NG_ip (one_div_pos.2 hg) (ps_pos hi hj), V3_dist]; /-> ⊢ volu (ex g) * ng (1 / ex g + ps i j) (sq3 (cx g 0 - pc i j 0) (cx g 1 - pc i j 1) (cx g 2 - pc i j 2)) = o3 g i j -/ rfl
end

lemma lc_mu (g : ℕ → NF) (N a b) : mu (lc g N a) (lc g N b) = ∑ i ∈ range N, ∑ j ∈ range N, (a i * b j) • mu (g i) (g j) := by
  ext x; simp only [lc_val, mu_apply, BF.sum_apply, BF.smul_apply]; /-> x : Space  ⊢ (∑ i ∈ range N, a i * ↑↑(g i) x) * ∑ i ∈ range N, b i * ↑↑(g i) x = ∑ i ∈ range N, ∑ i_1 ∈ range N, a i * b i_1 * (↑↑(g i) x * ↑↑(g i_1) x) -/ sums
lemma lc_lin (L : BF →ₗ[ℝ] ℝ) (g : ℕ → NF) (N a) : L (mu (lc g N a) (lc g N a)) = qf N (fun i j => L (mu (g i) (g j))) a := by
  simp only [lc_mu, map_sum, map_smul, smul_eq_mul, qf]; /-> ⊢ ∑ x ∈ range N, ∑ x_1 ∈ range N, a x * a x_1 * L ((mu ↑(g x)) ↑(g x_1)) = ∑ x ∈ range N, ∑ x_1 ∈ range N, L ((mu ↑(g x)) ↑(g x_1)) * (a x * a x_1) -/ sums
lemma lc_kin (g : ℕ → NF) (N a) : ⟪grad (lc g N a), grad (lc g N a)⟫ = qf N (fun i j => ⟪grad (g i), grad (g j)⟫) a := by
  simp only [lc, map_sum, map_smul, sum_inner, inner_sum, real_inner_smul_left, inner_smul_right, qf]; /-> ⊢ ∑ x ∈ range N, a x * ∑ x_1 ∈ range N, a x_1 * ⟪grad (g x_1), grad (g x)⟫ = ∑ x ∈ range N, ∑ x_1 ∈ range N, ⟪grad (g x), grad (g x_1)⟫ * (a x * a x_1) -/ sums
lemma gram_tab {g : ℕ → NF} {N m} {S C U E D : ℕ → ℕ → ℝ} (hS : ∀ i ∈ range N, ∀ j ∈ range N, ⟪(g i).1, (g j).1⟫ = S i j)
    (hU : ∀ j i, U j i = ∑ k ∈ range N, C j k * ∑ l ∈ range N, C i l * S k l - ∑ k ∈ range j, U k j / U k k * U k i)
    (hE : ∀ j i, E j i = C j i - ∑ k ∈ range j, U k j / U k k * E k i) (hp : ∀ j < m, 0 < U j j) (hD : ∀ j i, D j i = E j i / √(U j j)) :
    ON (fun p => lc g N (D p)) m := by
  convert gram_on (fun p => lc g N (C p)) (fun p => lc g N (E p)) U (fun j _ i _ => ?_) (fun j _ => ?_) hp using 2
  --> ⊢ lc g N (D x✝) = (√(U x✝ x✝))⁻¹ • lc g N (E x✝)
  · simp only [lc, smul_sum, hD, smul_smul, inv_mul_eq_div]
  --> j : ℕ;  x✝¹ : j < m;  i : ℕ;  x✝ : i < m
  --> ⊢ U j i = ⟪↑(lc g N (C j)), ↑(lc g N (C i))⟫ - ∑ k ∈ range j, U k j / U k k * U k i
  · rw [hU j i, lc_val, lc_val]; simp only [sum_inner, real_inner_smul_left]; simp only [inner_sum, inner_smul_right]
    --> ⊢ ∑ k ∈ range N, C j k * ∑ l ∈ range N, C i l * S k l - … = ∑ x ∈ range N, C j x * ∑ x_1 ∈ range N, C i x_1 * ⟪↑(g x), ↑(g x_1)⟫ - ∑ k ∈ range j, U k j / U k k * U k i
    exact congr_arg (· - _) (pl0 fun k a => congr_arg _ (pl0 fun l b => by rw [hS k a l b]))
  --> j : ℕ;  x✝ : j < m  ⊢ lc g N (E j) = lc g N (C j) - ∑ k ∈ range j, (U k j / U k k) • lc g N (E k)
  · simp only [lc, hE j, sub_smul, sum_sub_distrib, sum_smul, smul_sum, mul_smul]; /-> ⊢ ∑ x ∈ range N, C j x • g x - ∑ x ∈ range N, ∑ x_1 ∈ range j, (U x_1 j / U x_1 x_1) • E x_1 x • g x = ∑ p ∈ range N, C j p • g p - ∑ k ∈ range j, ∑ x ∈ range N, (U k j / U k k) • E k x • g x -/ rw [sum_comm]

def coulL : BF →ₗ[ℝ] BF →ₗ[ℝ] ℝ :=
  have a (f g h : BF) : coul (f + g) h = coul f h + coul g h :=
    ((HI.add ⟨coul_int f h, rfl⟩ ⟨coul_int g h, rfl⟩).congr (fun z => by simp only [BF.add_apply]; ring) rfl).2
  have b (c : ℝ) (f h : BF) : coul (c • f) h = c • coul f h :=
    ((HI.mul ⟨coul_int f h, rfl⟩ c).congr (fun z => by simp only [BF.smul_apply]; ring) rfl).2
  have s (f g) : coul f g = coul g f := kint_comm ..
  LinearMap.mk₂ ℝ coul a b (fun f g h => by rw [s, a, s, s h]) fun c f g => by rw [s, b, s]
lemma coulL_eq (f g) : coul f g = coulL f g := rfl

set_option maxHeartbeats 1000000 in
theorem trial (F : Facts) : ∃ χ m, ON χ m ∧ ∃ c : (Fin 10 → Fin m) → ℝ, ⟪Ph c, Ph c⟫ = 1 ∧ EF χ m (Ph c) = Etrial := by
  have ep {i} (h : i ∈ range nT) : 0 < ex (oT + i) := F.1 _ (by have := F.2.1; have := mem_range.1 h; /-> i : ℕ;  h : i ∈ range nT;  this✝ : oT + nT ≤ nA;  this : i < nT  ⊢ oT + i < nA -/ omega)
  let χ (p) := lc (fun i => ga (oT + i)) nT (tC p)
  obtain ⟨c, h1, h2⟩ := gem_energy χ (m := mT) (w := tw) (fun k p h => by simp [tw, tw0, not_lt.2 h])
    (fun k l p h => by by_cases e : town p = k <;> simp [tw, tw0, e, h]) fun k hk => by
      --> k : ℕ;  hk : k < 5  ⊢ ∑ p ∈ range mT, tw k p * tw k p = 1
      have := F.2.2.2.1 k hk
      --> this : 0 < tn k
      simp only [tw, div_mul_div_comm, ← sum_div, mul_self_sqrt this.le]; /-> ⊢ (∑ i ∈ range mT, tw0 k i * tw0 k i) / tn k = 1 -/ exact div_self this.ne'
  --> c : (Fin 10 → Fin mT) → ℝ;  h1 : ⟪Ph c, Ph c⟫ = 1
  refine ⟨χ, mT, gram_tab (C := tC0) (fun i a j b => ga_ip (ep a) (ep b)) (fun j i => tU.eq_1 j i) (fun j i => tE.eq_1 j i) F.2.2.1 (fun _ _ => rfl),
    c, h1, h2.trans (congr_arg₂ _ (congr_arg₂ _ ?_ ?_) enuc_eq)⟩
  --> ⊢ ∑ p ∈ range mT, (∑ k ∈ range 5, tw k p ^ 2) * (∑ k, ⟪(DD k) (χ p), (DD k) (χ p)⟫ - 2 * nuc ((mu ↑(χ p)) ↑(χ p))) = tE1
  · simp only [← grad_ip, χ, lc_kin, lc_lin, qf, mul_sum (range nT), ← sum_sub_distrib]
    --> ⊢ ∑ x ∈ range mT, ∑ x_1 ∈ range nT, ∑ i ∈ range nT, (∑ k ∈ range 5, tw k x ^ 2) * (⟪grad (ga (oT + x_1)), grad (ga (oT + i))⟫ * (tC x x_1 * tC x i) - 2 * (nuc ((mu ↑(ga (oT + x_1))) ↑(ga (oT + i))) * (tC x x_1 * tC x i))) = tE1
    refine pl1 fun i a => pl1 fun j b => ?_
    --> i : ℕ;  a : i ∈ range nT;  j : ℕ;  b : j ∈ range nT
    --> ⊢ ∑ a ∈ range mT, (∑ k ∈ range 5, tw k a ^ 2) * (⟪grad (ga (oT + i)), grad (ga (oT + j))⟫ * (tC a i * tC a j) - 2 * (nuc ((mu ↑(ga (oT + i))) ↑(ga (oT + j))) * (tC a i * tC a j))) = (∑ g ∈ range 5, tD i j g) * (kn (oT + i) (oT + j) - 4 / spi * ov (oT + i) (oT + j) * ∑ a ∈ range 7, nuZ a * b0 (dNP a (oT + i) (oT + j)) (ps (oT + i) (oT + j)))
    have s := ps_pos (ep a) (ep b)
    --> s : 0 < ps (oT + i) (oT + j)
    have : 2 * nuc (mu (ga (oT + i)) (ga (oT + j))) = 4 / spi * ov (oT + i) (oT + j) * ∑ a ∈ range 7, nuZ a * b0 (dNP a (oT + i) (oT + j)) (ps (oT + i) (oT + j)) := by
      rw [ga_mu (ep a) (ep b), map_smul]
      --> ⊢ 2 * ov (oT + i) (oT + j) • nuc ↑(PG (oT + i) (oT + j)) = …
      simp only [nuc_eq, PG, pot_NG s, b0_eq s, V3_dist, dNP, spi, smul_eq_mul]; /-> ⊢ 2 * (ov (oT + i) (oT + j) * ∑ x ∈ range 7, nuZ x * (2 / √π * bo 0 (sq3 (nuR x 0 - pc (oT + i) (oT + j) 0) (nuR x 1 - pc (oT + i) (oT + j) 1) (nuR x 2 - pc (oT + i) (oT + j) 2)) (ps (oT + i) (oT + j)))) = 4 / √π * ov (oT + i) (oT + j) * ∑ x ∈ range 7, nuZ x * bo 0 (sq3 (nuR x 0 - pc (oT + i) (oT + j) 0) (nuR x 1 - pc (oT + i) (oT + j) 1) (nuR x 2 - pc (oT + i) (oT + j) 2)) (ps (oT + i) (oT + j)) -/ sums
    rw [← this, ga_kin (ep a) (ep b)]; simp only [tD]; /-> ⊢ ∑ a ∈ range mT, (∑ k ∈ range 5, tw k a ^ 2) * (kn (oT + i) (oT + j) * (tC a i * tC a j) - …) = (∑ g ∈ range 5, ∑ p ∈ range mT, tw g p ^ 2 * tC p i * tC p j) * (kn (oT + i) (oT + j) - 2 * nuc ((mu ↑(ga (oT + i))) ↑(ga (oT + j)))) -/ sums
  --> ⊢ ∑ p ∈ range mT, ∑ q ∈ range mT, ((∑ k ∈ range 5, tw k p * tw k q) * coul ((mu ↑(χ p)) ↑(χ q)) ((mu ↑(χ p)) ↑(χ q)) + ((∑ k ∈ range 5, tw k p ^ 2) * ∑ k ∈ range 5, tw k q ^ 2 - ∑ k ∈ range 5, tw k p ^ 2 * tw k q ^ 2) * (2 * coul ((mu ↑(χ p)) ↑(χ p)) ((mu ↑(χ q)) ↑(χ q)) - coul ((mu ↑(χ p)) ↑(χ q)) ((mu ↑(χ p)) ↑(χ q)))) = (∑ i ∈ range nT, ∑ k ∈ range (i + 1), (2 - de i k) * tRow i k) / spi
  · let I (i j k l) := ov (oT + i) (oT + j) * ov (oT + k) (oT + l) * b0 (dPP (oT + i) (oT + j) (oT + k) (oT + l)) (ps (oT + i) (oT + j) + ps (oT + k) (oT + l)) / spi
    have e (p q r s) : coul (mu (χ p) (χ q)) (mu (χ r) (χ s)) = ∑ i ∈ range nT, ∑ j ∈ range nT, ∑ k ∈ range nT, ∑ l ∈ range nT,
        2 * I i j k l * (tC p i * tC q j * tC r k * tC s l) := by
      rw [coulL_eq, lc_mu, lc_mu]; simp only [LinearMap.map_sum₂]; simp only [map_sum]
      --> ⊢ ∑ x ∈ range nT, ∑ x_1 ∈ range nT, ∑ x_2 ∈ range nT, ∑ x_3 ∈ range nT, (coulL ((tC p x * tC q x_1) • (mu ↑(ga (oT + x))) ↑(ga (oT + x_1)))) ((tC r x_2 * tC s x_3) • (mu ↑(ga (oT + x_2))) ↑(ga (oT + x_3))) = …
      refine pl0 fun i a => pl0 fun j b => pl0 fun k c => pl0 fun l d => ?_
      --> h1 : ⟪Ph c✝, Ph c✝⟫ = 1;  i : ℕ;  a : i ∈ range nT;  j : ℕ;  b : j ∈ range nT;  k : ℕ
      --> c : k ∈ range nT;  l : ℕ;  d : l ∈ range nT
      --> ⊢ (coulL ((tC p i * tC q j) • (mu ↑(ga (oT + i))) ↑(ga (oT + j)))) ((tC r k * tC s l) • (mu ↑(ga (oT + k))) ↑(ga (oT + l))) = …
      have s := ps_pos (ep a) (ep b); have t := ps_pos (ep c) (ep d)
      --> s : 0 < ps (oT + i) (oT + j);  t : 0 < ps (oT + k) (oT + l)
      --> ⊢ … ((tC r k * tC s✝ l) • (mu ↑(ga (oT + k))) ↑(ga (oT + l))) = 2 * I i j k l * (tC p i * tC q j * tC r k * tC s✝ l)
      simp only [ga_mu (ep a) (ep b), ga_mu (ep c) (ep d), map_smul, LinearMap.smul_apply, smul_eq_mul]
      --> ⊢ tC r k * tC s✝ l * (ov (oT + k) (oT + l) * (tC p i * tC q j * (ov (oT + i) (oT + j) * (coulL ↑(PG (oT + i) (oT + j))) ↑(PG (oT + k) (oT + l))))) = …
      rw [← coulL_eq, PG, PG, coul_NG s t, V3_dist]; simp only [I, b0_eq (add_pos s t), dPP, spi]; ring
    have o (i j) : ov i j = ov j i := by simp only [← ov_eq, ovl, gs_comm _ (V3 (cx i)), add_comm, mul_comm]
    have s1 (i j k l) : I i j k l = I k l i j := by simp only [I, dPP, ← V3_dist]; /-> ⊢ ov (oT + i) (oT + j) * ov (oT + k) (oT + l) * b0 (‖V3 (pc (oT + i) (oT + j)) - V3 (pc (oT + k) (oT + l))‖ ^ 2) (ps (oT + i) (oT + j) + ps (oT + k) (oT + l)) / spi = ov (oT + k) (oT + l) * ov (oT + i) (oT + j) * b0 (‖V3 (pc (oT + k) (oT + l)) - V3 (pc (oT + i) (oT + j))‖ ^ 2) (ps (oT + k) (oT + l) + ps (oT + i) (oT + j)) / spi -/ rw [norm_sub_rev, add_comm (ps ..), mul_comm (ov ..) (ov ..)]
    have s2 {i j} (a : i ∈ range nT) (b : j ∈ range nT) (k l) : I i j k l = I j i k l := by
      have this (t) : pc (oT + i) (oT + j) t = pc (oT + j) (oT + i) t := by
        have := ep a; have := ep b; simp only [pc, ps]; field_simp; /-> this✝ : 0 < ex (oT + i);  this : 0 < ex (oT + j)  ⊢ (cx (oT + i) t * (ex (oT + i) + ex (oT + j)) + ex (oT + j) * (cx (oT + j) t - cx (oT + i) t)) * (ex (oT + j) + ex (oT + i)) = (ex (oT + i) + ex (oT + j)) * (cx (oT + j) t * (ex (oT + j) + ex (oT + i)) + ex (oT + i) * (cx (oT + i) t - cx (oT + j) t)) -/ ring
      simp only [I, dPP, this]; rw [o, ps, ps.eq_1 (oT + j), add_comm (ex _)]
    let X (i j k l) := ∑ g ∈ range 5, tG i k g * tG j l g + (2 * ∑ g ∈ range 5, tD i j g * tO k l g - ∑ g ∈ range 5, tD i k g * tO j l g)
    let w (p q) := (∑ k ∈ range 5, tw k p ^ 2) * (∑ k ∈ range 5, tw k q ^ 2) - ∑ k ∈ range 5, tw k p ^ 2 * tw k q ^ 2
    have x1 (i j k l) : ∑ g ∈ range 5, tD i j g * tO k l g = ∑ p ∈ range mT, ∑ q ∈ range mT, w p q * (tC p i * tC p j * tC q k * tC q l) := by
      simp only [tD, tO, sum_mul_sum (range mT)]
      --> ⊢ ∑ g ∈ range 5, ∑ i_1 ∈ range mT, ∑ j_1 ∈ range mT, tw g i_1 ^ 2 * tC i_1 i * tC i_1 j * ((∑ l ∈ range 5, tw l j_1 ^ 2 - tw g j_1 ^ 2) * tC j_1 k * tC j_1 l) = …
      exact pl1 fun p _ => pl1 fun q _ => by simp only [w, sum_range_succ, sum_range_zero]; /-> p : ℕ;  x✝¹ : p ∈ range mT;  q : ℕ;  x✝ : q ∈ range mT  ⊢ (long) -/ ring
    have x2 (i j k l) : ∑ g ∈ range 5, tG i j g * tG k l g = ∑ p ∈ range mT, ∑ q ∈ range mT, (∑ k ∈ range 5, tw k p * tw k q) * (tC p i * tC p j * tC q k * tC q l) := by
      simp only [tG]; /-> ⊢ ∑ g ∈ range 5, (∑ p ∈ range mT, tw g p * tC p i * tC p j) * ∑ p ∈ range mT, tw g p * tC p k * tC p l = … -/ sums
    have y1 (i j k l) : ∑ g ∈ range 5, tD i j g * tO k l g = ∑ g ∈ range 5, tD k l g * tO i j g := by
      rw [x1, x1]; /-> ⊢ ∑ p ∈ range mT, ∑ q ∈ range mT, w p q * (tC p i * tC p j * tC q k * tC q l) = ∑ p ∈ range mT, ∑ q ∈ range mT, w p q * (tC p k * tC p l * tC q i * tC q j) -/ exact pl1 fun p _ => pl0 fun q _ => by simp only [w, sum_range_succ, sum_range_zero]; ring
    have y2 (i j g) : tG i j g = tG j i g ∧ tD i j g = tD j i g ∧ tO i j g = tO j i g :=
      ⟨pl0 fun _ _ => by ring, pl0 fun _ _ => by ring, pl0 fun _ _ => by ring⟩
    have w0 (i j k l) : tW i j k l = X i j k l + X i j l k := by
      simp only [tW, X, sum_add_distrib, sum_sub_distrib, y2 l k]; ring
    have w1 (i j k l) : tW i j k l = tW k l i j := by
      simp only [tW, sum_add_distrib, sum_sub_distrib, y2 k i, y2 l j, y2 k j, y2 l i]; rw [y1 k l, y1 j k]; /-> ⊢ (∑ g ∈ range 5, tD i j g * tO k l g) * 4 + (∑ x ∈ range 5, tG i k x * tG j l x + ∑ x ∈ range 5, tG i l x * tG j k x - ∑ x ∈ range 5, tD i k x * tO j l x - ∑ x ∈ range 5, tD i l x * tO j k x) = (∑ g ∈ range 5, tD i j g * tO k l g) * 4 + (∑ x ∈ range 5, tG i k x * tG j l x + ∑ x ∈ range 5, tG j k x * tG i l x - ∑ x ∈ range 5, tD i k x * tO j l x - ∑ g ∈ range 5, tD i l g * tO j k g) -/ simp only [mul_comm (tG j k _)]
    have w2 (i j k l) : tW i j k l = tW j i k l := by rw [w1, w1 j, w0, w0, add_comm]
    let Z (i j k l) := if i ∈ range nT ∧ j ∈ range nT ∧ k ∈ range nT ∧ l ∈ range nT then I i j k l * tW i j k l else 0
    have z1 (i j k l) : Z i j k l = Z k l i j := if_congr (by tauto) (by rw [s1, w1]) rfl
    have z2 (i j k l) : Z i j k l = Z j i k l := if_ctx_congr (by tauto) (fun h => by rw [s2 h.1 h.2.1, w2]) fun _ => rfl
    calc _ = ∑ i ∈ range nT, ∑ j ∈ range nT, ∑ k ∈ range nT, ∑ l ∈ range nT, 2 * (I i j k l * X i j k l) := by
          simp only [e, mul_sum (range nT), ← sum_sub_distrib (s := range nT), ← sum_add_distrib (s := range nT)]
          refine pl2 fun i _ => pl2 fun j _ => pl2 fun k _ => pl2 fun l _ => ?_
          --> i : ℕ;  x✝³ : i ∈ range nT;  j : ℕ;  x✝² : j ∈ range nT;  k : ℕ;  x✝¹ : k ∈ range nT;  l : ℕ
          --> x✝ : l ∈ range nT
          --> ⊢ ∑ a ∈ range mT, ∑ b ∈ range mT, ((∑ k ∈ range 5, tw k a * tw k b) * (2 * I i j k l * (tC a i * tC b j * tC a k * tC b l)) + ((∑ k ∈ range 5, tw k a ^ 2) * ∑ k ∈ range 5, tw k b ^ 2 - ∑ k ∈ range 5, tw k a ^ 2 * tw k b ^ 2) * (2 * (2 * I i j k l * (tC a i * tC a j * tC b k * tC b l)) - 2 * I i j k l * (tC a i * tC b j * tC a k * tC b l))) = 2 * (I i j k l * X i j k l)
          simp only [X, x1, x2, mul_sum (range mT), ← sum_sub_distrib (s := range mT), ← sum_add_distrib (s := range mT), w]
          exact pl0 fun _ _ => pl0 fun _ _ => by ring
      _ = ∑ i ∈ range nT, ∑ j ∈ range nT, ∑ k ∈ range nT, ∑ l ∈ range nT, Z i j k l := pl0 fun i a => pl0 fun j b => by
          --> i : ℕ;  a : i ∈ range nT;  j : ℕ;  b : j ∈ range nT
          --> ⊢ ∑ k ∈ range nT, ∑ l ∈ range nT, 2 * (I i j k l * X i j k l) = ∑ k ∈ range nT, ∑ l ∈ range nT, Z i j k l
          simp only [two_mul, sum_add_distrib]; nth_rw 2 [sum_comm]; simp only [← sum_add_distrib]
          --> ⊢ ∑ x ∈ range nT, ∑ x_1 ∈ range nT, (I i j x x_1 * X i j x x_1 + I i j x_1 x * X i j x_1 x) = …
          exact pl0 fun k c => pl0 fun l d => by simp only [Z, a, b, c, d, and_self, if_true]; rw [w0, s1 i j l, s2 d c, s1]; /-> h1 : ⟪Ph c✝, Ph c✝⟫ = 1;  k : ℕ;  c : k ∈ range nT;  l : ℕ;  d : l ∈ range nT  ⊢ I k l i j * X i j k l + I k l i j * X i j l k = I k l i j * (X i j k l + X i j l k) -/ ring
      _ = ∑ i ∈ range nT, ∑ k ∈ range nT, ∑ j ∈ range (i + 1), ∑ l ∈ range (k + 1), (2 - dl i j) * (2 - dl k l) * Z i j k l := by
          rw [sum_tri fun i j => by simp only [z2 i]]
          --> ⊢ ∑ i ∈ range nT, ∑ j ∈ range (i + 1), (2 - dl i j) * … = …
          refine pl0 fun i _ => ?_
          --> i : ℕ;  x✝ : i ∈ range nT
          --> ⊢ ∑ j ∈ range (i + 1), (2 - dl i j) * ∑ k ∈ range nT, ∑ l ∈ range nT, Z i j k l = ∑ k ∈ range nT, ∑ j ∈ range (i + 1), ∑ l ∈ range (k + 1), (2 - dl i j) * (2 - dl k l) * Z i j k l
          rw [sum_comm]; refine pl0 fun j _ => ?_
          --> j : ℕ;  x✝ : j ∈ range (i + 1)
          --> ⊢ … = ∑ x ∈ range nT, ∑ l ∈ range (x + 1), (2 - dl i j) * (2 - dl x l) * Z i j x l
          rw [sum_tri fun k l => by rw [z1, z2, z1]]; /-> ⊢ (2 - dl i j) * ∑ i_1 ∈ range nT, ∑ j_1 ∈ range (i_1 + 1), (2 - dl i_1 j_1) * Z i j i_1 j_1 = … -/ sums
      _ = _ := by
          rw [sum_tri fun i k => pl1 fun _ _ => pl0 fun _ _ => by rw [z1]; ring]; simp only [sum_div]
          --> ⊢ ∑ i ∈ range nT, ∑ j ∈ range (i + 1), (2 - dl i j) * ∑ a ∈ range (i + 1), ∑ i_1 ∈ range (j + 1), (2 - dl i a) * (2 - dl j i_1) * Z i a j i_1 = ∑ x ∈ range nT, ∑ i ∈ range (x + 1), (2 - de x i) * tRow x i / spi
          refine pl0 fun i a => pl0 fun k b => ?_
          --> i : ℕ;  a : i ∈ range nT;  k : ℕ;  b : k ∈ range (i + 1)
          --> ⊢ (2 - dl i k) * ∑ a ∈ range (i + 1), ∑ i_1 ∈ range (k + 1), (2 - dl i a) * (2 - dl k i_1) * Z i a k i_1 = (2 - de i k) * tRow i k / spi
          rw [tRow, if_pos (mem_range_succ_iff.1 b)]; simp only [mul_sum, sum_div]
          --> ⊢ ∑ x ∈ range (i + 1), ∑ i_1 ∈ range (k + 1), (2 - dl i k) * ((2 - dl i x) * (2 - dl k i_1) * Z i x k i_1) = ∑ x ∈ range (i + 1), ∑ i_1 ∈ range (k + 1), (2 - de i k) * (tq i x * (tq k i_1 * tW i x k i_1 * b0 (dPP (oT + i) (oT + x) (oT + k) (oT + i_1)) (ps (oT + i) (oT + x) + ps (oT + k) (oT + i_1)))) / spi
          refine pl0 fun j c => pl0 fun l d => ?_
          --> h1 : ⟪Ph c✝, Ph c✝⟫ = 1;  j : ℕ;  c : j ∈ range (i + 1);  l : ℕ;  d : l ∈ range (k + 1)
          --> ⊢ (2 - dl i k) * ((2 - dl i j) * (2 - dl k l) * Z i j k l) = (2 - de i k) * (tq i j * (tq k l * tW i j k l * b0 (dPP (oT + i) (oT + j) (oT + k) (oT + l)) (ps (oT + i) (oT + j) + ps (oT + k) (oT + l)))) / spi
          simp only [Z, I, tq, de_eq]; rw [if_pos (by simp only [mem_range] at a b c d ⊢; omega)]; /-> ⊢ (2 - dl i k) * ((2 - dl i j) * (2 - dl k l) * (ov (oT + i) (oT + j) * ov (oT + k) (oT + l) * … / spi * tW i j k l)) = (2 - dl i k) * ((2 - dl i j) * ov (oT + i) (oT + j) * ((2 - dl k l) * ov (oT + k) (oT + l) * tW i j k l * b0 (dPP (oT + i) (oT + j) (oT + k) (oT + l)) (ps (oT + i) (oT + j) + ps (oT + k) (oT + l)))) / spi -/ ring

def φo (p : ℕ) : NF := lc ga nU (oC p)
lemma epU (F : Facts) {i} (h : i < nU) : 0 < ex i := F.1 _ (by have := F.2.2.2.2.1; /-> this : nY ≤ nH ∧ nH ≤ nW ∧ nW ≤ nC ∧ nU + nC ≤ nA  ⊢ i < nA -/ omega)
lemma epC (F : Facts) {k} (h : k < nC) : 0 < ex (nU + k) := F.1 _ (by have := F.2.2.2.2.1; /-> this : nY ≤ nH ∧ nH ≤ nW ∧ nW ≤ nC ∧ nU + nC ≤ nA  ⊢ nU + k < nA -/ omega)
lemma φo_on (F : Facts) : ON φo nU := by
  let g (p) := lc ga nU (oC0 p)
  convert gram_on g (fun p => lc g nU (oV p)) oU (fun j _ i _ => ?_) (fun j hj => ?_) F.2.2.2.2.2.2.2.2.2.2.2.2.2.2.2.2.1.1 using 2
  --> x✝ : ℕ  ⊢ φo x✝ = (√(oU x✝ x✝))⁻¹ • lc g nU (oV x✝)
  · simp only [φo, g, lc, oC, oN, smul_sum, sum_smul, smul_smul]
    --> ⊢ ∑ p ∈ range nU, ∑ i ∈ range nU, (oV x✝ i / √(oU x✝ x✝) * oC0 i p) • ga p = ∑ x ∈ range nU, ∑ x_1 ∈ range nU, ((√(oU x✝ x✝))⁻¹ * (oV x✝ x * oC0 x x_1)) • ga x_1
    exact pl1 fun _ _ => pl0 fun _ _ => by congr 1; /-> x✝² : x✝³ ∈ range nU;  x✝ : x✝¹ ∈ range nU  ⊢ oV x✝⁴ x✝³ / √(oU x✝⁴ x✝⁴) * oC0 x✝³ x✝¹ = (√(oU x✝⁴ x✝⁴))⁻¹ * (oV x✝⁴ x✝³ * oC0 x✝³ x✝¹) -/ ring
  --> j : ℕ;  x✝¹ : j < nU;  i : ℕ;  x✝ : i < nU
  --> ⊢ oU j i = ⟪↑(g j), ↑(g i)⟫ - ∑ k ∈ range j, oU k j / oU k k * oU k i
  · rw [oU.eq_1 j i, oS]; simp only [g, lc_val, oS1, sum_inner, real_inner_smul_left]; simp only [inner_sum, inner_smul_right]
    --> ⊢ ∑ k ∈ range nU, oC0 j k * ∑ j ∈ range nU, oC0 i j * ov k j - … = ∑ x ∈ range nU, oC0 j x * ∑ x_1 ∈ range nU, oC0 i x_1 * ⟪↑(ga x), ↑(ga x_1)⟫ - ∑ k ∈ range j, oU k j / oU k k * oU k i
    exact congr_arg (· - _) (pl0 fun k a => congr_arg _ (pl0 fun l b => by rw [ga_ip (epU F (mem_range.1 a)) (epU F (mem_range.1 b))]))
  --> j : ℕ;  hj : j < nU  ⊢ lc g nU (oV j) = g j - ∑ k ∈ range j, (oU k j / oU k k) • lc g nU (oV k)
  · clear_value g
    simp only [lc, oV.eq_1 j, sub_smul, sum_sub_distrib, sum_smul, smul_sum, mul_smul]; rw [sum_comm]; /-> ⊢ ∑ x ∈ range nU, de j x • g x - ∑ y ∈ range j, ∑ x ∈ range nU, (oU y j / oU y y) • oV y x • g x = g j - ∑ k ∈ range j, ∑ x ∈ range nU, (oU k j / oU k k) • oV k x • g x -/ simp [de, hj]
lemma φo_B (F : Facts) {p} (h : p < nB) : φo p = lc ga nB (oC p) := by
  rw [φo, lc, lc, ← sum_cut F.2.2.2.2.2.2.2.2.2.2.2.2.2.2.2.1.2.2]
  --> ⊢ ∑ p_1 ∈ range nU, oC p p_1 • ga p_1 = ∑ i ∈ range nU, if i < nB then oC p i • ga i else 0
  refine pl0 fun j hj => ?_
  --> j : ℕ;  hj : j ∈ range nU  ⊢ oC p j • ga j = if j < nB then oC p j • ga j else 0
  rcases F.2.2.2.2.2.2.2.2.2.2.2.2.2.2.2.2.1.2 p h j (mem_range.1 hj) with k | k <;> simp [k]

end QM
end

noncomputable section
namespace QM
open Finset MeasureTheory Real Numerics
open scoped RealInnerProductSpace

/-! ## Pointwise inequalities -/
lemma find_cell (p : ℕ → ℝ) {x : ℝ} (h : p 0 ≤ x) : ∀ N, x < p N → ∃ i < N, p i ≤ x ∧ x < p (i + 1)
  | 0, k => absurd h (not_le.2 k)
  | N + 1, k => (le_or_gt (p N) x).elim (fun l => ⟨N, by omega, l, k⟩) fun l => (find_cell p h N l).imp fun i a => ⟨by omega, a.2⟩
lemma exp_tan (a b : ℝ) : exp a * (1 + (b - a)) ≤ exp b := by
  grw [add_comm, add_one_le_exp, ← exp_add, add_sub_cancel]

lemma w_le (F : Facts) {r : ℝ} (h : 0 < r) (f g : ℝ) : 2 * (f * g) - Rk rco r * (g * g) + wker r * (f * f) ≤ 1 / r * (f * f) := by
  obtain ⟨k, c⟩ := F.2.2.2.2.2.1
  --> k : ∀ k < nK, 0 < kal k ∧ 0 < kco k;  c : ∀ k < 5, 0 < rco (k + 2)
  have c2 := c 0 (by omega); have := c 1 (by omega); have := c 2 (by omega); have := c 3 (by omega); have := c 4 (by omega)
  --> c2 : 0 < rco (0 + 2);  this✝² : 0 < rco (1 + 2);  this✝¹ : 0 < rco (2 + 2);  this✝ : 0 < rco (3 + 2)
  --> this : 0 < rco (4 + 2)
  have pm {a b : ℝ} (ha : 0 ≤ a) (l : a ≤ b) : rpol a ≤ rpol b := by have := ha.trans l; unfold rpol; /-> this : 0 ≤ b  ⊢ rco 2 + a * (rco 3 + a * (rco 4 + a * (rco 5 + a * rco 6))) ≤ rco 2 + b * (rco 3 + b * (rco 4 + b * (rco 5 + b * rco 6))) -/ gcongr
  have p2 : rco 2 ≤ rpol r := by simpa [rpol.eq_1 0] using pm le_rfl h.le
  have p := c2.trans_le p2
  --> p : 0 < rpol r
  have w0 (r) : 0 ≤ wker r := sum_nonneg fun i hi => mul_nonneg (k i (mem_range.1 hi)).2.le (exp_pos _).le
  have key : wker r * (1 + r * rpol r) ≤ rpol r := by
    rcases le_or_gt (wpt (sz 11)) r with l | l
    --> l : wpt (sz 11) ≤ r
    · have : wker r * r ^ 2 ≤ ∑ k ∈ range nK, kco k / kal k := by
        rw [wker, sum_mul]; refine sum_le_sum fun i hi => ?_
        --> i : ℕ;  hi : i ∈ range nK  ⊢ kco i * rexp (-kal i * r ^ 2) * r ^ 2 ≤ kco i / kal i
        obtain ⟨a, b⟩ := k i (mem_range.1 hi)
        --> a : 0 < kal i;  b : 0 < kco i
        linear_combination kco i * mul_exp_le a (r ^ 2)
      obtain ⟨a, b⟩ := F.2.2.2.2.2.2.2.1
      --> a : 1 ≤ wpt (sz 11) * rco 2;  b : 2 * ∑ k ∈ range nK, kco k / kal k ≤ wpt (sz 11)
      have a : 1 ≤ r * rpol r := a.trans (mul_le_mul l p2 c2.le h.le)
      have b : 2 * wker r * r ≤ 1 := le_of_mul_le_mul_right (by linarith) h
      nlinarith [w0 r]
    --> l : r < wpt (sz 11)
    · obtain ⟨i, hi, a, b⟩ := find_cell wpt (by simpa [wpt] using h.le) _ l
      --> i : ℕ;  hi : i < sz 11;  a : wpt i ≤ r;  b : r < wpt (i + 1)
      have a0 : 0 ≤ wpt i := mul_nonneg (by norm_num) (sub_nonneg.2 (one_le_exp (by positivity)))
      have q : 0 < rpol (wpt i) := by unfold rpol; /-> ⊢ 0 < rco 2 + wpt i * (rco 3 + wpt i * (rco 4 + wpt i * (rco 5 + wpt i * rco 6))) -/ positivity
      have m : wker r ≤ wker (wpt i) := sum_le_sum fun j hj => by
        --> j : ℕ;  hj : j ∈ range nK  ⊢ kco j * rexp (-kal j * r ^ 2) ≤ kco j * rexp (-kal j * wpt i ^ 2)
        obtain ⟨a, b⟩ := k j (mem_range.1 hj); simp only [neg_mul]; /-> a : 0 < kal j;  b : 0 < kco j  ⊢ kco j * rexp (-(kal j * r ^ 2)) ≤ kco j * rexp (-(kal j * wpt i ^ 2)) -/ gcongr
      have e : wker r * (1 + r * rpol (wpt i)) ≤ rpol (wpt i) := le_trans (by have := w0 (wpt i); gcongr) (F.2.2.2.2.2.2.1 i hi)
      have : wker r * r ≤ 1 := le_of_mul_le_mul_right (by linarith [w0 r]) q
      nlinarith [mul_nonneg (sub_nonneg.2 this) (sub_nonneg.2 (pm a0 a))]
  grw [(le_div_iff₀ (by positivity)).2 key]
  --> ⊢ 2 * (f * g) - Rk rco r * (g * g) + rpol r / (1 + r * rpol r) * (f * f) ≤ 1 / r * (f * f)
  · rw [← sub_nonneg, show Rk rco r = r * (1 + r * rpol r) from rfl]
    --> ⊢ 0 ≤ 1 / r * (f * f) - (2 * (f * g) - r * (1 + r * rpol r) * (g * g) + rpol r / (1 + r * rpol r) * (f * f))
    exact (by positivity : 0 ≤ (f - r * (1 + r * rpol r) * g) ^ 2 / (r * (1 + r * rpol r))).trans_eq (by field_simp; /-> ⊢ (f - r * (1 + r * rpol r) * g) ^ 2 = f ^ 2 * (1 + r * rpol r) - r * ((1 + r * rpol r) * g * (f * 2 - r * (1 + r * rpol r) * g) + f ^ 2 * rpol r) -/ ring)
  --> ⊢ 0 ≤ f * f
  · exact mul_self_nonneg f

lemma nuZ_pos (a) : 0 < nuZ a := by unfold nuZ; /-> ⊢ 0 < ↑(if a = 4 then 4 else 1) -/ split_ifs <;> norm_num
lemma nuc_le (F : Facts) {a} (ha : a < 7) {x : Space} (hx : x ≠ V3 (nuR a)) : nuZ a * min (2 / √π * t0 a) (1 / ‖x - V3 (nuR a)‖) ≤
    cst a + ∑ k ∈ range nW, qn a k * gs (ex (nU + k)) (V3 (cx (nU + k))) x := by
  obtain ⟨t, e, q⟩ := F.2.2.2.2.2.2.2.2.2.1 a ha
  --> t : 0 < t0 a;  e : nuZ a / npt a (sz 12) ≤ cst a
  --> q : ∀ k < nW, qn a k = 0 ∨ 0 < qn a k ∧ cnuc (nU + k) = a
  have Z := nuZ_pos a
  --> Z : 0 < nuZ a
  have q0 {k} (h : k ∈ range nW) : 0 ≤ qn a k := (q k (mem_range.1 h)).elim (·.ge) (·.1.le)
  rw [pl0 (g := fun k => qn a k * exp (-ex (nU + k) * ‖x - V3 (nuR a)‖ ^ 2)) fun k hk => by
    --> k : ℕ;  hk : k ∈ range nW
    --> ⊢ qn a k * gs (ex (nU + k)) (V3 (cx (nU + k))) x = qn a k * rexp (-ex (nU + k) * ‖x - V3 (nuR a)‖ ^ 2)
    rcases q k (mem_range.1 hk) with h | h
    --> h : qn a k = 0
    · simp [h]
    --> h : 0 < qn a k ∧ cnuc (nU + k) = a
    · rw [show cx (nU + k) = nuR a by funext j; simp [cx, h.2, ha], gs]]
  --> ⊢ … ≤ cst a + ∑ i ∈ range nW, qn a i * rexp (-ex (nU + i) * ‖x - V3 (nuR a)‖ ^ 2)
  have r0 : 0 < ‖x - V3 (nuR a)‖ := norm_pos_iff.2 (sub_ne_zero.2 hx)
  generalize ‖x - V3 (nuR a)‖ = r at r0
  --> r : ℝ;  r0 : 0 < r
  --> ⊢ nuZ a * min (2 / √π * t0 a) (1 / r) ≤ cst a + ∑ i ∈ range nW, qn a i * rexp (-ex (nU + i) * r ^ 2)
  have p (i) : 0 < npt a i := by unfold npt spi; /-> ⊢ 0 < rexp (↑i / 400) / (2 / √π * t0 a) -/ positivity
  have key (r) (h : npt a 0 ≤ r) : nuZ a / r ≤ cst a + ∑ k ∈ range nW, qn a k * exp (-ex (nU + k) * r ^ 2) := by
    rcases le_or_gt (npt a (sz 12)) r with l | l
    --> l : npt a (sz 12) ≤ r
    · exact le_add_of_le_of_nonneg ((div_le_div_of_nonneg_left Z.le (p _) l).trans e) (sum_nonneg fun k hk => mul_nonneg (q0 hk) (exp_pos _).le)
    --> l : r < npt a (sz 12)
    obtain ⟨i, hi, u, v⟩ := find_cell _ h _ l
    --> i : ℕ;  hi : i < sz 12;  u : npt a i ≤ r;  v : r < npt a (i + 1)
    have f0 := F.2.2.2.2.2.2.2.2.2.2.1 a ha i hi 0 (by omega); have f1 := F.2.2.2.2.2.2.2.2.2.2.1 a ha i hi 1 (by omega)
    --> f0 : nuZ a / npt a (i + 0) ≤ ntan a (npt a i * npt a (i + 1)) (npt a (i + 0))
    --> f1 : nuZ a / npt a (i + 1) ≤ ntan a (npt a i * npt a (i + 1)) (npt a (i + 1))
    generalize npt a i * npt a (i + 1) = m at f0 f1
    --> m : ℝ;  f0 : nuZ a / npt a (i + 0) ≤ ntan a m (npt a (i + 0))
    --> f1 : nuZ a / npt a (i + 1) ≤ ntan a m (npt a (i + 1))
    obtain ⟨B, B0, hB⟩ : ∃ B ≥ 0, ∀ r, ntan a m r = ntan a m 0 - B * r ^ 2 :=
      ⟨∑ k ∈ range nW, if 0 < qn a k then qn a k * exp (-ex (nU + k) * m) * ex (nU + k) else 0, sum_nonneg fun k hk => by
        --> k : ℕ;  hk : k ∈ range nW
        --> ⊢ 0 ≤ if 0 < qn a k then qn a k * rexp (-ex (nU + k) * m) * ex (nU + k) else 0
        have := epC F ((mem_range.1 hk).trans_le F.2.2.2.2.1.2.2.1); split_ifs <;> positivity, fun r => by
        --> r0 : 0 < r✝¹;  h : npt a 0 ≤ r✝;  l : r✝ < npt a (sz 12);  u : npt a i ≤ r✝;  v : r✝ < npt a (i + 1)
        --> ⊢ ntan a m r = ntan a m 0 - (∑ k ∈ range nW, if 0 < qn a k then qn a k * rexp (-ex (nU + k) * m) * ex (nU + k) else 0) * r ^ 2
        simp only [ntan, add_sub_assoc, sum_mul, ← sum_sub_distrib]; /-> ⊢ (cst a + ∑ k ∈ range nW, if 0 < qn a k then qn a k * (rexp (-ex (nU + k) * m) * (1 - ex (nU + k) * (r ^ 2 - m))) else 0) = cst a + ∑ x ∈ range nW, ((if 0 < qn a x then qn a x * (rexp (-ex (nU + x) * m) * (1 - ex (nU + x) * (0 ^ 2 - m))) else 0) - (if 0 < qn a x then qn a x * rexp (-ex (nU + x) * m) * ex (nU + x) else 0) * r ^ 2) -/ exact congr_arg _ (pl0 fun k _ => by split_ifs <;> ring)⟩
    refine le_trans (b := ntan a m r) ?_ (add_le_add le_rfl (sum_le_sum fun k hk => ?_))
    --> ⊢ nuZ a / r ≤ ntan a m r
    · rw [hB] at f0 f1 ⊢; rw [add_zero] at f0
      --> f1 : nuZ a / npt a (i + 1) ≤ ntan a m 0 - B * npt a (i + 1) ^ 2
      --> f0 : nuZ a / npt a i ≤ ntan a m 0 - B * npt a i ^ 2  ⊢ nuZ a / r ≤ ntan a m 0 - B * r ^ 2
      have a0 := p i; have b0 := p (i + 1); have r0 := a0.trans_le u
      --> a0 : 0 < npt a i;  b0 : 0 < npt a (i + 1);  r0 : 0 < r
      generalize npt a i = α, npt a (i + 1) = β at *
      --> α β : ℝ;  u : α ≤ r;  v : r < β;  f1 : nuZ a / β ≤ ntan a m 0 - B * β ^ 2
      --> f0 : nuZ a / α ≤ ntan a m 0 - B * α ^ 2;  a0 : 0 < α;  b0 : 0 < β
      have u' := sub_nonneg.2 u; have v' := (sub_pos.2 v).le
      --> u' : 0 ≤ r - α;  v' : 0 ≤ β - r
      have : (β - α) * (nuZ a / r) ≤ (β - r) * (nuZ a / α) + (r - α) * (nuZ a / β) := sub_nonneg.1
        ((by positivity : 0 ≤ nuZ a * (β - r) * (r - α) * ((β - r) + (r - α)) / (α * β * r)).trans_eq (by field_simp; /-> ⊢ (β - r) * (r - α) * (β - r + (r - α)) = r * (β * (β - r) + α * (r - α)) - β * α * (β - α) -/ ring))
      refine le_of_mul_le_mul_left ?_ (show 0 < β - α by linarith)
      --> ⊢ (β - α) * (nuZ a / r) ≤ (β - α) * (ntan a m 0 - B * r ^ 2)
      linear_combination this + (β - r) * f0 + (r - α) * f1 + (by positivity : 0 ≤ B * (β - r) * (r - α) * ((β - r) + (r - α)))
    --> k : ℕ;  hk : k ∈ range nW
    --> ⊢ (if 0 < qn a k then qn a k * (rexp (-ex (nU + k) * m) * (1 - ex (nU + k) * (r ^ 2 - m))) else 0) ≤ …
    · split_ifs
      --> h✝ : 0 < qn a k
      --> ⊢ qn a k * (rexp (-ex (nU + k) * m) * (1 - ex (nU + k) * (r ^ 2 - m))) ≤ qn a k * rexp (-ex (nU + k) * r ^ 2)
      · exact mul_le_mul_of_nonneg_left (le_of_eq_of_le (by ring) (exp_tan (-ex (nU + k) * m) _)) (q0 hk)
      --> h✝ : ¬0 < qn a k  ⊢ 0 ≤ qn a k * rexp (-ex (nU + k) * r ^ 2)
      · exact mul_nonneg (q0 hk) (exp_pos _).le
  rcases le_total (npt a 0) r with l | l
  --> l : npt a 0 ≤ r
  · grw [min_le_right, mul_one_div]; /-> ⊢ nuZ a / r ≤ cst a + ∑ i ∈ range nW, qn a i * rexp (-ex (nU + i) * r ^ 2) -/ exact key r l
  --> l : r ≤ npt a 0
  · grw [min_le_left]
    --> ⊢ nuZ a * (2 / √π * t0 a) ≤ cst a + ∑ i ∈ range nW, qn a i * rexp (-ex (nU + i) * r ^ 2)
    refine le_of_eq_of_le (by simp [npt, spi, div_eq_mul_inv, -mul_inv_rev]) ((key _ le_rfl).trans (add_le_add le_rfl (sum_le_sum fun k hk => ?_)))
    --> k : ℕ;  hk : k ∈ range nW
    --> ⊢ qn a k * rexp (-ex (nU + k) * npt a 0 ^ 2) ≤ qn a k * rexp (-ex (nU + k) * r ^ 2)
    have := epC F ((mem_range.1 hk).trans_le F.2.2.2.2.1.2.2.1); have := q0 hk; simp only [neg_mul]; /-> this✝ : 0 < ex (nU + k);  this : 0 ≤ qn a k  ⊢ qn a k * rexp (-(ex (nU + k) * npt a 0 ^ 2)) ≤ qn a k * rexp (-(ex (nU + k) * r ^ 2)) -/ gcongr

lemma cell_env {e a b x t : ℝ} (he : 0 < e) (hab : a ≤ b) (t0 : 0 ≤ t) (t1 : t ≤ 1) (hx : x = (1 - t) * a + t * b) :
    exp (-e * x ^ 2) ≤ (1 - t) * reqU e a b a + t * reqU e a b b ∧ (1 - t) * reqL e a b a + t * reqL e a b b ≤ exp (-e * x ^ 2) := by
  have t2 := sub_nonneg.2 t1
  --> t2 : 0 ≤ 1 - t
  constructor
  --> ⊢ rexp (-e * x ^ 2) ≤ (1 - t) * reqU e a b a + t * reqU e a b b
  · simp only [reqU]; split_ifs
    --> h✝ : e * (b - a) ^ 2 < 1.2
    --> ⊢ rexp (-e * x ^ 2) ≤ (1 - t) * rexp (e * (b - a) ^ 2 / 4 - e * a ^ 2) + t * rexp (e * (b - a) ^ 2 / 4 - e * b ^ 2)
    · refine le_trans (exp_le_exp.2 ?_) (convexOn_exp.2 (Set.mem_univ _) (Set.mem_univ _) t2 t0 (by ring))
      --> ⊢ -e * x ^ 2 ≤ (1 - t) • (e * (b - a) ^ 2 / 4 - e * a ^ 2) + t • (e * (b - a) ^ 2 / 4 - e * b ^ 2)
      simp only [smul_eq_mul, hx]; /-> ⊢ -e * ((1 - t) * a + t * b) ^ 2 ≤ (1 - t) * (e * (b - a) ^ 2 / 4 - e * a ^ 2) + t * (e * (b - a) ^ 2 / 4 - e * b ^ 2) -/ linear_combination (by positivity : 0 ≤ e * ((b - a) * (t - 1 / 2)) ^ 2)
    --> h✝ : ¬e * (b - a) ^ 2 < 1.2
    --> ⊢ rexp (-e * x ^ 2) ≤ (1 - t) * rexp (-e * max (max a (-b)) 0 ^ 2) + t * rexp (-e * max (max a (-b)) 0 ^ 2)
    · have : max (max a (-b)) 0 ≤ |x| := max_le (max_le (le_abs.2 (.inl (by nlinarith))) (le_abs.2 (.inr (by nlinarith)))) (abs_nonneg _)
      rw [← add_mul, sub_add_cancel, one_mul, neg_mul, neg_mul, ← sq_abs x]; /-> ⊢ rexp (-(e * |x| ^ 2)) ≤ rexp (-(e * max (max a (-b)) 0 ^ 2)) -/ gcongr
  --> ⊢ (1 - t) * reqL e a b a + t * reqL e a b b ≤ rexp (-e * x ^ 2)
  · simp only [reqL]; split_ifs
    --> h✝ : e * (b - a) * (|(a + b) / 2| + (b - a) / 4) < 0.999
    --> ⊢ (1 - t) * (rexp (-e * ((a + b) / 2) ^ 2) * (1 - 2 * e * ((a + b) / 2) * (a - (a + b) / 2) - e * (b - a) ^ 2 / 4)) + t * (rexp (-e * ((a + b) / 2) ^ 2) * (1 - 2 * e * ((a + b) / 2) * (b - (a + b) / 2) - e * (b - a) ^ 2 / 4)) ≤ rexp (-e * x ^ 2)
    · refine le_trans ?_ (exp_tan (-e * ((a + b) / 2) ^ 2) _)
      --> ⊢ … ≤ rexp (-e * ((a + b) / 2) ^ 2) * (1 + (-e * x ^ 2 - -e * ((a + b) / 2) ^ 2))
      rw [hx]; /-> ⊢ … ≤ rexp (-e * ((a + b) / 2) ^ 2) * (1 + (-e * ((1 - t) * a + t * b) ^ 2 - -e * ((a + b) / 2) ^ 2)) -/ linear_combination (by positivity : 0 ≤ exp (-e * ((a + b) / 2) ^ 2) * e * (b - a) ^ 2 * t * (1 - t))
    --> h✝ : ¬e * (b - a) * (|(a + b) / 2| + (b - a) / 4) < 0.999  ⊢ (1 - t) * 0 + t * 0 ≤ rexp (-e * x ^ 2)
    · simpa using (exp_pos _).le
def g1d (j k : ℕ) (x : ℝ) : ℝ := 8192 * exp (-ex (nU + k) * (x - cx (nU + k) j) ^ 2)
lemma env_step (F : Facts) {g} (hg : g < nGr) {P N : ℕ → ℝ} (hP : ∀ k, 0 ≤ P k) (hN : ∀ k, 0 ≤ N k) {C}
    (h : ∀ i < glen g + 1, ∑ k ∈ range nC, N k * UP (goff g + i) k ≤ C + ∑ k ∈ range nC, P k * LO (goff g + i) k) (x) :
    ∑ k ∈ range nC, N k * g1d (gax g) k x ≤ C + ∑ k ∈ range nC, P k * g1d (gax g) k x := by
  have fin (j) (hj : j < 2) (l : ∀ k < nC, (gx (goff g + j * glen g) - cx (nU + k) (gax g)) ^ 2 ≤ (x - cx (nU + k) (gax g)) ^ 2) :
      ∑ k ∈ range nC, N k * g1d (gax g) k x ≤ C + ∑ k ∈ range nC, P k * g1d (gax g) k x := by
    refine le_trans (sum_le_sum fun k hk => ?_) ((h (j * glen g) (by nlinarith)).trans (add_le_add le_rfl (sum_le_sum fun k hk => ?_)))
    --> k : ℕ;  hk : k ∈ range nC  ⊢ N k * g1d (gax g) k x ≤ N k * ↑(UP (goff g + j * glen g) k)
    all_goals obtain ⟨a, b⟩ := (F.2.2.2.2.2.2.2.2.2.2.2.2.1 k (mem_range.1 hk) g hg).2.2 j hj
    --> a : LO (goff g + j * glen g) k = 0
    --> b : 8192 * rexp (-ex (nU + k) * (gx (goff g + j * glen g) - cx (nU + k) (gax g)) ^ 2) ≤ ↑(UP (goff g + j * glen g) k)
    · have := hN k; have := epC F (mem_range.1 hk); /-> this✝ : 0 ≤ N k;  this : 0 < ex (nU + k) -/ grw [← b, g1d, neg_mul, neg_mul, l k (mem_range.1 hk)]
    --> a : LO (goff g + j * glen g) k = 0
    --> b : 8192 * rexp (-ex (nU + k) * (gx (goff g + j * glen g) - cx (nU + k) (gax g)) ^ 2) ≤ ↑(UP (goff g + j * glen g) k)
    --> ⊢ P k * ↑(LO (goff g + j * glen g) k) ≤ P k * g1d (gax g) k x
    · have := hP k; rw [a, Nat.cast_zero, mul_zero, g1d]; /-> this : 0 ≤ P k  ⊢ 0 ≤ P k * (8192 * rexp (-ex (nU + k) * (x - cx (nU + k) (gax g)) ^ 2)) -/ positivity
  rcases lt_or_ge x (gx (goff g)) with l | l
  --> l : x < gx (goff g)
  · exact fin 0 (by omega) fun k hk => by have := (F.2.2.2.2.2.2.2.2.2.2.2.2.1 k hk g hg).1; rw [zero_mul, add_zero]; /-> k : ℕ;  hk : k < nC;  this : gx (goff g) ≤ cx (nU + k) (gax g)  ⊢ (gx (goff g) - cx (nU + k) (gax g)) ^ 2 ≤ (x - cx (nU + k) (gax g)) ^ 2 -/ nlinarith
  --> l : gx (goff g) ≤ x
  rcases le_or_gt (gx (goff g + glen g)) x with r | r
  --> r : gx (goff g + glen g) ≤ x
  · exact fin 1 (by omega) fun k hk => by have := (F.2.2.2.2.2.2.2.2.2.2.2.2.1 k hk g hg).2.1; rw [one_mul]; /-> k : ℕ;  hk : k < nC;  this : cx (nU + k) (gax g) ≤ gx (goff g + glen g)  ⊢ (gx (goff g + glen g) - cx (nU + k) (gax g)) ^ 2 ≤ (x - cx (nU + k) (gax g)) ^ 2 -/ nlinarith
  --> r : x < gx (goff g + glen g)
  obtain ⟨i, hi, a, b⟩ := find_cell (fun i => gx (goff g + i)) l _ r
  --> i : ℕ;  hi : i < glen g;  a : gx (goff g + i) ≤ x;  b : x < gx (goff g + (i + 1))
  obtain ⟨s, t, s0, t0, e, rfl⟩ := Icc_subset_segment (𝕜 := ℝ) ⟨a, b.le⟩
  --> s t : ℝ;  s0 : 0 ≤ s;  t0 : 0 ≤ t;  e : s + t = 1
  --> fin : ∀ j < 2, (∀ k < nC, … ≤ (s • gx (goff g + i) + t • gx (goff g + (i + 1)) - cx (nU + k) (gax g)) ^ 2) → ∑ k ∈ range nC, N k * g1d (gax g) k (s • gx (goff g + i) + t • gx (goff g + (i + 1))) ≤ C + ∑ k ∈ range nC, P k * g1d (gax g) k (s • gx (goff g + i) + t • gx (goff g + (i + 1)))
  --> l : gx (goff g) ≤ s • gx (goff g + i) + t • gx (goff g + (i + 1))
  --> r : s • gx (goff g + i) + t • gx (goff g + (i + 1)) < gx (goff g + glen g)
  --> a : gx (goff g + i) ≤ s • gx (goff g + i) + t • gx (goff g + (i + 1))
  --> b : s • gx (goff g + i) + t • gx (goff g + (i + 1)) < gx (goff g + (i + 1))
  --> ⊢ ∑ k ∈ range nC, N k * g1d (gax g) k (s • gx (goff g + i) + t • gx (goff g + (i + 1))) ≤ C + ∑ k ∈ range nC, P k * g1d (gax g) k (s • gx (goff g + i) + t • gx (goff g + (i + 1)))
  obtain rfl := eq_sub_of_add_eq e
  --> s0 : 0 ≤ 1 - t;  e : 1 - t + t = 1
  --> fin : ∀ j < 2, (∀ k < nC, … ≤ ((1 - t) • gx (goff g + i) + t • gx (goff g + (i + 1)) - cx (nU + k) (gax g)) ^ 2) → ∑ k ∈ range nC, N k * g1d (gax g) k ((1 - t) • gx (goff g + i) + t • gx (goff g + (i + 1))) ≤ C + ∑ k ∈ range nC, P k * g1d (gax g) k ((1 - t) • gx (goff g + i) + t • gx (goff g + (i + 1)))
  --> l : gx (goff g) ≤ (1 - t) • gx (goff g + i) + t • gx (goff g + (i + 1))
  --> r : (1 - t) • gx (goff g + i) + t • gx (goff g + (i + 1)) < gx (goff g + glen g)
  --> a : gx (goff g + i) ≤ (1 - t) • gx (goff g + i) + t • gx (goff g + (i + 1))
  --> b : (1 - t) • gx (goff g + i) + t • gx (goff g + (i + 1)) < gx (goff g + (i + 1))
  --> ⊢ ∑ k ∈ range nC, N k * g1d (gax g) k ((1 - t) • gx (goff g + i) + t • gx (goff g + (i + 1))) ≤ C + ∑ k ∈ range nC, P k * g1d (gax g) k ((1 - t) • gx (goff g + i) + t • gx (goff g + (i + 1)))
  have key : ∑ k ∈ range nC, (N k * g1d (gax g) k ((1 - t) • gx (goff g + i) + t • gx (goff g + (i + 1))) - P k * g1d (gax g) k ((1 - t) • gx (goff g + i) + t • gx (goff g + (i + 1)))) ≤
      ∑ k ∈ range nC, ((1 - t) * (N k * UP (goff g + i) k - P k * LO (goff g + i) k) + t * (N k * UP (goff g + (i + 1)) k - P k * LO (goff g + (i + 1)) k)) := by
    refine sum_le_sum fun k hk => ?_
    --> k : ℕ;  hk : k ∈ range nC
    --> ⊢ N k * g1d (gax g) k ((1 - t) • gx (goff g + i) + t • gx (goff g + (i + 1))) - P k * g1d (gax g) k ((1 - t) • gx (goff g + i) + t • gx (goff g + (i + 1))) ≤ (1 - t) * (N k * ↑(UP (goff g + i) k) - P k * ↑(LO (goff g + i) k)) + t * (N k * ↑(UP (goff g + (i + 1)) k) - P k * ↑(LO (goff g + (i + 1)) k))
    obtain ⟨u0, l0⟩ := F.2.2.2.2.2.2.2.2.2.2.2.1 k (mem_range.1 hk) g hg i hi 0 (by omega)
    --> u0 : 8192 * reqU (ex (nU + k)) (gx (goff g + i) - cx (nU + k) (gax g)) (gx (goff g + (i + 1)) - cx (nU + k) (gax g)) (gx (goff g + (i + 0)) - cx (nU + k) (gax g)) ≤ ↑(UP (goff g + (i + 0)) k)
    --> l0 : ↑(LO (goff g + (i + 0)) k) ≤ 8192 * reqL (ex (nU + k)) (gx (goff g + i) - cx (nU + k) (gax g)) (gx (goff g + (i + 1)) - cx (nU + k) (gax g)) (gx (goff g + (i + 0)) - cx (nU + k) (gax g))
    obtain ⟨u1, l1⟩ := F.2.2.2.2.2.2.2.2.2.2.2.1 k (mem_range.1 hk) g hg i hi 1 (by omega)
    --> u1 : 8192 * reqU (ex (nU + k)) (gx (goff g + i) - cx (nU + k) (gax g)) (gx (goff g + (i + 1)) - cx (nU + k) (gax g)) (gx (goff g + (i + 1)) - cx (nU + k) (gax g)) ≤ ↑(UP (goff g + (i + 1)) k)
    --> l1 : ↑(LO (goff g + (i + 1)) k) ≤ 8192 * reqL (ex (nU + k)) (gx (goff g + i) - cx (nU + k) (gax g)) (gx (goff g + (i + 1)) - cx (nU + k) (gax g)) (gx (goff g + (i + 1)) - cx (nU + k) (gax g))
    obtain ⟨u, l⟩ := cell_env (x := (1 - t) • gx (goff g + i) + t • gx (goff g + (i + 1)) - cx (nU + k) (gax g)) (epC F (mem_range.1 hk))
      (sub_le_sub_right (a.trans b.le) (cx (nU + k) (gax g))) t0 (by linarith) (by simp only [smul_eq_mul]; /-> ⊢ (1 - t) * gx (goff g + i) + t * gx (goff g + (i + 1)) - cx (nU + k) (gax g) = (1 - t) * (gx (goff g + i) - cx (nU + k) (gax g)) + t * (gx (goff g + (i + 1)) - cx (nU + k) (gax g)) -/ ring)
    --> u : rexp (-ex (nU + k) * ((1 - t) • gx (goff g + i) + t • gx (goff g + (i + 1)) - cx (nU + k) (gax g)) ^ 2) ≤ (1 - t) * reqU (ex (nU + k)) (gx (goff g + i) - cx (nU + k) (gax g)) (gx (goff g + (i + 1)) - cx (nU + k) (gax g)) (gx (goff g + i) - cx (nU + k) (gax g)) + t * reqU (ex (nU + k)) (gx (goff g + i) - cx (nU + k) (gax g)) (gx (goff g + (i + 1)) - cx (nU + k) (gax g)) (gx (goff g + (i + 1)) - cx (nU + k) (gax g))
    --> l : (1 - t) * reqL (ex (nU + k)) (gx (goff g + i) - cx (nU + k) (gax g)) (gx (goff g + (i + 1)) - cx (nU + k) (gax g)) (gx (goff g + i) - cx (nU + k) (gax g)) + t * reqL (ex (nU + k)) (gx (goff g + i) - cx (nU + k) (gax g)) (gx (goff g + (i + 1)) - cx (nU + k) (gax g)) (gx (goff g + (i + 1)) - cx (nU + k) (gax g)) ≤ rexp (-ex (nU + k) * (… - cx (nU + k) (gax g)) ^ 2)
    have := hP k; have := hN k
    --> this✝ : 0 ≤ P k;  this : 0 ≤ N k
    rw [add_zero] at u0 l0; rw [g1d]
    --> u0 : 8192 * reqU (ex (nU + k)) … … (gx (goff g + i) - cx (nU + k) (gax g)) ≤ ↑(UP (goff g + i) k)
    --> l0 : ↑(LO (goff g + i) k) ≤ 8192 * reqL (ex (nU + k)) … … (gx (goff g + i) - cx (nU + k) (gax g))
    --> ⊢ N k * (8192 * rexp (-ex (nU + k) * ((1 - t) • gx (goff g + i) + t • gx (goff g + (i + 1)) - cx (nU + k) (gax g)) ^ 2)) - P k * (8192 * rexp (-ex (nU + k) * ((1 - t) • gx (goff g + i) + t • gx (goff g + (i + 1)) - cx (nU + k) (gax g)) ^ 2)) ≤ …
    linear_combination N k * (8192 * u + (1 - t) * u0 + t * u1) + P k * (8192 * l + (1 - t) * l0 + t * l1)
  simp only [sum_add_distrib, ← mul_sum, sum_sub_distrib] at key
  --> key : ∑ x ∈ range nC, N x * g1d (gax g) x … - ∑ x ∈ range nC, P x * g1d (gax g) x … ≤ (1 - t) * (∑ x ∈ range nC, N x * ↑(UP (goff g + i) x) - ∑ x ∈ range nC, P x * ↑(LO (goff g + i) x)) + t * (∑ x ∈ range nC, N x * ↑(UP (goff g + (i + 1)) x) - ∑ x ∈ range nC, P x * ↑(LO (goff g + (i + 1)) x))
  linear_combination key + (1 - t) * h i (by omega) + t * h (i + 1) (by omega)
lemma env3 (F : Facts) {s} (hs : s < 2) (P N : ℕ → ℕ) (C : ℕ) (h : ∀ i j g, column s i j g = 0 → ∀ l < glen g + 1,
    ∑ k ∈ range nC, N k * UP i k * UP j k * UP (goff g + l) k ≤ C * 549755813888 + ∑ k ∈ range nC, P k * LO i k * LO j k * LO (goff g + l) k) (x : Space) :
    ∑ k ∈ range nC, N k * gs (ex (nU + k)) (V3 (cx (nU + k))) x ≤ C + ∑ k ∈ range nC, P k * gs (ex (nU + k)) (V3 (cx (nU + k))) x := by
  obtain ⟨g0, a0, H⟩ := F.2.2.2.2.2.2.2.2.2.2.2.2.2.1
  --> g0 : 0 < nGr;  a0 : gax 0 = 0
  --> H : ∀ s < 2, ∀ i < glen 0 + 1, gy s i < nGr ∧ gax (gy s i) = 1 ∧ ∀ j < glen (gy s i) + 1, gz s i j < nGr ∧ gax (gz s i j) = 2 ∧ column s (goff 0 + i) (goff (gy s i) + j) (gz s i j) = 0
  have := env_step F g0 (C := C * 549755813888) (P := fun k => P k * g1d 2 k (x 2) * g1d 1 k (x 1)) (N := fun k => N k * g1d 2 k (x 2) * g1d 1 k (x 1))
    (fun _ => by unfold g1d; positivity) (fun _ => by unfold g1d; positivity) (fun i hi => by
      --> i : ℕ;  hi : i < glen 0 + 1
      --> ⊢ ∑ k ∈ range nC, ↑(N k) * g1d 2 k (x.ofLp 2) * g1d 1 k (x.ofLp 1) * ↑(UP (goff 0 + i) k) ≤ ↑C * 549755813888 + ∑ k ∈ range nC, ↑(P k) * g1d 2 k (x.ofLp 2) * g1d 1 k (x.ofLp 1) * ↑(LO (goff 0 + i) k)
      obtain ⟨g1, a1, H⟩ := H s hs i hi
      --> g1 : gy s i < nGr;  a1 : gax (gy s i) = 1
      --> H : ∀ j < glen (gy s i) + 1, gz s i j < nGr ∧ gax (gz s i j) = 2 ∧ column s (goff 0 + i) (goff (gy s i) + j) (gz s i j) = 0
      have := env_step F g1 (C := C * 549755813888) (P := fun k => P k * LO (goff 0 + i) k * g1d 2 k (x 2)) (N := fun k => N k * UP (goff 0 + i) k * g1d 2 k (x 2))
        (fun _ => by unfold g1d; positivity) (fun _ => by unfold g1d; positivity) (fun j hj => by
          --> j : ℕ;  hj : j < glen (gy s i) + 1
          --> ⊢ ∑ k ∈ range nC, ↑(N k) * ↑(UP (goff 0 + i) k) * g1d 2 k (x.ofLp 2) * ↑(UP (goff (gy s i) + j) k) ≤ ↑C * 549755813888 + ∑ k ∈ range nC, ↑(P k) * ↑(LO (goff 0 + i) k) * g1d 2 k (x.ofLp 2) * ↑(LO (goff (gy s i) + j) k)
          obtain ⟨g2, a2, H⟩ := H j hj
          --> g2 : gz s i j < nGr;  a2 : gax (gz s i j) = 2
          --> H : column s (goff 0 + i) (goff (gy s i) + j) (gz s i j) = 0
          have := env_step F g2 (C := C * 549755813888) (P := fun k => P k * LO (goff 0 + i) k * LO (goff (gy s i) + j) k)
            (N := fun k => N k * UP (goff 0 + i) k * UP (goff (gy s i) + j) k) (fun _ => by positivity) (fun _ => by positivity)
            (fun l hl => by exact_mod_cast h _ _ _ H l hl) (x 2)
          --> this : ∑ k ∈ range nC, ↑(N k) * ↑(UP (goff 0 + i) k) * ↑(UP (goff (gy s i) + j) k) * g1d (gax (gz s i j)) k (x.ofLp 2) ≤ ↑C * 549755813888 + ∑ k ∈ range nC, ↑(P k) * ↑(LO (goff 0 + i) k) * ↑(LO (goff (gy s i) + j) k) * g1d (gax (gz s i j)) k (x.ofLp 2)
          rw [a2] at this; exact le_of_eq_of_le (by reorder) (this.trans_eq (congr_arg _ (by reorder)))) (x 1)
      --> this : ∑ k ∈ range nC, ↑(N k) * ↑(UP (goff 0 + i) k) * g1d 2 k (x.ofLp 2) * g1d (gax (gy s i)) k (x.ofLp 1) ≤ ↑C * 549755813888 + ∑ k ∈ range nC, ↑(P k) * ↑(LO (goff 0 + i) k) * g1d 2 k (x.ofLp 2) * g1d (gax (gy s i)) k (x.ofLp 1)
      rw [a1] at this; exact le_of_eq_of_le (by reorder) (this.trans_eq (congr_arg _ (by reorder)))) (x 0)
  --> this : ∑ k ∈ range nC, ↑(N k) * g1d 2 k (x.ofLp 2) * g1d 1 k (x.ofLp 1) * g1d (gax 0) k (x.ofLp 0) ≤ ↑C * 549755813888 + ∑ k ∈ range nC, ↑(P k) * g1d 2 k (x.ofLp 2) * g1d 1 k (x.ofLp 1) * g1d (gax 0) k (x.ofLp 0)
  have e (c : ℝ) (k) : c * g1d 2 k (x 2) * g1d 1 k (x 1) * g1d 0 k (x 0) = 549755813888 * (c * gs (ex (nU + k)) (V3 (cx (nU + k))) x) := by
    simp only [gs, nsq, mul_add, exp_add, g1d]; simp; /-> ⊢ c * (8192 * rexp (-(ex (nU + k) * (x.ofLp 2 - cx (nU + k) 2) ^ 2))) * (8192 * rexp (-(ex (nU + k) * (x.ofLp 1 - cx (nU + k) 1) ^ 2))) * (8192 * rexp (-(ex (nU + k) * (x.ofLp 0 - cx (nU + k) 0) ^ 2))) = 549755813888 * (c * (rexp (-(ex (nU + k) * (x.ofLp 0 - cx (nU + k) 0) ^ 2)) * rexp (-(ex (nU + k) * (x.ofLp 1 - cx (nU + k) 1) ^ 2)) * rexp (-(ex (nU + k) * (x.ofLp 2 - cx (nU + k) 2) ^ 2)))) -/ ring
  simp only [a0, e, ← mul_sum] at this; /-> this : 549755813888 * ∑ i ∈ range nC, ↑(N i) * gs (ex (nU + i)) (V3 (cx (nU + i))) x ≤ ↑C * 549755813888 + 549755813888 * ∑ i ∈ range nC, ↑(P i) * gs (ex (nU + i)) (V3 (cx (nU + i))) x -/ linarith
lemma space_ok (F : Facts) {s} (hs : s < 2) (x : Space) :
    ∑ k ∈ range nC, pth s k * gs (ex (nU + k)) (V3 (cx (nU + k))) x ≤ ptop s / 16384 ∧
    0 ≤ pka s / 16384 + ∑ k ∈ range nC, pth s k * ex (nU + k) * gs (ex (nU + k)) (V3 (cx (nU + k))) x +
      ∑ k ∈ range nW, wc k * gs (ex (nU + k)) (V3 (cx (nU + k))) x := by
  have col {i j g} (h : column s i j g = 0) {l} (hl : l < glen g + 1) :=
    Decidable.not_not.1 fun k => one_ne_zero ((if_neg k).symm.trans (sum_eq_zero_iff.1 h l (mem_range.2 hl)))
  --> col : ∀ {i j g : ℕ}, column s i j g = 0 → ∀ {l : ℕ}, l < glen g + 1 → ∑ k ∈ range nW, (fun k => cN s k * UP i k * UP j k) k * UP (goff g + l) k ≤ pka s * 549755813888 + ∑ k ∈ range nC, (fun k => cP s k * LO i k * LO j k) k * LO (goff g + l) k ∧ ∑ k ∈ range nC, (fun k => cT s k * UP i k * UP j k) k * UP (goff g + l) k ≤ ptop s * 549755813888
  have w := F.2.2.2.2.1.2.2.1
  --> w : nW ≤ nC
  have a := env3 F hs 0 (cT s) (ptop s) (fun i j g h l hl => le_add_right (col h hl).2) x
  --> a : ∑ k ∈ range nC, ↑(cT s k) * gs (ex (nU + k)) (V3 (cx (nU + k))) x ≤ ↑(ptop s) + ∑ k ∈ range nC, ↑(0 k) * gs (ex (nU + k)) (V3 (cx (nU + k))) x
  have b := env3 F hs (cP s) (fun k => if k < nW then cN s k else 0) (pka s) (fun i j g h l hl => by
    --> i j g : ℕ;  h : column s i j g = 0;  l : ℕ;  hl : l < glen g + 1
    --> ⊢ ∑ k ∈ range nC, (if k < nW then cN s k else 0) * UP i k * UP j k * UP (goff g + l) k ≤ pka s * 549755813888 + ∑ k ∈ range nC, cP s k * LO i k * LO j k * LO (goff g + l) k
    simp only [ite_mul, zero_mul, sum_cut w]; exact (col h hl).1) x
  --> b : ∑ k ∈ range nC, ↑(if k < nW then cN s k else 0) * gs (ex (nU + k)) (V3 (cx (nU + k))) x ≤ ↑(pka s) + ∑ k ∈ range nC, ↑(cP s k) * gs (ex (nU + k)) (V3 (cx (nU + k))) x
  have c := sum_le_sum fun k (hk : k ∈ range nC) => mul_le_mul_of_nonneg_right (F.2.2.2.2.2.2.2.2.2.2.2.2.2.2.1 s hs k (mem_range.1 hk)).2.2.1 (gs_pos (ex (nU + k)) (V3 (cx (nU + k))) x).le
  --> c : ∑ i ∈ range nC, 16384 * pth s i * gs (ex (nU + i)) (V3 (cx (nU + i))) x ≤ ∑ i ∈ range nC, ↑(cT s i) * gs (ex (nU + i)) (V3 (cx (nU + i))) x
  have d := sum_le_sum fun k (hk : k ∈ range nC) => mul_le_mul_of_nonneg_right (F.2.2.2.2.2.2.2.2.2.2.2.2.2.2.1 s hs k (mem_range.1 hk)).2.2.2 (gs_pos (ex (nU + k)) (V3 (cx (nU + k))) x).le
  --> d : ∑ i ∈ range nC, ↑(cP s i) * gs (ex (nU + i)) (V3 (cx (nU + i))) x ≤ ∑ i ∈ range nC, (16384 * (pth s i * ex (nU + i)) + if i < nW then 16384 * wc i + ↑(cN s i) else 0) * gs (ex (nU + i)) (V3 (cx (nU + i))) x
  simp only [Pi.zero_apply, Nat.cast_ite, Nat.cast_zero, add_mul, ite_mul, zero_mul, sum_const_zero, sum_add_distrib, sum_cut w, mul_assoc (16384 : ℝ), ← mul_sum] at a b c d
  --> a : ∑ k ∈ range nC, ↑(cT s k) * gs (ex (nU + k)) (V3 (cx (nU + k))) x ≤ ↑(ptop s) + 0
  --> b : ∑ i ∈ range nW, ↑(cN s i) * gs (ex (nU + i)) (V3 (cx (nU + i))) x ≤ …
  --> c : 16384 * ∑ i ∈ range nC, pth s i * … ≤ …
  --> d : … ≤ 16384 * ∑ i ∈ range nC, pth s i * ex (nU + i) * … + (16384 * ∑ i ∈ range nW, wc i * gs (ex (nU + i)) (V3 (cx (nU + i))) x + ∑ x_1 ∈ range nW, ↑(cN s x_1) * gs (ex (nU + x_1)) (V3 (cx (nU + x_1))) x)
  constructor <;> linarith

def Wf : BF := ∑ k ∈ range nW, wc k • (ga (nU + k)).1
lemma ga_hi {j} (h : 0 < ex j) (f : BF) : HI (fun x => gs (ex j) (V3 (cx j)) x * f x) ⟪(ga j).1, f⟫ := gw_eq h _ f ▸ gw_hi h.le _ f
lemma crude (F : Facts) {s} (hs : s < 2) (e : NF) : 0 ≤ pka s / 16384 * ⟪e.1, e.1⟫ + ⟪Wf, mu e e⟫ + ptop s / 16384 / 2 * ⟪grad e, grad e⟫ +
    ∑ k ∈ range nG, pth s (n0 + k) * ex (nU + (n0 + k)) / volu (ex (nU + (n0 + k))) * ⟪(ga (nU + (n0 + k))).1, e.1⟫ ^ 2 := by
  have H {N} (h : N ≤ nC) (c : ℕ → ℝ) (f : BF) : HI (fun x => (∑ k ∈ range N, c k * gs (ex (nU + k)) (V3 (cx (nU + k))) x) * f x)
      (∑ k ∈ range N, c k * ⟪(ga (nU + k)).1, f⟫) :=
    (HI.sum _ fun k hk => (ga_hi (epC F ((mem_range.1 hk).trans_le h)) f).mul (c k)).congr (fun x => by sums) rfl
  have a := (integral_nonneg fun x => (mul_nonneg (space_ok F hs x).2 (mul_self_nonneg (e.1 x))).trans_eq (by simp only [mu_apply, add_mul])).trans_eq
    ((((mu e e).hi.mul (pka s / 16384)).add (H le_rfl (fun k => pth s k * ex (nU + k)) (mu e e))).add (H F.2.2.2.2.1.2.2.1 wc (mu e e))).2
  --> a : 0 ≤ ↑(pka s) / 16384 * tot ((mu ↑e) ↑e) + ∑ k ∈ range nC, pth s k * ex (nU + k) * ⟪↑(ga (nU + k)), (mu ↑e) ↑e⟫ + ∑ k ∈ range nW, wc k * ⟪↑(ga (nU + k)), (mu ↑e) ↑e⟫
  have b := sum_le_sum (s := univ) fun j _ => (H le_rfl (pth s) (mu (DD j e) (DD j e))).le ((mu (DD j e) (DD j e)).hi.mul (ptop s / 16384))
    (.of_forall fun x => mul_le_mul_of_nonneg_right (space_ok F hs x).1 (mul_self_nonneg _))
  --> b : ∑ i, ∑ k ∈ range nC, pth s k * ⟪↑(ga (nU + k)), (mu ((DD i) e)) ((DD i) e)⟫ ≤ ∑ i, ↑(ptop s) / 16384 * tot ((mu ((DD i) e)) ((DD i) e))
  have c : ∑ k ∈ range nC, pth s k * ex (nU + k) * ⟪(ga (nU + k)).1, mu e e⟫ ≤ ∑ k ∈ range nC, (pth s k * ex (nU + k) / volu (ex (nU + k)) *
      ⟪(ga (nU + k)).1, e.1⟫ ^ 2 + (∑ j, pth s k * ⟪(ga (nU + k)).1, mu (DD j e) (DD j e)⟫) / 2) := sum_le_sum fun k hk => by
    --> k : ℕ;  hk : k ∈ range nC
    --> ⊢ pth s k * ex (nU + k) * ⟪↑(ga (nU + k)), (mu ↑e) ↑e⟫ ≤ pth s k * ex (nU + k) / volu (ex (nU + k)) * ⟪↑(ga (nU + k)), ↑e⟫ ^ 2 + (∑ j, pth s k * ⟪↑(ga (nU + k)), (mu ((DD j) e)) ((DD j) e)⟫) / 2
    have p := epC F (mem_range.1 hk); have := (F.2.2.2.2.2.2.2.2.2.2.2.2.2.2.1 s hs k (mem_range.1 hk)).1
    --> p : 0 < ex (nU + k);  this : 0 ≤ pth s k
    simp only [ga, ← gw_eq p, ← mul_sum, volu_eq]; grw [poincare p]; /-> ⊢ pth s k * ex (nU + k) * (gw (ex (nU + k)) (V3 (cx (nU + k))) ↑e ^ 2 / vol (ex (nU + k)) + (∑ k_1, gw (ex (nU + k)) (V3 (cx (nU + k))) ((mu ((DD k_1) e)) ((DD k_1) e))) / (2 * ex (nU + k))) ≤ pth s k * ex (nU + k) / vol (ex (nU + k)) * gw (ex (nU + k)) (V3 (cx (nU + k))) ↑e ^ 2 + (pth s k * ∑ i, gw (ex (nU + k)) (V3 (cx (nU + k))) ((mu ((DD i) e)) ((DD i) e))) / 2 -/ exact le_of_eq (by field_simp)
  rw [sum_add_distrib, ← sum_div, sum_comm] at c
  --> c : … ≤ ∑ x ∈ range nC, pth s x * ex (nU + x) / volu (ex (nU + x)) * ⟪↑(ga (nU + x)), ↑e⟫ ^ 2 + (∑ y, ∑ x ∈ range nC, pth s x * ⟪↑(ga (nU + x)), (mu ((DD y) e)) ((DD y) e)⟫) / 2
  nth_rw 2 [nC] at c
  --> c : … ≤ ∑ x ∈ range (n0 + nG), … + …
  rw [sum_range_add, sum_eq_zero (s := range n0) fun k hk => by
    --> c : … ≤ ∑ x ∈ range n0, … + ∑ x ∈ range nG, pth s (n0 + x) * ex (nU + (n0 + x)) / volu (ex (nU + (n0 + x))) * ⟪↑(ga (nU + (n0 + x))), ↑e⟫ ^ 2 + …
    --> k : ℕ;  hk : k ∈ range n0
    --> ⊢ pth s k * ex (nU + k) / volu (ex (nU + k)) * ⟪↑(ga (nU + k)), ↑e⟫ ^ 2 = 0
    have h := mem_range.1 hk
    --> h : k < n0
    simp [(F.2.2.2.2.2.2.2.2.2.2.2.2.2.2.1 s hs k (by unfold nC; omega)).2.1.resolve_left (not_le.2 h)]] at c
  --> c : … ≤ 0 + ∑ x ∈ range nG, pth s (n0 + x) * ex (nU + (n0 + x)) / volu (ex (nU + (n0 + x))) * ⟪↑(ga (nU + (n0 + x))), ↑e⟫ ^ 2 + …
  simp only [← mul_sum, ← inner_tot, ← grad_ip] at a b
  --> a : 0 ≤ ↑(pka s) / 16384 * ⟪↑e, ↑e⟫ + … + …;  b : … ≤ ↑(ptop s) / 16384 * ⟪grad e, grad e⟫
  simp only [Wf, sum_inner, real_inner_smul_left]; /-> ⊢ 0 ≤ ↑(pka s) / 16384 * ⟪↑e, ↑e⟫ + ∑ x ∈ range nW, wc x * ⟪↑(ga (nU + x)), (mu ↑e) ↑e⟫ + … + … -/ linarith

lemma nuc_bound (F : Facts) (f : NF) : nuc (mu f f) - ∑ k ∈ range nH, qh k * ⟪(ga (nU + k)).1, mu f f⟫ + ⟪Wf, mu f f⟫ ≤
    (∑ a ∈ range 7, cst a) * ⟪f.1, f.1⟫ + ∑ a ∈ range 7, nuZ a * tsp * tl (t0 a) (V3 (nuR a)) (mu f f) := by
  have h : nuc (mu f f) ≤ ∑ a ∈ range 7, (cst a * ⟪f.1, f.1⟫ + ∑ k ∈ range nW, qn a k * ⟪(ga (nU + k)).1, mu f f⟫ + nuZ a * tsp * tl (t0 a) (V3 (nuR a)) (mu f f)) := by
    rw [nuc_eq]; refine sum_le_sum fun a ha => ?_
    --> a : ℕ;  ha : a ∈ range 7  ⊢ nuZ a * (pot (V3 (nuR a))) ((mu ↑f) ↑f) ≤ … + …
    have ha := mem_range.1 ha; have Z := nuZ_pos a
    --> ha : a < 7;  Z : 0 < nuZ a
    grw [pot_le (F.2.2.2.2.2.2.2.2.2.1 a ha).1.le _ (f := mu f f) (fun x => mul_self_nonneg _)
      (W := fun x => (cst a + ∑ k ∈ range nW, qn a k * gs (ex (nU + k)) (V3 (cx (nU + k))) x) / nuZ a)
      (((((mu f f).hi.mul (cst a)).add (HI.sum (range nW) fun k hk => (ga_hi (epC F ((mem_range.1 hk).trans_le F.2.2.2.2.1.2.2.1)) (mu f f)).mul (qn a k))).mul (nuZ a)⁻¹).congr
        (fun x => by simp only [← mul_assoc, ← sum_mul]; ring) rfl) fun x hx => (le_div_iff₀' Z).2 (nuc_le F ha hx)]
    --> ⊢ nuZ a * ((nuZ a)⁻¹ * (cst a * tot ((mu ↑f) ↑f) + ∑ i ∈ range nW, qn a i * ⟪↑(ga (nU + i)), (mu ↑f) ↑f⟫) + 2 / √π * tl (t0 a) (V3 (nuR a)) ((mu ↑f) ↑f)) ≤ …
    rw [inner_tot f.1, tsp, spi]; /-> ⊢ … ≤ cst a * tot ((mu ↑f) ↑f) + … + nuZ a * (2 / √π) * tl (t0 a) (V3 (nuR a)) ((mu ↑f) ↑f) -/ exact le_of_eq (by field_simp)
  simp only [sum_add_distrib, ← sum_mul] at h; rw [sum_comm] at h
  --> h : nuc ((mu ↑f) ↑f) ≤ (∑ i ∈ range 7, cst i) * ⟪↑f, ↑f⟫ + ∑ y ∈ range nW, ∑ x ∈ range 7, qn x y * ⟪↑(ga (nU + y)), (mu ↑f) ↑f⟫ + ∑ x ∈ range 7, nuZ x * tsp * tl (t0 x) (V3 (nuR x)) ((mu ↑f) ↑f)
  simp only [Wf, sum_inner, real_inner_smul_left, wc, sub_mul, ite_mul, zero_mul, sum_sub_distrib, sum_cut F.2.2.2.2.1.2.1, sum_mul _ (qn · _)]; /-> ⊢ … + (∑ i ∈ range nH, qh i * ⟪↑(ga (nU + i)), (mu ↑f) ↑f⟫ - ∑ x ∈ range nW, ∑ i ∈ range 7, qn i x * ⟪↑(ga (nU + x)), (mu ↑f) ↑f⟫) ≤ … -/ linarith

lemma tl_lc (F : Facts) (u : ℕ → ℝ) : ∑ a ∈ range 7, nuZ a * tsp * tl (t0 a) (V3 (nuR a)) (mu (lc ga nU u) (lc ga nU u)) = qf nU Tl u := by
  simp only [qf, Tl, sum_mul]
  --> ⊢ … = ∑ x ∈ range nU, ∑ q ∈ range nU, ∑ i ∈ range 7, nuZ i * tsp * (ov x q * (b0 (dNP i x q) (ps x q) - b0 (dNP i x q) (ps x q + 1 / t0 i ^ 2))) * (u x * u q)
  refine (pl2 fun a ha => ?_).symm
  --> a : ℕ;  ha : a ∈ range 7
  --> ⊢ ∑ a_1 ∈ range nU, ∑ b ∈ range nU, nuZ a * tsp * (ov a_1 b * (b0 (dNP a a_1 b) (ps a_1 b) - b0 (dNP a a_1 b) (ps a_1 b + 1 / t0 a ^ 2))) * (u a_1 * u b) = …
  have t := (F.2.2.2.2.2.2.2.2.2.1 a (mem_range.1 ha)).1
  --> t : 0 < t0 a
  let L : BF →ₗ[ℝ] ℝ := ⟨⟨tl (t0 a) (V3 (nuR a)), fun f g => by
    --> f g : BF  ⊢ tl (t0 a) (V3 (nuR a)) (f + g) = tl (t0 a) (V3 (nuR a)) f + tl (t0 a) (V3 (nuR a)) g
    simp only [tl]; rw [← integral_add (tl_int t.le ..) (tl_int t.le ..)]; congr 1; funext t
    --> t : ℝ  ⊢ gw (t ^ 2) (V3 (nuR a)) (f + g) = gw (t ^ 2) (V3 (nuR a)) f + gw (t ^ 2) (V3 (nuR a)) g
    exact (((gw_hi (sq_nonneg t) _ f).add (gw_hi (sq_nonneg t) _ g)).congr (fun x => mul_add ..) rfl).2⟩, fun c f => by
    --> c : ℝ;  f : BF
    --> ⊢ { toFun := tl (t0 a) (V3 (nuR a)), map_add' := ⋯ }.toFun (c • f) = (RingHom.id ℝ) c • { toFun := tl (t0 a) (V3 (nuR a)), map_add' := ⋯ }.toFun f
    simp [tl, gw, mul_left_comm _ c, integral_const_mul]⟩
  rw [show tl (t0 a) (V3 (nuR a)) = L from rfl, lc_lin]; simp only [qf, mul_sum]
  --> ⊢ … = ∑ x ∈ range nU, ∑ i ∈ range nU, nuZ a * tsp * (L ((mu ↑(ga x)) ↑(ga i)) * (u x * u i))
  refine pl0 fun i hi => pl0 fun j hj => ?_
  --> i : ℕ;  hi : i ∈ range nU;  j : ℕ;  hj : j ∈ range nU
  --> ⊢ nuZ a * tsp * (ov i j * (b0 (dNP a i j) (ps i j) - b0 (dNP a i j) (ps i j + 1 / t0 a ^ 2))) * (u i * u j) = nuZ a * tsp * (L ((mu ↑(ga i)) ↑(ga j)) * (u i * u j))
  have x := epU F (mem_range.1 hi); have y := epU F (mem_range.1 hj); have s := ps_pos x y
  --> x : 0 < ex i;  y : 0 < ex j;  s : 0 < ps i j
  rw [ga_mu x y, map_smul, ← show tl (t0 a) (V3 (nuR a)) = L from rfl, PG, tl_NG t.le s, b0_eq s, b0_eq (by positivity), V3_dist, dNP, smul_eq_mul,
    bo.eq_1 _ _ (_ + _), show ps i j + 1 / t0 a ^ 2 = (1 + t0 a ^ 2 * ps i j) / t0 a ^ 2 by field_simp; ring, sqrt_div (by positivity), sqrt_sq t.le, inv_div]; ring

end QM
end

noncomputable section
namespace QM
open Finset MeasureTheory Real Numerics
open scoped RealInnerProductSpace

/-! ## The one-electron inequalities -/
def k3 (k : ℕ) : Fin 3 := ⟨k % 3, Nat.mod_lt _ (by omega)⟩
def sig (a : ℕ) : HH := if a < oD then ∑ t ∈ range (flen a), (if fk a t = 1 then fq a t else 0) • gr (fs a t) (V3 (fc a t))
  else if a < oK then dip (k3 ((a - oD) / nB)) (ga ((a - oD) % nB)) else grad (ga (a - oK))
lemma offs : oW = nU + nG ∧ oD = oW + nU ∧ oK = oD + 3 * nB ∧ nF = oK + nU ∧ nC = n0 + nG := ⟨rfl, rfl, rfl, rfl, rfl⟩
lemma sig_K (j) : sig (oK + j) = grad (ga j) := by
  have := offs; /-> this : oW = nU + nG ∧ oD = oW + nU ∧ oK = oD + 3 * nB ∧ nF = oK + nU ∧ nC = n0 + nG -/ rw [sig, if_neg (by omega), if_neg (by omega), Nat.add_sub_cancel_left]
section
variable (F : Facts)
include F
lemma epG {a} (h : a < oW) : 0 < ex (fg a) := F.1 _ (by have := F.2.2.2.2.1; have := offs; unfold fg; /-> this✝ : nY ≤ nH ∧ nH ≤ nW ∧ nW ≤ nC ∧ nU + nC ≤ nA;  this : oW = nU + nG ∧ oD = oW + nU ∧ oK = oD + 3 * nB ∧ nF = oK + nU ∧ nC = n0 + nG  ⊢ (if a < nU then a else a + n0) < nA -/ split_ifs <;> omega)
lemma epW {t} (h : t ∈ range nW) : 0 < ex (nU + t) := epC F ((mem_range.1 h).trans_le F.2.2.2.2.1.2.2.1)
lemma fs_pos {a t} (h : a < oD) (ht : t ∈ range (flen a)) : 0 < fs a t := by
  unfold fs; unfold flen at ht; split_ifs at ht ⊢ with k
  --> k : a < oW;  ht : t ∈ range 1  ⊢ 0 < 1 / ex (fg a)
  exacts [one_div_pos.2 (epG F k), ps_pos (epW F ht) (epU F (by have := offs; /-> k : ¬a < oW;  ht : t ∈ range nW;  this : oW = nU + nG ∧ oD = oW + nU ∧ oK = oD + 3 * nB ∧ nF = oK + nU ∧ nC = n0 + nG  ⊢ a - oW < nU -/ omega))]
lemma sig_G {a} (h : a < oW) (f) : ⟪sig a, grad f⟫ = ⟪(ga (fg a)).1, f.1⟫ := by
  rw [sig, if_pos (by have := offs; omega), ga_NG (epG F h)]
  --> ⊢ ⟪∑ t ∈ range (flen a), (if fk a t = 1 then fq a t else 0) • gr (fs a t) (V3 (fc a t)), grad f⟫ = ⟪↑(volu (ex (fg a)) • NG (1 / ex (fg a)) (V3 (cx (fg a)))), ↑f⟫
  unfold fc; /-> ⊢ ⟪∑ t ∈ range (flen a), (if fk a t = 1 then fq a t else 0) • gr (fs a t) (V3 fun k => if a < oW then cx (fg a) k else pc (nU + t) (a - oW) k), grad f⟫ = … -/ simp only [flen, fk, fq, fs, h, if_true, sum_range_one, real_inner_smul_left, gr_grad (one_div_pos.2 (epG F h)), Submodule.coe_smul]
lemma sig_W {a} (h : ¬a < oW) (k : a < oD) (f) :
    ⟪sig a, grad f⟫ = ∑ t ∈ range nW, if fk a t = 1 then fq a t * ⟪(PG (nU + t) (a - oW)).1, f.1⟫ else 0 := by
  rw [sig, if_pos k, sum_inner]
  --> ⊢ ∑ i ∈ range (flen a), ⟪(if fk a i = 1 then fq a i else 0) • gr (fs a i) (V3 (fc a i)), grad f⟫ = …
  refine sum_congr (by simp [flen, h]) fun t ht => ?_
  --> t : ℕ;  ht : t ∈ range nW
  --> ⊢ ⟪(if fk a t = 1 then fq a t else 0) • gr (fs a t) (V3 (fc a t)), grad f⟫ = …
  rw [real_inner_smul_left, gr_grad (fs_pos F k (by simpa only [flen, h, if_false] using ht)), ite_mul, zero_mul]
  --> ⊢ (if fk a t = 1 then fq a t * ⟪↑(NG (fs a t) (V3 (fc a t))), ↑f⟫ else 0) = …
  unfold fc; simp only [fs, h, if_false]; /-> ⊢ (if fk a t = 1 then fq a t * ⟪↑(NG (ps (nU + t) (a - oW)) (V3 fun k => pc (nU + t) (a - oW) k)), ↑f⟫ else 0) = … -/ rfl
lemma Gam0_eq {a b} (ha : a < nF) (hb : b ≤ a) : Gam0 a b = ⟪sig b, sig a⟫ := by
  have o := offs; have sz := F.2.2.2.2.2.2.2.2.2.2.2.2.2.2.2.1; have u : 0 < nB := by omega
  --> o : oW = nU + nG ∧ oD = oW + nU ∧ oK = oD + 3 * nB ∧ nF = oK + nU ∧ nC = n0 + nG
  --> sz : 5 ≤ n ∧ n ≤ nB ∧ nB ≤ nU
  have pm (a) := epU F ((Nat.mod_lt (a - oD) u).trans_le sz.2.2)
  --> pm : ∀ (a : ℕ), 0 < ex ((a - oD) % nB)
  have kk {a} (h : a < oK) : (k3 ((a - oD) / nB) : ℕ) = (a - oD) / nB := Nat.mod_eq_of_lt (Nat.div_lt_of_lt_mul (by omega))
  simp only [Gam0]; rw [if_neg (by omega)]
  by_cases a1 : a < oD
  --> a1 : a < oD  ⊢ (long)
  · rw [if_pos a1, real_inner_comm, sig, if_pos a1, sig, if_pos (by omega), sum_inner, sum_div]
    --> ⊢ ∑ i ∈ range (flen a), (if fk a i = 1 then fq a i * ∑ u ∈ range (flen b), if fk b u = 1 then fq b u * b0 (dF a i b u) (fs a i + fs b u) else 0 else 0) / (2 * p32) = ∑ i ∈ range (flen a), ⟪(if fk a i = 1 then fq a i else 0) • gr (fs a i) (V3 (fc a i)), ∑ t ∈ range (flen b), (if fk b t = 1 then fq b t else 0) • gr (fs b t) (V3 (fc b t))⟫
    refine pl0 fun t ht => ?_
    --> t : ℕ;  ht : t ∈ range (flen a)
    --> ⊢ (if fk a t = 1 then fq a t * ∑ u ∈ range (flen b), if fk b u = 1 then fq b u * b0 (dF a t b u) (fs a t + fs b u) else 0 else 0) / (2 * p32) = ⟪(if fk a t = 1 then fq a t else 0) • gr (fs a t) (V3 (fc a t)), …⟫
    split_ifs; swap; /-> h✝ : ¬fk a t = 1  ⊢ 0 / (2 * p32) = ⟪0 • gr (fs a t) (V3 (fc a t)), …⟫ -/ simp
    --> h✝ : fk a t = 1  ⊢ (fq a t * …) / (2 * p32) = ⟪fq a t • gr (fs a t) (V3 (fc a t)), …⟫
    simp only [inner_sum, mul_sum, sum_div]; refine pl0 fun v hv => ?_
    --> v : ℕ;  hv : v ∈ range (flen b)
    --> ⊢ (fq a t * if fk b v = 1 then fq b v * b0 (dF a t b v) (fs a t + fs b v) else 0) / (2 * p32) = ⟪fq a t • gr (fs a t) (V3 (fc a t)), (if fk b v = 1 then fq b v else 0) • gr (fs b v) (V3 (fc b v))⟫
    have x := fs_pos F a1 ht; have y := fs_pos F (hb.trans_lt a1) hv
    --> x : 0 < fs a t;  y : 0 < fs b v
    rw [real_inner_smul_left, inner_smul_right, gr_gr x y, b0_eq (add_pos x y), V3_dist, dF, p32_eq]; /-> ⊢ (fq a t * if fk b v = 1 then fq b v * bo 0 (sq3 (fc a t 0 - fc b v 0) (fc a t 1 - fc b v 1) (fc a t 2 - fc b v 2)) (fs a t + fs b v) else 0) / (2 * (π * √π)) = fq a t * ((if fk b v = 1 then fq b v else 0) * (bo 0 (sq3 (fc a t 0 - fc b v 0) (fc a t 1 - fc b v 1) (fc a t 2 - fc b v 2)) (fs a t + fs b v) / (2 * (π * √π)))) -/ split_ifs <;> ring
  --> a1 : ¬a < oD  ⊢ (long)
  rw [if_neg a1, sig.eq_1 a, if_neg a1]
  by_cases a2 : a < oK
  --> a2 : a < oK  ⊢ (long)
  · have y := one_div_pos.2 (pm a)
    --> y : 0 < 1 / ex ((a - oD) % nB)  ⊢ (long)
    rw [if_pos a2, if_pos a2, sig, ga_NG (pm a), Submodule.coe_smul, map_smul, inner_smul_right]
    by_cases b1 : b < oD
    --> b1 : b < oD  ⊢ (long)
    · rw [if_pos b1, if_pos b1, sum_inner]; refine congr_arg _ (pl0 fun v hv => ?_)
      --> v : ℕ;  hv : v ∈ range (flen b)
      --> ⊢ (if fk b v = 1 then fq b v * ((fc b v ((a - oD) / nB) - cx ((a - oD) % nB) ((a - oD) / nB)) * Numerics.b1 (dF b v ((a - oD) % nB) 0) (fs b v + 1 / ex ((a - oD) % nB)) / p32) else 0) = ⟪(if fk b v = 1 then fq b v else 0) • gr (fs b v) (V3 (fc b v)), (dip (k3 ((a - oD) / nB))) ↑(NG (1 / ex ((a - oD) % nB)) (V3 (cx ((a - oD) % nB))))⟫
      have x := fs_pos F b1 hv; have l := (Nat.mod_lt (a - oD) u).trans_le sz.2.2
      --> x : 0 < fs b v;  l : (a - oD) % nB < nU
      have e (k) : fc ((a - oD) % nB) 0 k = cx ((a - oD) % nB) k := by rw [fc, if_pos (by omega), fg, if_pos l]
      rw [real_inner_smul_left, dip_ip (gr_GS x _), gr_fld x y, b1_eq (add_pos x y), V3_dist, ite_mul, zero_mul]; /-> ⊢ (if fk b v = 1 then fq b v * (… * bo 1 (dF b v ((a - oD) % nB) 0) (fs b v + 1 / ex ((a - oD) % nB)) / p32) else 0) = if fk b v = 1 then fq b v * (((V3 (fc b v)).ofLp (k3 ((a - oD) / nB)) - (V3 (cx ((a - oD) % nB))).ofLp (k3 ((a - oD) / nB))) * bo 1 (sq3 (fc b v 0 - cx ((a - oD) % nB) 0) (fc b v 1 - cx ((a - oD) % nB) 1) (fc b v 2 - cx ((a - oD) % nB) 2)) (fs b v + 1 / ex ((a - oD) % nB)) / (π * √π)) else 0 -/ simp only [dF, e, V3_apply, kk a2, p32_eq]
    --> b1 : ¬b < oD  ⊢ (long)
    · have x := one_div_pos.2 (pm b); have b2 := hb.trans_lt a2
      --> x : 0 < 1 / ex ((b - oD) % nB);  b2 : b < oK  ⊢ (long)
      rw [if_neg b1, if_neg b1, if_pos b2, ga_NG (pm b), Submodule.coe_smul, map_smul, real_inner_smul_left, real_inner_comm, dip_dip y x,
        b1_eq (add_pos y x), b2_eq (add_pos y x), V3_dist]
      simp only [V3_apply, Fin.ext_iff, kk a2, kk b2, p32_eq, dG, de]; ring
  --> a2 : ¬a < oK  ⊢ (long)
  have y := epU F (i := a - oK) (by omega)
  --> y : 0 < ex (a - oK)  ⊢ (long)
  rw [if_neg a2, if_neg a2]; split_ifs with b0 b1 b2
  --> b0 : b < oW  ⊢ ov (fg b) (a - oK) = ⟪sig b, grad (ga (a - oK))⟫
  · rw [sig_G F b0, ga_ip (epG F b0) y]
  --> b0 : ¬b < oW;  b1 : b < oD
  --> ⊢ (∑ u ∈ range nW, if fk b u = 1 then fq b u * o3t (a - oK) u (b - oW) else 0) = ⟪sig b, grad (ga (a - oK))⟫
  · rw [sig_W F b0 b1]; /-> ⊢ … = ∑ t ∈ range nW, if fk b t = 1 then fq b t * ⟪↑(PG (nU + t) (b - oW)), ↑(ga (a - oK))⟫ else 0 -/ exact pl0 fun t ht => by rw [real_inner_comm, o3_eq (epW F ht) (epU F (by omega)) y, o3t]
  --> b0 : ¬b < oW;  b1 : ¬b < oD;  b2 : b < oK
  --> ⊢ dr ((b - oD) / nB) ((b - oD) % nB) (a - oK) = ⟪sig b, grad (ga (a - oK))⟫
  · rw [sig, if_neg b1, if_pos b2, dip_grad, ga_der (pm b) y, kk b2]
  --> b0 : ¬b < oW;  b1 : ¬b < oD;  b2 : ¬b < oK  ⊢ kn (b - oK) (a - oK) = ⟪sig b, grad (ga (a - oK))⟫
  · rw [sig, if_neg b1, if_neg b2, ga_kin (epU F (by omega)) y]
lemma Gam_eq {a b} (ha : a < nF) (hb : b < nF) : Gam a b = ⟪sig a, sig b⟫ := by
  rcases le_total a b with h | h
  --> h : a ≤ b
  · rw [Gam, max_eq_right h, min_eq_left h, Gam0_eq F hb h]
  --> h : b ≤ a
  · rw [Gam, max_eq_left h, min_eq_right h, Gam0_eq F ha h, real_inner_comm]
lemma ex_coord (v : HH) : ∃ z : ℕ → ℝ, (∀ a < nF, ∑ b ∈ range nF, z b * Ge b a = ⟪sig a, v⟫) ∧ qf nF (fun a b => Ge b a) z ≤ ⟪v, v⟫ := by
  have e (z : ℕ → ℝ) : ∑ a ∈ range nF, z a * ∑ b ∈ range nF, z b * Ge b a =
      ⟪∑ a ∈ range nF, z a • sig a, ∑ a ∈ range nF, z a • sig a⟫ + ∑ a ∈ range nF, reg a * (z a * z a) := by
    simp only [sum_inner, ← sum_add_distrib]; refine pl0 fun a ha => ?_
    --> a : ℕ;  ha : a ∈ range nF
    --> ⊢ z a * ∑ b ∈ range nF, z b * Ge b a = ⟪z a • sig a, ∑ a ∈ range nF, z a • sig a⟫ + reg a * (z a * z a)
    rw [← sum_dl ha fun b => reg a * (z a * z b), inner_sum, mul_sum, ← sum_add_distrib]
    --> ⊢ ∑ i ∈ range nF, z a * (z i * Ge i a) = ∑ x ∈ range nF, (⟪z a • sig a, z x • sig x⟫ + dl a x * (reg a * (z a * z x)))
    exact pl0 fun b hb => by rw [Ge, Gam_eq F (mem_range.1 ha) (mem_range.1 hb), real_inner_smul_left, inner_smul_right, de_eq]; /-> b : ℕ;  hb : b ∈ range nF  ⊢ z a * (z b * (⟪sig a, sig b⟫ + dl a b * reg a)) = z a * (z b * ⟪sig a, sig b⟫) + dl a b * (reg a * (z a * z b)) -/ ring
  have p (z : ℕ → ℝ) (a) (h : a ∈ range nF) : 0 ≤ reg a * (z a * z a) := mul_nonneg (F.2.2.2.2.2.2.2.2.2.2.2.2.2.2.2.2.2.2.2.2.2.2.2.2.2.1 a (mem_range.1 h)).le (mul_self_nonneg _)
  have x (y : Fin nF → ℝ) : ∃ z : ℕ → ℝ, y = fun a : Fin nF => z a := ⟨fun a => if h : a < nF then y ⟨a, h⟩ else 0, by simp⟩
  let L := (Matrix.of fun b a : Fin nF => Ge b a).vecMulLinear
  have l (z : ℕ → ℝ) (a) : L (fun a => z a) a = ∑ b ∈ range nF, z b * Ge b a := by rw [sum_range]; /-> ⊢ L (fun a => z ↑a) a = ∑ i, z ↑i * Ge ↑i ↑a -/ rfl
  obtain ⟨y, hy⟩ := LinearMap.surjective_of_injective ((injective_iff_map_eq_zero L).2 fun y hy => by
    --> y : Fin nF → ℝ;  hy : L y = 0  ⊢ y = 0
    obtain ⟨z, rfl⟩ := x y
    --> z : ℕ → ℝ;  hy : (L fun a => z ↑a) = 0  ⊢ (fun a => z ↑a) = 0
    have h := e z
    --> h : ∑ a ∈ range nF, z a * ∑ b ∈ range nF, z b * Ge b a = ⟪∑ a ∈ range nF, z a • sig a, ∑ a ∈ range nF, z a • sig a⟫ + ∑ a ∈ range nF, reg a * (z a * z a)
    rw [sum_eq_zero fun a ha => by rw [← l z ⟨a, mem_range.1 ha⟩, hy]; simp] at h
    --> h : 0 = ⟪∑ a ∈ range nF, z a • sig a, ∑ a ∈ range nF, z a • sig a⟫ + ∑ a ∈ range nF, reg a * (z a * z a)
    have := (sum_eq_zero_iff_of_nonneg (p z)).1 ((add_eq_zero_iff_of_nonneg real_inner_self_nonneg (sum_nonneg (p z))).1 h.symm).2
    --> this : ∀ i ∈ range nF, reg i * (z i * z i) = 0
    funext a; simpa [(F.2.2.2.2.2.2.2.2.2.2.2.2.2.2.2.2.2.2.2.2.2.2.2.2.2.1 a a.2).ne'] using this a (mem_range.2 a.2)) fun a => ⟪sig a, v⟫
  --> y : Fin nF → ℝ;  hy : L y = fun a => ⟪sig ↑a, v⟫
  obtain ⟨z, rfl⟩ := x y
  --> z : ℕ → ℝ;  hy : (L fun a => z ↑a) = fun a => ⟪sig ↑a, v⟫
  have h (a) (ha : a < nF) : ∑ b ∈ range nF, z b * Ge b a = ⟪sig a, v⟫ := by rw [← l z ⟨a, ha⟩, hy]
  have k : ⟪∑ a ∈ range nF, z a • sig a, v⟫ = ∑ a ∈ range nF, z a * ∑ b ∈ range nF, z b * Ge b a := by
    rw [sum_inner]; /-> ⊢ ∑ i ∈ range nF, ⟪z i • sig i, v⟫ = ∑ a ∈ range nF, z a * ∑ b ∈ range nF, z b * Ge b a -/ exact pl0 fun a ha => by rw [h a (mem_range.1 ha), real_inner_smul_left]
  have s := real_inner_self_nonneg (x := ∑ a ∈ range nF, z a • sig a - v)
  --> s : 0 ≤ ⟪∑ a ∈ range nF, z a • sig a - v, ∑ a ∈ range nF, z a • sig a - v⟫
  have : qf nF (fun a b => Ge b a) z = ∑ a ∈ range nF, z a * ∑ b ∈ range nF, z b * Ge b a := by unfold qf; /-> ⊢ ∑ p ∈ range nF, ∑ q ∈ range nF, (fun a b => Ge b a) p q * (z p * z q) = … -/ sums
  rw [real_inner_sub_sub_self] at s
  --> s : 0 ≤ ⟪∑ a ∈ range nF, z a • sig a, ∑ a ∈ range nF, z a • sig a⟫ - 2 * ⟪∑ a ∈ range nF, z a • sig a, v⟫ + ⟪v, v⟫
  exact ⟨z, h, by linarith [e z, sum_nonneg (p z)]⟩
lemma Wf_ga {j} (h : j < nU) (f : BF) : ⟪Wf, mu (ga j) f⟫ = ∑ k ∈ range nW, wc k * (ov (nU + k) j * ⟪(PG (nU + k) j).1, f⟫) := by
  rw [Wf, sum_inner]; /-> ⊢ ∑ i ∈ range nW, ⟪wc i • ↑(ga (nU + i)), (mu ↑(ga j)) f⟫ = … -/ exact pl0 fun k hk => by rw [real_inner_smul_left, ← ip_mu, ga_mu (epW F hk) (epU F h), real_inner_smul_left]
lemma drop_le {j} (h : j < nU) (e : NF) : |⟪Wf, mu (ga j) e⟫ - ⟪sig (oW + j), grad e⟫| ≤ drop j * ‖grad e‖ := by
  rw [Wf_ga F h, sig_W F (by omega) (by have := offs; omega), ← sum_sub_distrib, drop, sum_mul]
  --> ⊢ |∑ x ∈ range nW, (wc x * (ov (nU + x) j * ⟪↑(PG (nU + x) j), ↑e⟫) - if fk (oW + j) x = 1 then fq (oW + j) x * ⟪↑(PG (nU + x) (oW + j - oW)), ↑e⟫ else 0)| ≤ ∑ i ∈ range nW, (if keep j i = 1 then 0 else |wc i * ov (nU + i) j| * √(b0 0 (ps (nU + i) j + ps (nU + i) j) / (2 * p32))) * ‖grad e‖
  refine (abs_sum_le_sum_abs _ _).trans (sum_le_sum fun k hk => ?_)
  --> k : ℕ;  hk : k ∈ range nW
  --> ⊢ |wc k * (ov (nU + k) j * ⟪↑(PG (nU + k) j), ↑e⟫) - if fk (oW + j) k = 1 then fq (oW + j) k * ⟪↑(PG (nU + k) (oW + j - oW)), ↑e⟫ else 0| ≤ (if keep j k = 1 then 0 else |wc k * ov (nU + k) j| * √(b0 0 (ps (nU + k) j + ps (nU + k) j) / (2 * p32))) * ‖grad e‖
  have s := ps_pos (epW F hk) (epU F h)
  --> s : 0 < ps (nU + k) j
  simp only [fk, fq, Nat.add_sub_cancel_left, show ¬oW + j < oW by omega, if_false, ← mul_assoc]
  --> ⊢ |wc k * ov (nU + k) j * ⟪↑(PG (nU + k) j), ↑e⟫ - if keep j k = 1 then wc k * ov (nU + k) j * ⟪↑(PG (nU + k) j), ↑e⟫ else 0| ≤ …
  split_ifs; /-> h✝ : keep j k = 1  ⊢ |wc k * ov (nU + k) j * ⟪↑(PG (nU + k) j), ↑e⟫ - wc k * ov (nU + k) j * ⟪↑(PG (nU + k) j), ↑e⟫| ≤ 0 * ‖grad e‖ -/ simp
  --> h✝ : ¬keep j k = 1  ⊢ |… - 0| ≤ … * ‖grad e‖
  rw [sub_zero, abs_mul, mul_assoc, PG, ← gr_grad s]; gcongr
  --> ⊢ |⟪gr (ps (nU + k) j) (V3 (pc (nU + k) j)), grad e⟫| ≤ … * ‖grad e‖
  refine (abs_real_inner_le_norm _ _).trans_eq ?_
  --> ⊢ ‖…‖ * ‖grad e‖ = …
  rw [norm_eq_sqrt_real_inner (gr ..), gr_gr s s, b0_eq (add_pos s s)]; /-> ⊢ √(bo 0 (‖V3 (pc (nU + k) j) - V3 (pc (nU + k) j)‖ ^ 2) (ps (nU + k) j + ps (nU + k) j) / (2 * (π * √π))) * ‖grad e‖ = √(bo 0 0 (ps (nU + k) j + ps (nU + k) j) / (2 * p32)) * ‖grad e‖ -/ simp [p32_eq]

set_option maxHeartbeats 1000000 in
lemma one_raw {q} (hq : q < 3) (f : NF) :
    ∑ p ∈ range nU, ⟪(φo p).1, f.1⟫ * (2 * ∑ k ∈ range 3, ∑ b ∈ range nU, Gq q p k b * ⟪(φo b).1, DD (k3 k) f⟫ + ∑ r ∈ range nU, Mq q p r * ⟪(φo r).1, f.1⟫) +
      sb q * (1 / eta - 1) * ∑ k ∈ range 3, ∑ i ∈ range 5, ⟪(φo i).1, DD (k3 k) f⟫ * ⟪(φo i).1, DD (k3 k) f⟫ ≤
    qt q * ⟪grad f, grad f⟫ - nuc (mu f f) + ∑ k ∈ range nH, qh k * ⟪(ga (nU + k)).1, mu f f⟫ - (Lam q + kpr) * ⟪f.1, f.1⟫ := by
  have o := offs
  --> o : oW = nU + nG ∧ oD = oW + nU ∧ oK = oD + 3 * nB ∧ nF = oK + nU ∧ nC = n0 + nG
  obtain ⟨z, hz, T⟩ := ex_coord F (grad f)
  --> z : ℕ → ℝ;  hz : ∀ a < nF, ∑ b ∈ range nF, z b * Ge b a = ⟪sig a, grad f⟫
  --> T : qf nF (fun a b => Ge b a) z ≤ ⟪grad f, grad f⟫
  let L (R : ℕ → ℝ) := ∑ b ∈ range nF, z b * R b
  have La (R S : ℕ → ℝ) : L (fun b => R b + S b) = L R + L S := by simp only [L, mul_add, sum_add_distrib]
  have Ls (R S : ℕ → ℝ) : L (fun b => R b - S b) = L R - L S := by simp only [L, mul_sub, sum_sub_distrib]
  have Lm (c) (R : ℕ → ℝ) : L (fun b => c * R b) = c * L R := by simp only [L]; /-> ⊢ ∑ x ∈ range nF, z x * (c * R x) = c * ∑ b ∈ range nF, z b * R b -/ sums
  have Lt (s : Finset ℕ) (R : ℕ → ℕ → ℝ) : L (fun b => ∑ i ∈ s, R i b) = ∑ i ∈ s, L (R i) := by simp only [L]; /-> ⊢ ∑ x ∈ range nF, z x * ∑ i ∈ s, R i x = ∑ x ∈ s, ∑ b ∈ range nF, z b * R x b -/ sums
  have Lg (a) (h : a < nF) : L (Ge · a) = ⟪sig a, grad f⟫ := hz a h
  have B : 0 ≤ qs q * qf nF (fun a b => Ge b a) z - ∑ k ∈ range nG, L (Le · k) * L (Numerics.Lp (q / 2) · k) + ∑ i ∈ range nU, L (Uu · i) * L (Zu q · i) -
      ∑ p ∈ range nU, L (Ly0 · p) * L (Zy q · p) - sb q * (1 / eta - 1) * ∑ k ∈ range 3, ∑ i ∈ range 5, L (Lz · k i) * L (Lz · k i) := by
    have p (a b) : PP (q / 2) (max a b) (min a b) = ∑ k ∈ range nG, Le a k * Numerics.Lp (q / 2) b k := by
      rw [PP, if_pos min_le_max]; refine pl0 fun k _ => ?_
      --> k : ℕ;  x✝ : k ∈ range nG
      --> ⊢ Le (max a b) k * Numerics.Lp (q / 2) (min a b) k = Le a k * Numerics.Lp (q / 2) b k
      rcases le_total a b with h | h <;> simp only [h, max_eq_left, max_eq_right, min_eq_left, min_eq_right, Numerics.Lp]; /-> h : a ≤ b  ⊢ Le b k * (pth (q / 2) (n0 + k) * ex (nU + (n0 + k)) / volu (ex (nU + (n0 + k))) * Le a k) = Le a k * (pth (q / 2) (n0 + k) * ex (nU + (n0 + k)) / volu (ex (nU + (n0 + k))) * Le b k) -/ ring
    refine (psd_qf (F.2.2.2.2.2.2.2.2.2.2.2.2.2.2.2.2.2.2.2.2.2.2.2.2.2.2.2.1 q hq).2 z).trans_eq ?_
    --> ⊢ qf nF (fun a b => Big q a b) z = …
    simp only [qf, Big, p]; generalize sb q * (1 / eta - 1) = c
    --> c : ℝ
    --> ⊢ ∑ x ∈ range nF, ∑ x_1 ∈ range nF, (qs q * Ge x_1 x - ∑ k ∈ range nG, Le x k * Numerics.Lp (q / 2) x_1 k + ∑ i ∈ range nU, Uu x i * Zu q x_1 i - ∑ p ∈ range nU, Ly0 x p * Zy q x_1 p - c * ∑ k ∈ range 3, ∑ i ∈ range 5, Lz x k i * Lz x_1 k i) * (z x * z x_1) = (((qs q * ∑ x ∈ range nF, ∑ x_1 ∈ range nF, Ge x_1 x * (z x * z x_1) - …) + …) - …) - c * …
    simp only [sub_mul, add_mul, sum_add_distrib, sum_sub_distrib, L]
    refine congr_arg₂ _ (congr_arg₂ _ (congr_arg₂ _ (congr_arg₂ _ ?_ ?_) ?_) ?_) ?_ <;> sums
  clear_value L
  obtain ⟨u, hu⟩ : ∃ u : ℕ → ℝ, ∀ i, L (Uu · i) = u i := ⟨_, fun _ => rfl⟩
  have Lu (a) (h : a < nF) : ∑ j ∈ range nU, Gam a (oK + j) * u j = ⟪sig a, grad (lc ga nU u)⟫ := by
    rw [lc, map_sum, inner_sum]
    --> ⊢ ∑ j ∈ range nU, Gam a (oK + j) * u j = ∑ i ∈ range nU, ⟪sig a, grad (u i • ga i)⟫
    exact pl0 fun j hj => by rw [Gam_eq F h (by have := mem_range.1 hj; omega), sig_K, map_smul, inner_smul_right, mul_comm]
  have Lo {j} (h : j ∈ range nU) : L (Ge · j) = ⟪(ga j).1, f.1⟫ := by
    have h := mem_range.1 h; /-> h : j < nU -/ rw [Lg j (by omega), sig_G F (by omega), fg, if_pos h]
  have y (p) : ⟪(φo p).1, f.1⟫ = ∑ r ∈ range nU, oN p r * L (Ly0 · r) := by
    simp only [Ly0, Lt, Lm, φo, lc_val, sum_inner, real_inner_smul_left, oC, sum_mul, mul_sum]
    --> ⊢ ∑ x ∈ range nU, ∑ i ∈ range nU, oN p i * oC0 i x * ⟪↑(ga x), ↑f⟫ = ∑ x ∈ range nU, ∑ i ∈ range nU, oN p x * (oC0 x i * L fun b => Ge b i)
    exact pl1 fun r _ => pl0 fun j h => by rw [Lo h]; /-> r : ℕ;  x✝ : r ∈ range nU;  j : ℕ;  h : j ∈ range nU  ⊢ oN p r * oC0 r j * ⟪↑(ga j), ↑f⟫ = oN p r * (oC0 r j * ⟪↑(ga j), ↑f⟫) -/ ring
  have d {k} (hk : k ∈ range 3) {p} (hp : p < nB) : L (Lz · k p) = ⟪(φo p).1, DD (k3 k) f⟫ := by
    have this (b) : Lz b k p = ∑ j ∈ range nB, oC p j * Ge b (oD + (k * nB + j)) := by simp only [Lz, Lz0, oC]; /-> ⊢ ∑ r ∈ range nU, oN p r * ∑ j ∈ range nB, oC0 r j * Ge b (oD + (k * nB + j)) = ∑ j ∈ range nB, (∑ k ∈ range nU, oN p k * oC0 k j) * Ge b (oD + (k * nB + j)) -/ sums
    simp only [this, Lt, Lm, φo_B F hp, lc_val, sum_inner, real_inner_smul_left]; refine pl0 fun j h => ?_
    --> j : ℕ;  h : j ∈ range nB
    --> ⊢ (oC p j * L fun b => Ge b (oD + (k * nB + j))) = oC p j * ⟪↑(ga j), (DD (k3 k)) f⟫
    rw [mem_range] at h hk
    --> hk : k < 3;  h : j < nB
    have : k * nB + j < 3 * nB := by interval_cases k <;> omega
    rw [Lg _ (by omega), sig, if_neg (by omega), if_pos (by omega), dip_grad, Nat.add_sub_cancel_left, Nat.mul_add_mod_of_lt h, mul_comm k,
      Nat.mul_add_div (by omega), Nat.div_eq_of_lt h, add_zero]
  obtain ⟨e, he⟩ : ∃ e : NF, f = lc ga nU u + e := ⟨f - lc ga nU u, by abel⟩
  have e1 : ∑ k ∈ range nG, L (Le · k) * L (Numerics.Lp (q / 2) · k) = ∑ k ∈ range nG,
      pth (q / 2) (n0 + k) * ex (nU + (n0 + k)) / volu (ex (nU + (n0 + k))) * ⟪(ga (nU + (n0 + k))).1, e.1⟫ ^ 2 := pl0 fun k hk => by
    --> k : ℕ;  hk : k ∈ range nG
    --> ⊢ ((L fun x => Le x k) * L fun x => Numerics.Lp (q / 2) x k) = pth (q / 2) (n0 + k) * ex (nU + (n0 + k)) / volu (ex (nU + (n0 + k))) * ⟪↑(ga (nU + (n0 + k))), ↑e⟫ ^ 2
    have h := mem_range.1 hk
    --> h : k < nG
    have : L (Le · k) = ⟪(ga (nU + (n0 + k))).1, e.1⟫ := by
      simp only [Le, Ls, Lt, Lm, hu]
      --> ⊢ (L fun b => Ge b (nU + k)) - ∑ x ∈ range nU, Gam (nU + k) (oK + x) * u x = ⟪↑(ga (nU + (n0 + k))), ↑e⟫
      rw [Lg _ (by omega), Lu _ (by omega), he, map_add, inner_add_right, add_sub_cancel_left, sig_G F (by omega), fg, if_neg (by omega), add_assoc, add_comm k]
    simp only [Numerics.Lp, Lm, this]; /-> ⊢ ⟪↑(ga (nU + (n0 + k))), ↑e⟫ * (… * ⟪↑(ga (nU + (n0 + k))), ↑e⟫) = pth (q / 2) (n0 + k) * ex (nU + (n0 + k)) / volu (ex (nU + (n0 + k))) * ⟪↑(ga (nU + (n0 + k))), ↑e⟫ ^ 2 -/ ring
  have s0 := F.2.2.2.2.2.2.2.2.2.2.2.2.2.2.2.2.2.2.2.2.2.2.1.2.2.2.2.2; have n0 : (0 : ℝ) < nU := by have := F.2.2.2.2.2.2.2.2.2.2.2.2.2.2.2.1; /-> s0 : 0 < sdr;  this : 5 ≤ n ∧ n ≤ nB ∧ nB ≤ nU -/ exact_mod_cast (by omega : 0 < nU)
  --> s0 : 0 < sdr
  have e2 : ∑ i ∈ range nU, L (Uu · i) * L (Zu q · i) ≤ ∑ i ∈ range nU, (u i * ((qt q - qs q) * ⟪grad (ga i), grad (f + e)⟫ + qk q * ⟪(ga i).1, (f + e).1⟫ +
      ⟪Wf, mu (ga i) (f + e).1⟫) - 2 * (u i * ∑ j ∈ range nU, Tl i j * u j) + sdr / nU * ⟪grad e, grad e⟫) := sum_le_sum fun i hi => by
    --> i : ℕ;  hi : i ∈ range nU
    --> ⊢ ((L fun x => Uu x i) * L fun x => Zu q x i) ≤ u i * ((qt q - qs q) * ⟪grad (ga i), grad (f + e)⟫ + qk q * ⟪↑(ga i), ↑(f + e)⟫ + ⟪Wf, (mu ↑(ga i)) ↑(f + e)⟫) - 2 * (u i * ∑ j ∈ range nU, Tl i j * u j) + sdr / ↑nU * ⟪grad e, grad e⟫
    have h := mem_range.1 hi
    --> h : i < nU
    have a : ∑ j ∈ range nU, Auu q i j * u j = (qs q - qt q) * ⟪grad (ga i), grad (lc ga nU u)⟫ - qk q * ⟪(ga i).1, (lc ga nU u).1⟫ + ⟪Wf, mu (ga i) (lc ga nU u)⟫ -
        2 * ∑ j ∈ range nU, Gam (oW + i) (oK + j) * u j - 2 * ∑ j ∈ range nU, Tl i j * u j - nU / sdr * drop i ^ 2 * ∑ j ∈ range nU, dl i j * u j := by
      rw [lc_val, lc]; simp only [map_sum, map_smul, inner_sum, inner_smul_right, mul_sum, ← sum_add_distrib, ← sum_sub_distrib]
      --> ⊢ ∑ j ∈ range nU, Auu q i j * u j = ∑ x ∈ range nU, ((qs q - qt q) * (u x * ⟪grad (ga i), grad (ga x)⟫) - qk q * (u x * ⟪↑(ga i), ↑(ga x)⟫) + u x * ⟪Wf, (mu ↑(ga i)) ↑(ga x)⟫ - 2 * (Gam (oW + i) (oK + x) * u x) - 2 * (Tl i x * u x) - ↑nU / sdr * drop i ^ 2 * (dl i x * u x))
      refine pl0 fun j hj => ?_
      --> j : ℕ;  hj : j ∈ range nU
      --> ⊢ Auu q i j * u j = (qs q - qt q) * (u j * ⟪grad (ga i), grad (ga j)⟫) - qk q * (u j * ⟪↑(ga i), ↑(ga j)⟫) + u j * ⟪Wf, (mu ↑(ga i)) ↑(ga j)⟫ - 2 * (Gam (oW + i) (oK + j) * u j) - 2 * (Tl i j * u j) - ↑nU / sdr * drop i ^ 2 * (dl i j * u j)
      have k := mem_range.1 hj
      --> k : j < nU
      have : ⟪Wf, mu (ga i) (ga j)⟫ = Wuu i j := by
        rw [mu_comm, Wf_ga F k]; /-> ⊢ ∑ k ∈ range nW, wc k * (ov (nU + k) j * ⟪↑(PG (nU + k) j), ↑(ga i)⟫) = Wuu i j -/ exact pl0 fun t ht => by rw [real_inner_comm, o3_eq (epW F ht) (epU F k) (epU F h), o3t]
      rw [ga_kin (epU F h) (epU F k), ga_ip (epU F h) (epU F k), this, Auu, de_eq]; /-> ⊢ ((qs q - qt q) * kn i j - qk q * ov i j + Wuu i j - 2 * Gam (oW + i) (oK + j) - 2 * Tl i j - ↑nU / sdr * (dl i j * drop i ^ 2)) * u j = (qs q - qt q) * (u j * kn i j) - qk q * (u j * ov i j) + u j * Wuu i j - 2 * (Gam (oW + i) (oK + j) * u j) - 2 * (Tl i j * u j) - … -/ ring
    simp only [Zu, La, Lm, Lt, hu]
    --> ⊢ u i * (2 * ((((qt q - qs q) * L fun b => Ge b (oK + i)) + qk q * L fun b => Ge b i) + L fun b => Ge b (oW + i)) + ∑ x ∈ range nU, Auu q i x * u x) ≤ …
    rw [a, Lo hi, Lg _ (by omega), Lg _ (by omega), Lu _ (by omega), sig_K, sum_dl hi, he]
    have b := neg_le_of_abs_le ((abs_mul (u i) _).trans_le (mul_le_mul_of_nonneg_left (drop_le F h e) (abs_nonneg _)))
    --> b : -(|u i| * (drop i * ‖grad e‖)) ≤ u i * (⟪Wf, (mu ↑(ga i)) ↑e⟫ - ⟪sig (oW + i), grad e⟫)  ⊢ (long)
    have c : 2 * (|u i| * (drop i * ‖grad e‖)) ≤ nU / sdr * drop i ^ 2 * u i ^ 2 + sdr / nU * ⟪grad e, grad e⟫ := sub_nonneg.1 <|
      (by positivity : 0 ≤ (nU * drop i * |u i| - sdr * ‖grad e‖) ^ 2 / (nU * sdr)).trans_eq (by rw [real_inner_self_eq_norm_sq, ← sq_abs (u i)]; field_simp; /-> ⊢ (↑nU * drop i * |u i| - sdr * ‖grad e‖) ^ 2 = ↑nU ^ 2 * drop i ^ 2 * |u i| ^ 2 + sdr ^ 2 * ‖grad e‖ ^ 2 - ↑nU * drop i * |u i| * sdr * ‖grad e‖ * 2 -/ ring)
    simp only [map_add, Submodule.coe_add, inner_add_right]; linear_combination 2 * b + c
  have e3 (c d : ℝ) (g : NF) : ∑ i ∈ range nU, u i * (c * ⟪grad (ga i), grad g⟫ + d * ⟪(ga i).1, g.1⟫ + ⟪Wf, mu (ga i) g⟫) =
      c * ⟪grad (lc ga nU u), grad g⟫ + d * ⟪(lc ga nU u).1, g.1⟫ + ⟪Wf, mu (lc ga nU u) g⟫ := by
    rw [lc_val, lc]; simp only [LinearMap.map_sum₂, LinearMap.map_smul₂]
    --> ⊢ … = c * ⟪grad (∑ p ∈ range nU, u p • ga p), grad g⟫ + d * ⟪∑ p ∈ range nU, u p • ↑(ga p), ↑g⟫ + ⟪Wf, ∑ x ∈ range nU, u x • (mu ↑(ga x)) ↑g⟫
    simp only [map_sum, map_smul, sum_inner, inner_sum, real_inner_smul_left, inner_smul_right, mul_sum, ← sum_add_distrib]; /-> ⊢ … = ∑ x ∈ range nU, (c * (u x * ⟪grad (ga x), grad g⟫) + d * (u x * ⟪↑(ga x), ↑g⟫) + u x * ⟪Wf, (mu ↑(ga x)) ↑g⟫) -/ reorder
  have e4 : ∑ i ∈ range nU, u i * ∑ j ∈ range nU, Tl i j * u j = qf nU Tl u := by unfold qf; /-> ⊢ ∑ i ∈ range nU, u i * ∑ j ∈ range nU, Tl i j * u j = ∑ p ∈ range nU, ∑ q ∈ range nU, Tl p q * (u p * u q) -/ sums
  rw [sum_add_distrib, sum_sub_distrib, e3, ← mul_sum, e4, ← tl_lc F, sum_const, card_range, nsmul_eq_mul, ← mul_assoc (nU : ℝ), mul_div_cancel₀ _ n0.ne'] at e2
  --> e2 : … ≤ (qt q - qs q) * ⟪grad (lc ga nU u), grad (f + e)⟫ + qk q * ⟪↑(lc ga nU u), ↑(f + e)⟫ + ⟪Wf, (mu ↑(lc ga nU u)) ↑(f + e)⟫ - 2 * ∑ a ∈ range 7, nuZ a * tsp * tl (t0 a) (V3 (nuR a)) ((mu ↑(lc ga nU u)) ↑(lc ga nU u)) + sdr * ⟪grad e, grad e⟫
  have e6 : ∑ p ∈ range nU, ⟪(φo p).1, f.1⟫ * (2 * ∑ k ∈ range 3, ∑ b ∈ range nU, Gq q p k b * ⟪(φo b).1, DD (k3 k) f⟫ + ∑ r ∈ range nU, Mq q p r * ⟪(φo r).1, f.1⟫) ≤
      ∑ p ∈ range nU, L (Ly0 · p) * L (Zy q · p) := by
    have g (p) : ∑ k ∈ range 3, ∑ b ∈ range nU, Gq q p k b * ⟪(φo b).1, DD (k3 k) f⟫ = ∑ k ∈ range 3, ∑ b ∈ range nB, Gq q p k b * L (Lz · k b) := by
      refine pl0 fun k hk => ?_
      --> k : ℕ;  hk : k ∈ range 3
      --> ⊢ ∑ b ∈ range nU, Gq q p k b * ⟪↑(φo b), (DD (k3 k)) f⟫ = ∑ b ∈ range nB, Gq q p k b * L fun x => Lz x k b
      rw [← sum_cut F.2.2.2.2.2.2.2.2.2.2.2.2.2.2.2.1.2.2]; refine pl0 fun b _ => ?_
      --> b : ℕ;  x✝ : b ∈ range nU
      --> ⊢ Gq q p k b * ⟪↑(φo b), (DD (k3 k)) f⟫ = if b < nB then Gq q p k b * L fun x => Lz x k b else 0
      split_ifs with h
      --> h : b < nB  ⊢ Gq q p k b * ⟪↑(φo b), (DD (k3 k)) f⟫ = Gq q p k b * L fun x => Lz x k b
      · rw [d hk h]
      --> h : ¬b < nB  ⊢ Gq q p k b * ⟪↑(φo b), (DD (k3 k)) f⟫ = 0
      · simp [Gq, gA, DA, gR, h, show ¬b < n from fun k => h (k.trans_le F.2.2.2.2.2.2.2.2.2.2.2.2.2.2.2.1.2.1)]
    have m := psd_qf (F.2.2.2.2.2.2.2.2.2.2.2.2.2.2.2.2.2.2.2.2.2.2.2.2.2.2.2.1 q hq).1 fun r => L (Ly0 · r)
    --> m : 0 ≤ qf nU (fun p r => Md q p r - MN q p r) fun r => L fun x => Ly0 x r
    simp only [qf, sub_mul, sum_sub_distrib, sub_nonneg] at m
    --> m : ∑ x ∈ range nU, ∑ x_1 ∈ range nU, MN q x x_1 * ((L fun x_2 => Ly0 x_2 x) * L fun x => Ly0 x x_1) ≤ ∑ x ∈ range nU, ∑ x_1 ∈ range nU, Md q x x_1 * ((L fun x_2 => Ly0 x_2 x) * L fun x => Ly0 x x_1)
    simp only [g]; simp only [Zy, La, Lm, Lt, y, mul_add, sum_add_distrib]
    refine add_le_add (le_of_eq ?_) (le_of_eq_of_le ?_ (m.trans_eq ?_))
    --> ⊢ ∑ x ∈ range nU, (∑ r ∈ range nU, oN x r * L fun x => Ly0 x r) * (2 * ∑ k ∈ range 3, ∑ b ∈ range nB, Gq q x k b * L fun x => Lz x k b) = ∑ x ∈ range nU, (L fun x_1 => Ly0 x_1 x) * (2 * ∑ x_1 ∈ range 3, ∑ x_2 ∈ range nB, GN q x x_1 x_2 * L fun b => Lz b x_1 x_2)
    · simp only [GN]; /-> ⊢ … = ∑ x ∈ range nU, (L fun x_1 => Ly0 x_1 x) * (2 * ∑ x_1 ∈ range 3, ∑ x_2 ∈ range nB, (∑ p ∈ range nU, oN p x * Gq q p x_1 x_2) * L fun b => Lz b x_1 x_2) -/ sums
    --> ⊢ (∑ x ∈ range nU, (∑ r ∈ range nU, oN x r * L fun x => Ly0 x r) * ∑ x_1 ∈ range nU, Mq q x x_1 * ∑ r ∈ range nU, oN x_1 r * L fun x => Ly0 x r) = ∑ x ∈ range nU, ∑ x_1 ∈ range nU, MN q x x_1 * ((L fun x_2 => Ly0 x_2 x) * L fun x => Ly0 x x_1)
    · simp only [MN, MN1]; /-> ⊢ … = ∑ x ∈ range nU, ∑ x_1 ∈ range nU, (∑ p ∈ range nU, oN p x * ∑ r ∈ range nU, Mq q p r * oN r x_1) * … -/ sums
    --> ⊢ ∑ x ∈ range nU, ∑ x_1 ∈ range nU, Md q x x_1 * ((L fun x_2 => Ly0 x_2 x) * L fun x => Ly0 x x_1) = ∑ x ∈ range nU, (L fun x_1 => Ly0 x_1 x) * ∑ x_1 ∈ range nU, Md q x x_1 * L fun b => Ly0 b x_1
    · sums
  have l5 {i} (h : i ∈ range 5) : i < nB := (mem_range.1 h).trans_le (F.2.2.2.2.2.2.2.2.2.2.2.2.2.2.2.1.1.trans F.2.2.2.2.2.2.2.2.2.2.2.2.2.2.2.1.2.1)
  rw [e1, pl0 (s := range 3) fun k hk => pl0 fun i h => congr_arg₂ _ (d hk (l5 h)) (d hk (l5 h))] at B
  --> B : 0 ≤ ((qs q * qf nF (fun a b => Ge b a) z - ∑ k ∈ range nG, pth (q / 2) (Numerics.n0 + k) * ex (nU + (Numerics.n0 + k)) / volu (ex (nU + (Numerics.n0 + k))) * ⟪↑(ga (nU + (Numerics.n0 + k))), ↑e⟫ ^ 2 + …) - …) - sb q * (1 / eta - 1) * ∑ i ∈ range 3, ∑ i_1 ∈ range 5, ⟪↑(φo i_1), (DD (k3 i)) f⟫ * ⟪↑(φo i_1), (DD (k3 i)) f⟫
  have N := nuc_bound F f; have C := crude F (s := q / 2) (by omega) e
  --> N : nuc ((mu ↑f) ↑f) - ∑ k ∈ range nH, qh k * ⟪↑(ga (nU + k)), (mu ↑f) ↑f⟫ + ⟪Wf, (mu ↑f) ↑f⟫ ≤ (∑ a ∈ range 7, cst a) * ⟪↑f, ↑f⟫ + ∑ a ∈ range 7, nuZ a * tsp * tl (t0 a) (V3 (nuR a)) ((mu ↑f) ↑f)
  --> C : 0 ≤ ↑(pka (q / 2)) / 16384 * ⟪↑e, ↑e⟫ + ⟪Wf, (mu ↑e) ↑e⟫ + ↑(ptop (q / 2)) / 16384 / 2 * ⟪grad e, grad e⟫ + ∑ k ∈ range nG, pth (q / 2) (Numerics.n0 + k) * ex (nU + (Numerics.n0 + k)) / volu (ex (nU + (Numerics.n0 + k))) * ⟪↑(ga (nU + (Numerics.n0 + k))), ↑e⟫ ^ 2
  obtain ⟨q1, q2⟩ := F.2.2.2.2.2.2.2.2.2.2.2.2.2.2.2.2.2.2.2.2.2.2.2.2.2.2.1 q hq
  --> q1 : 0 ≤ qs q;  q2 : ↑(pka (q / 2)) / 16384 ≤ qk q
  have T := mul_le_mul_of_nonneg_left T q1
  --> T : qs q * qf nF (fun a b => Ge b a) z ≤ qs q * ⟪grad f, grad f⟫
  have q2 := mul_le_mul_of_nonneg_right q2 (real_inner_self_nonneg (x := e.1))
  --> q2 : ↑(pka (q / 2)) / 16384 * ⟪↑e, ↑e⟫ ≤ qk q * ⟪↑e, ↑e⟫
  have t : ∑ a ∈ range 7, nuZ a * tsp * tl (t0 a) (V3 (nuR a)) (mu f f) ≤ 2 * ∑ a ∈ range 7, nuZ a * tsp * tl (t0 a) (V3 (nuR a)) (mu (lc ga nU u) (lc ga nU u)) +
      (∑ a ∈ range 7, nuZ a * tsp * (2 / t0 a)) * ⟪grad e, grad e⟫ := by
    rw [mul_sum, sum_mul, ← sum_add_distrib, he]; refine sum_le_sum fun a ha => ?_
    --> a : ℕ;  ha : a ∈ range 7
    --> ⊢ nuZ a * tsp * tl (t0 a) (V3 (nuR a)) ((mu ↑(lc ga nU u + e)) ↑(lc ga nU u + e)) ≤ 2 * (nuZ a * tsp * …) + nuZ a * tsp * (2 / t0 a) * ⟪grad e, grad e⟫
    have := nuZ_pos a; have : 0 < tsp := by unfold tsp spi; /-> this : 0 < nuZ a  ⊢ 0 < 2 / √π -/ positivity
    linear_combination nuZ a * tsp * tl_split (F.2.2.2.2.2.2.2.2.2.1 a (mem_range.1 ha)).1 (V3 (nuR a)) (lc ga nU u) e
  have x1 : ⟪grad f, grad f⟫ = ⟪grad (lc ga nU u), grad (f + e)⟫ + ⟪grad e, grad e⟫ := by
    simp only [he, map_add, inner_add_left, inner_add_right, real_inner_comm (grad e)]; /-> ⊢ ⟪grad (lc ga nU u), grad (lc ga nU u)⟫ + ⟪grad e, grad (lc ga nU u)⟫ + (⟪grad e, grad (lc ga nU u)⟫ + ⟪grad e, grad e⟫) = ⟪grad (lc ga nU u), grad (lc ga nU u)⟫ + ⟪grad e, grad (lc ga nU u)⟫ + ⟪grad e, grad (lc ga nU u)⟫ + ⟪grad e, grad e⟫ -/ ring
  have x2 : mu f f = mu (lc ga nU u) (f + e).1 + mu e e := by ext x; simp [he]; /-> x : Space  ⊢ ↑↑(lc ga nU u) x * ↑↑(lc ga nU u) x + ↑↑(lc ga nU u) x * ↑↑e x + (↑↑e x * ↑↑(lc ga nU u) x + ↑↑e x * ↑↑e x) = ↑↑(lc ga nU u) x * ↑↑(lc ga nU u) x + ↑↑(lc ga nU u) x * ↑↑e x + ↑↑(lc ga nU u) x * ↑↑e x + ↑↑e x * ↑↑e x -/ ring
  have x3 := congr_arg tot x2; have x4 := congr_arg (⟪Wf, ·⟫) x2
  --> x3 : tot ((mu ↑f) ↑f) = tot ((mu ↑(lc ga nU u)) ↑(f + e) + (mu ↑e) ↑e)
  --> x4 : ⟪Wf, (mu ↑f) ↑f⟫ = ⟪Wf, (mu ↑(lc ga nU u)) ↑(f + e) + (mu ↑e) ↑e⟫
  simp only [map_add, ← inner_tot, inner_add_right] at x3 x4
  --> x3 : ⟪↑f, ↑f⟫ = ⟪↑(lc ga nU u), ↑(f + e)⟫ + ⟪↑e, ↑e⟫
  --> x4 : ⟪Wf, (mu ↑f) ↑f⟫ = ⟪Wf, (mu ↑(lc ga nU u)) ↑(f + e)⟫ + ⟪Wf, (mu ↑e) ↑e⟫
  linear_combination B + e6 + e2 + N + C + T + q2 + t - (qt q - qs q) * x1 - qk q * x3 - x4 + ⟪f.1, f.1⟫ * qk.eq_1 q + ⟪grad e, grad e⟫ * qs.eq_1 q

lemma epY {k} (h : k ∈ range nY) : 0 < ex (nU + k) := epC F (by have := F.2.2.2.2.1; have := mem_range.1 h; /-> this✝ : nY ≤ nH ∧ nH ≤ nW ∧ nW ≤ nC ∧ nU + nC ≤ nA;  this : k < nY  ⊢ k < nC -/ omega)
def sY (p : ℕ) : BF := ∑ k ∈ range nY, ∑ q ∈ range n, yy k q p • mu (ga (nU + k)) (φo q)
lemma y_res (c : ℕ → ℝ) (f : BF) : ⟪∑ p ∈ range n, c p • sY p, f⟫ ≤ ∑ b ∈ range nU, ⟪(φo b).1, f⟫ * mv n SY c b +
    kpr * (⟪f, f⟫ - ∑ b ∈ range nU, ⟪(φo b).1, f⟫ ^ 2) + 1 / (4 * kpr) * (qf n NS c - ∑ b ∈ range nU, mv n SY c b ^ 2) := by
  have pB {j} (h : j ∈ range nB) := epU F ((mem_range.1 h).trans_le F.2.2.2.2.2.2.2.2.2.2.2.2.2.2.2.1.2.2)
  --> pB : ∀ {j : ℕ}, j ∈ range nB → 0 < ex j
  have e (p) : sY p = ∑ k ∈ range nY, ∑ j ∈ range nB, sco p k j • (PG (nU + k) j).1 := pl0 fun k hk => by
    --> p k : ℕ;  hk : k ∈ range nY
    --> ⊢ ∑ q ∈ range n, yy k q p • (mu ↑(ga (nU + k))) ↑(φo q) = ∑ j ∈ range nB, sco p k j • ↑(PG (nU + k) j)
    simp only [sco, mul_sum, sum_smul]; refine (pl1 fun q hq => ?_).symm
    --> q : ℕ;  hq : q ∈ range n
    --> ⊢ ∑ a ∈ range nB, (ov (nU + k) a * (yy k q p * oC q a)) • ↑(PG (nU + k) a) = …
    rw [φo_B F ((mem_range.1 hq).trans_le F.2.2.2.2.2.2.2.2.2.2.2.2.2.2.2.1.2.1), lc_val, map_sum, smul_sum]
    --> ⊢ … = ∑ x ∈ range nB, yy k q p • (mu ↑(ga (nU + k))) (oC q x • ↑(ga x))
    exact pl0 fun j hj => by rw [map_smul, ga_mu (epY F hk) (pB hj)]; /-> j : ℕ;  hj : j ∈ range nB  ⊢ (ov (nU + k) j * (yy k q p * oC q j)) • ↑(PG (nU + k) j) = yy k q p • oC q j • ov (nU + k) j • ↑(PG (nU + k) j) -/ module
  have a (b) : ⟪(φo b).1, ∑ p ∈ range n, c p • sY p⟫ = mv n SY c b := by
    rw [inner_sum]; refine pl0 fun p _ => ?_
    --> p : ℕ;  x✝ : p ∈ range n  ⊢ ⟪↑(φo b), c p • sY p⟫ = SY b p * c p
    rw [inner_smul_right, mul_comm, φo, lc_val, sum_inner]; congr 1; refine pl0 fun g hg => ?_
    --> g : ℕ;  hg : g ∈ range nU  ⊢ ⟪oC b g • ↑(ga g), sY p⟫ = oC b g * SY1 p g
    rw [real_inner_smul_left, e]; congr 1; simp only [inner_sum, inner_smul_right]
    --> ⊢ ∑ x ∈ range nY, ∑ x_1 ∈ range nB, sco p x x_1 * ⟪↑(ga g), ↑(PG (nU + x) x_1)⟫ = SY1 p g
    exact pl0 fun k hk => pl0 fun j hj => by rw [o3_eq (epY F hk) (pB hj) (epU F (mem_range.1 hg)), o3t]
  have b : ⟪∑ p ∈ range n, c p • sY p, ∑ p ∈ range n, c p • sY p⟫ = qf n NS c := by
    have : ∑ p ∈ range n, c p • sY p = ∑ k ∈ range nY, ∑ j ∈ range nB, (∑ p ∈ range n, c p * sco p k j) • (PG (nU + k) j).1 := by
      simp only [e, smul_sum, sum_smul, mul_smul]; /-> ⊢ ∑ x ∈ range n, ∑ x_1 ∈ range nY, ∑ x_2 ∈ range nB, c x • sco x x_1 x_2 • ↑(PG (nU + x_1) x_2) = ∑ x ∈ range nY, ∑ x_1 ∈ range nB, ∑ x_2 ∈ range n, c x_2 • sco x_2 x x_1 • ↑(PG (nU + x) x_1) -/ exact pl1 fun _ _ => sum_comm
    rw [this, sum_inner]; simp only [inner_sum (range nY)]; rw [sum_tri fun _ _ => real_inner_comm _ _]
    --> ⊢ ∑ i ∈ range nY, ∑ j ∈ range (i + 1), (2 - dl i j) * ⟪∑ j ∈ range nB, (∑ p ∈ range n, c p * sco p i j) • ↑(PG (nU + i) j), ∑ j_1 ∈ range nB, (∑ p ∈ range n, c p * sco p j j_1) • ↑(PG (nU + j) j_1)⟫ = qf n NS c
    simp only [qf, NS, NS1, mul_sum, sum_mul, sum_inner (range nB)]; symm
    --> ⊢ ∑ x ∈ range n, ∑ x_1 ∈ range n, ∑ x_2 ∈ range nY, ∑ x_3 ∈ range nB, ∑ x_4 ∈ range (x_2 + 1), ∑ i ∈ range nB, sco x x_2 x_3 * ((2 - de x_2 x_4) * (o4 x_2 x_4 x_3 i * sco x_1 x_4 i)) * (c x * c x_1) = ∑ x ∈ range nY, ∑ x_1 ∈ range (x + 1), ∑ i ∈ range nB, (2 - dl x x_1) * ⟪(∑ p ∈ range n, c p * sco p x i) • ↑(PG (nU + x) i), ∑ j ∈ range nB, (∑ p ∈ range n, c p * sco p x_1 j) • ↑(PG (nU + x_1) j)⟫
    refine pl2 fun k hk => pl3 fun l hl => pl2 fun i hi => ?_
    --> k : ℕ;  hk : k ∈ range nY;  l : ℕ;  hl : l ∈ range (k + 1);  i : ℕ;  hi : i ∈ range nB
    --> ⊢ ∑ a ∈ range n, ∑ b ∈ range n, ∑ i_1 ∈ range nB, sco a k i * ((2 - de k l) * (o4 k l i i_1 * sco b l i_1)) * (c a * c b) = (2 - dl k l) * ⟪(∑ p ∈ range n, c p * sco p k i) • ↑(PG (nU + k) i), ∑ j ∈ range nB, (∑ p ∈ range n, c p * sco p l j) • ↑(PG (nU + l) j)⟫
    rw [inner_sum, mul_sum]; refine pl2 fun j hj => ?_
    --> j : ℕ;  hj : j ∈ range nB
    --> ⊢ ∑ a ∈ range n, ∑ b ∈ range n, sco a k i * ((2 - de k l) * (o4 k l i j * sco b l j)) * (c a * c b) = (2 - dl k l) * ⟪…, …⟫
    have l' := mem_range_succ_iff.1 hl
    --> l' : l ≤ k
    rw [real_inner_smul_left, inner_smul_right, PG, PG, NG_ip (ps_pos (epY F hk) (pB hi)) (ps_pos (epY F (mem_range.2 (l'.trans_lt (mem_range.1 hk)))) (pB hj)), V3_dist,
      o4, if_pos l', dPP, de_eq, show ngf = ng from rfl]; sums
  have h := bessel (φo_on F) (∑ p ∈ range n, c p • sY p - (2 * kpr) • f)
  --> h : ∑ p ∈ range nU, ⟪↑(φo p), ∑ p ∈ range n, c p • sY p - (2 * kpr) • f⟫ ^ 2 ≤ ⟪∑ p ∈ range n, c p • sY p - (2 * kpr) • f, ∑ p ∈ range n, c p • sY p - (2 * kpr) • f⟫
  have k := F.2.2.2.2.2.2.2.2.2.2.2.2.2.2.2.2.2.2.2.2.2.2.1.2.2.2.2.1
  --> k : 0 < kpr
  rw [real_inner_sub_sub_self, b, pl0 (s := range nU) (g := fun b => mv n SY c b ^ 2 - 4 * kpr * (⟪(φo b).1, f⟫ * mv n SY c b) + 4 * kpr ^ 2 * ⟪(φo b).1, f⟫ ^ 2)
    fun b _ => by rw [inner_sub_right, a, inner_smul_right]; ring] at h
  --> h : ∑ i ∈ range nU, (mv n SY c i ^ 2 - 4 * kpr * (⟪↑(φo i), f⟫ * mv n SY c i) + 4 * kpr ^ 2 * ⟪↑(φo i), f⟫ ^ 2) ≤ qf n NS c - 2 * ⟪∑ p ∈ range n, c p • sY p, (2 * kpr) • f⟫ + ⟪(2 * kpr) • f, (2 * kpr) • f⟫
  simp only [sum_add_distrib, sum_sub_distrib, ← mul_sum, inner_smul_right, real_inner_smul_left] at h
  --> h : ∑ x ∈ range nU, mv n SY c x ^ 2 - 4 * kpr * ∑ i ∈ range nU, ⟪↑(φo i), f⟫ * mv n SY c i + 4 * kpr ^ 2 * ∑ i ∈ range nU, ⟪↑(φo i), f⟫ ^ 2 ≤ qf n NS c - 2 * (2 * kpr * ⟪∑ p ∈ range n, c p • sY p, f⟫) + 2 * kpr * (2 * kpr * ⟪f, f⟫)
  rw [← sub_le_iff_le_add', one_div_mul_eq_div, le_div_iff₀ (by positivity)]; /-> ⊢ (⟪∑ p ∈ range n, c p • sY p, f⟫ - (… + …)) * (4 * kpr) ≤ qf n NS c - ∑ b ∈ range nU, mv n SY c b ^ 2 -/ linarith
end

end QM
end

noncomputable section
namespace QM
open Finset MeasureTheory Real Numerics
open scoped RealInnerProductSpace

/-! ## The short-range repulsion -/
def pf (χ : ℕ → NF) (m : ℕ) (G : ℕ → ℕ → ℝ) (z : Space × Space) : ℝ := ∑ p ∈ range m, ∑ q ∈ range m, G p q * ((χ p).1 z.1 * (χ q).1 z.2)
lemma pair_hi {χ : ℕ → NF} {m} {K : Space × Space → ℝ} {I : ℕ → ℕ → ℕ → ℕ → ℝ} (h : ∀ p < m, ∀ q < m, ∀ r < m, ∀ s < m,
    HI (fun z => K z * (mu (χ p) (χ r) z.1 * mu (χ q) (χ s) z.2)) (I p q r s)) (G H) : HI (fun z => K z * (pf χ m G z * pf χ m H z)) (Q4 m I G H) :=
  (HI.sum _ fun p a => HI.sum _ fun q b => HI.sum _ fun r c => HI.sum _ fun s d =>
    (h p (mem_range.1 a) q (mem_range.1 b) r (mem_range.1 c) s (mem_range.1 d)).mul (G p q * H r s)).congr
    (fun z => by simp only [pf, mu_apply, sum_mul]; sums) (by unfold Q4; /-> ⊢ ∑ p ∈ range m, ∑ q ∈ range m, ∑ r ∈ range m, ∑ s ∈ range m, I p q r s * (G p q * H r s) = ∑ i ∈ range m, ∑ i_1 ∈ range m, ∑ i_2 ∈ range m, ∑ i_3 ∈ range m, G i i_1 * H i_2 i_3 * I i i_1 i_2 i_3 -/ sums)
lemma gersh {N} {E : ℕ → ℕ → ℝ} {w : ℕ → ℝ} (hs : ∀ a b, E a b = E b a)
    (h : ∀ a < N, 0 < w a ∧ ∑ b ∈ range N, |E a b| * w b ≤ 2 * E a a * w a) (x) : 0 ≤ qf N E x := by
  let S (a b) := (2 * dl a b * |E a a| * w a - |E a b| * w b) * (x a ^ 2 / w a)
  have d {a} (ha : a ∈ range N) : |E a a| = E a a := abs_of_nonneg (by
    --> a : ℕ;  ha : a ∈ range N  ⊢ 0 ≤ E a a
    obtain ⟨p, q⟩ := h a (mem_range.1 ha)
    --> p : 0 < w a;  q : ∑ b ∈ range N, |E a b| * w b ≤ 2 * E a a * w a
    have := sum_nonneg fun b (hb : b ∈ range N) => mul_nonneg (abs_nonneg (E a b)) (h b (mem_range.1 hb)).1.le
    --> this : 0 ≤ ∑ i ∈ range N, |E a i| * w i
    exact nonneg_of_mul_nonneg_left (by linarith) p)
  have p : 0 ≤ ∑ a ∈ range N, ∑ b ∈ range N, S a b := sum_nonneg fun a ha => by
    --> a : ℕ;  ha : a ∈ range N  ⊢ 0 ≤ ∑ b ∈ range N, S a b
    obtain ⟨p, q⟩ := h a (mem_range.1 ha)
    --> p : 0 < w a;  q : ∑ b ∈ range N, |E a b| * w b ≤ 2 * E a a * w a
    simp only [S, ← sum_mul, sum_sub_distrib]; refine mul_nonneg ?_ (by positivity)
    --> ⊢ 0 ≤ (∑ i ∈ range N, 2 * dl a i) * |E a a| * w a - ∑ x ∈ range N, |E a x| * w x
    simpa [dl, mem_range.1 ha, d ha] using q
  have q : ∑ a ∈ range N, ∑ b ∈ range N, (S a b + S b a) ≤ ∑ a ∈ range N, ∑ b ∈ range N, 2 * (E a b * (x a * x b)) :=
    sum_le_sum fun a ha => sum_le_sum fun b hb => by
      --> a : ℕ;  ha : a ∈ range N;  b : ℕ;  hb : b ∈ range N  ⊢ S a b + S b a ≤ 2 * (E a b * (x a * x b))
      have u := (h a (mem_range.1 ha)).1; have v := (h b (mem_range.1 hb)).1
      --> u : 0 < w a;  v : 0 < w b
      by_cases e : a = b
      --> e : a = b
      · subst e; simp only [S, d ha, dl_self]; /-> hb : a ∈ range N;  v : 0 < w a  ⊢ (2 * 1 * E a a * w a - E a a * w a) * (x a ^ 2 / w a) + (2 * 1 * E a a * w a - E a a * w a) * (x a ^ 2 / w a) ≤ 2 * (E a a * (x a * x a)) -/ exact le_of_eq (by field_simp; /-> ⊢ E a a * (2 - 1) * x a ^ 2 * (1 + 1) = 2 * E a a * x a ^ 2 -/ ring)
      --> e : ¬a = b
      simp only [S, dl, e, Ne.symm e, if_false, hs b a]; rw [← sub_nonneg]
      --> ⊢ 0 ≤ 2 * (E a b * (x a * x b)) - ((2 * 0 * |E a a| * w a - |E a b| * w b) * (x a ^ 2 / w a) + (2 * 0 * |E b b| * w b - |E a b| * w a) * (x b ^ 2 / w b))
      rcases le_total 0 (E a b) with k | k
      --> k : 0 ≤ E a b
      · rw [abs_of_nonneg k]; /-> ⊢ 0 ≤ 2 * (E a b * (x a * x b)) - ((2 * 0 * |E a a| * w a - E a b * w b) * (x a ^ 2 / w a) + (2 * 0 * |E b b| * w b - E a b * w a) * (x b ^ 2 / w b)) -/ exact (by positivity : 0 ≤ E a b * (w b * x a + w a * x b) ^ 2 / (w a * w b)).trans_eq (by field_simp; /-> ⊢ E a b * (w b * x a + w a * x b) ^ 2 = E a b * w b * x a * w a * x b * 2 - (w b * x a ^ 2 * (w a * 2 * 0 * |E a a| - E a b * w b) + w a * x b ^ 2 * (w b * 2 * 0 * |E b b| - E a b * w a)) -/ ring)
      --> k : E a b ≤ 0
      · refine (by positivity : 0 ≤ |E a b| * (w b * x a - w a * x b) ^ 2 / (w a * w b)).trans_eq ?_
        --> ⊢ |E a b| * (w b * x a - w a * x b) ^ 2 / (w a * w b) = …
        rw [abs_of_nonpos k]; field_simp; /-> ⊢ -(E a b * (w b * x a - w a * x b) ^ 2) = E a b * w b * x a * w a * x b * 2 - (w b * x a ^ 2 * (w a * 2 * 0 * |E a a| - -(E a b * w b)) + w a * x b ^ 2 * (w b * 2 * 0 * |E b b| - -(E a b * w a))) -/ ring
  simp only [sum_add_distrib, ← mul_sum] at q; rw [sum_comm (f := fun a b => S b a)] at q
  --> q : ∑ x ∈ range N, ∑ x_1 ∈ range N, S x x_1 + ∑ y ∈ range N, ∑ x ∈ range N, S y x ≤ 2 * ∑ i ∈ range N, ∑ i_1 ∈ range N, E i i_1 * (x i * x i_1)
  rw [qf]; /-> ⊢ 0 ≤ ∑ p ∈ range N, ∑ q ∈ range N, E p q * (x p * x q) -/ linarith
def fpre (p : ℕ) : NF := lc ga nB (oC0 p)
def RM (p q r s : ℕ) : ℝ := Q4 nB (fun i j k l => RS (tri i k) (tri j l)) (fun i j => oC0 p i * oC0 q j) fun k l => oC0 r k * oC0 s l
lemma tri_comm (i j) : tri i j = tri j i := by rw [tri, tri, max_comm, min_comm]
lemma RS_comm (i j) : RS i j = RS j i := by rw [RS, RS, max_comm, min_comm]
lemma RM_1 (p q r s) : RM p q r s = RM r q p s := by
  unfold RM Q4; exact pl2 fun i _ => pl1 fun j _ => pl0 fun k _ => pl0 fun l _ => by dsimp only; rw [tri_comm]; /-> i : ℕ;  x✝³ : i ∈ range nB;  j : ℕ;  x✝² : j ∈ range nB;  k : ℕ;  x✝¹ : k ∈ range nB;  l : ℕ;  x✝ : l ∈ range nB  ⊢ RS (tri i k) (tri j l) * (oC0 p k * oC0 q j * (oC0 r i * oC0 s l)) = RS (tri i k) (tri j l) * (oC0 r i * oC0 q j * (oC0 p k * oC0 s l)) -/ ring
lemma RM_2 (p q r s) : RM p q r s = RM q p s r := by
  unfold RM Q4; exact pl1 fun i _ => pl0 fun j _ => pl1 fun k _ => pl0 fun l _ => by dsimp only; rw [RS_comm]; /-> i : ℕ;  x✝³ : i ∈ range nB;  j : ℕ;  x✝² : j ∈ range nB;  k : ℕ;  x✝¹ : k ∈ range nB;  l : ℕ;  x✝ : l ∈ range nB  ⊢ RS (tri i k) (tri j l) * (oC0 p j * oC0 q i * (oC0 r l * oC0 s k)) = RS (tri i k) (tri j l) * (oC0 q i * oC0 p j * (oC0 s k * oC0 r l)) -/ ring
lemma RM_3 (p q r s) : RM p q r s = RM p s r q := by rw [RM_2, RM_1, RM_2]
def thz (a p q : ℕ) : ℝ := if a < nP then dl (qa a) q * dl (pa a) p else th (a - nP) p q
section
variable (F : Facts)
include F
lemma RM_hi {p q r s} (a : p < nB) (b : q < nB) (c : r < nB) (d : s < nB) :
    HI (fun z : Space × Space => Rk rco ‖z.1 - z.2‖ * (mu (fpre p) (fpre r) z.1 * mu (fpre q) (fpre s) z.2)) (RM p q r s) := by
  have x {i k} (a : i < nB) (b : k < nB) : 0 < ps (pa (tri i k)) (qa (tri i k)) ∧
      mu (ga i) (ga k) = ov (pa (tri i k)) (qa (tri i k)) • (PG (pa (tri i k)) (qa (tri i k))).1 := by
    obtain ⟨e, f⟩ := F.2.2.2.2.2.2.2.2.2.2.2.2.2.2.2.2.2.1 i a k b; have := F.2.2.2.2.2.2.2.2.2.2.2.2.2.2.2.1
    --> e : pa (tri i k) = max i k;  f : qa (tri i k) = min i k;  this : 5 ≤ n ∧ n ≤ nB ∧ nB ≤ nU
    have u := epU F (i := max i k) (by omega); have v := epU F (i := min i k) (by omega)
    --> u : 0 < ex (max i k);  v : 0 < ex (min i k)
    rw [e, f, ← ga_mu u v]; refine ⟨ps_pos u v, ?_⟩
    --> ⊢ (mu ↑(ga i)) ↑(ga k) = (mu ↑(ga (max i k))) ↑(ga (min i k))
    rcases le_total i k with h | h <;> simp [h, mu_comm]
  have v {s} (h : 0 < s) (d) : rval s d = Rv rco s d := by simp only [rval, Rv, b0_eq h, tsp, spi]; norm_num; ring
  refine (pair_hi (χ := ga) (K := fun z => Rk rco ‖z.1 - z.2‖) (fun i a j b k c l d => ?_) _ _).congr (fun z => ?_) (RM.eq_1 ..)
  --> i : ℕ;  a : i < nB;  j : ℕ;  b : j < nB;  k : ℕ;  c : k < nB;  l : ℕ;  d : l < nB
  --> ⊢ HI (fun z => Rk rco ‖z.1 - z.2‖ * (↑((mu ↑(ga i)) ↑(ga k)) z.1 * ↑((mu ↑(ga j)) ↑(ga l)) z.2)) (RS (tri i k) (tri j l))
  · obtain ⟨s, e⟩ := x a c; obtain ⟨t, f⟩ := x b d
    --> d✝ : s✝ < nB;  s : 0 < ps (pa (tri i k)) (qa (tri i k))
    --> e : (mu ↑(ga i)) ↑(ga k) = ov (pa (tri i k)) (qa (tri i k)) • ↑(PG (pa (tri i k)) (qa (tri i k)))
    --> t : 0 < ps (pa (tri j l)) (qa (tri j l))
    --> f : (mu ↑(ga j)) ↑(ga l) = ov (pa (tri j l)) (qa (tri j l)) • ↑(PG (pa (tri j l)) (qa (tri j l)))
    rw [e, f]; generalize tri i k = A, tri j l = B at s t
    --> A B : ℕ;  s : 0 < ps (pa A) (qa A);  t : 0 < ps (pa B) (qa B)
    --> ⊢ HI (fun z => Rk rco ‖z.1 - z.2‖ * (↑(ov (pa A) (qa A) • ↑(PG (pa A) (qa A))) z.1 * ↑(ov (pa B) (qa B) • ↑(PG (pa B) (qa B))) z.2)) (RS A B)
    refine ((NG_conv s t (V3 (pc (pa A) (qa A))) (V3 (pc (pa B) (qa B))) (by unfold Rk; fun_prop) (mom_R rco (add_pos s t) _)).mul (ov (pa A) (qa A) * ov (pa B) (qa B))).congr
      (fun z => by simp only [PG, BF.smul_apply]; ring) ?_
    --> ⊢ RS A B = ov (pa A) (qa A) * ov (pa B) (qa B) * Rv rco (ps (pa A) (qa A) + ps (pa B) (qa B)) (‖V3 (pc (pa A) (qa A)) - V3 (pc (pa B) (qa B))‖ ^ 2)
    rw [RS, RT, if_pos min_le_max, dPP, ← V3_dist]
    --> ⊢ ov (pa (max A B)) (qa (max A B)) * ov (pa (min A B)) (qa (min A B)) * rval (ps (pa (max A B)) (qa (max A B)) + ps (pa (min A B)) (qa (min A B))) (‖V3 (pc (pa (max A B)) (qa (max A B))) - V3 (pc (pa (min A B)) (qa (min A B)))‖ ^ 2) = …
    rcases le_total A B with h | h
    --> h : A ≤ B
    · rw [max_eq_right h, min_eq_left h, add_comm, norm_sub_rev, v (add_pos s t)]; /-> ⊢ ov (pa B) (qa B) * ov (pa A) (qa A) * … = ov (pa A) (qa A) * ov (pa B) (qa B) * Rv rco (ps (pa A) (qa A) + ps (pa B) (qa B)) (‖V3 (pc (pa A) (qa A)) - V3 (pc (pa B) (qa B))‖ ^ 2) -/ ring
    --> h : B ≤ A
    · rw [max_eq_left h, min_eq_right h, v (add_pos s t)]
  --> z : Space × Space
  --> ⊢ … = Rk rco ‖z.1 - z.2‖ * (pf ga nB (fun i j => oC0 p i * oC0 q j) z * pf ga nB (fun k l => oC0 r k * oC0 s l) z)
  · have this {p q} (a : p < nB) (b : q < nB) : pf ga nB (fun i j => oC0 p i * oC0 q j) z = (fpre p).1 z.1 * (fpre q).1 z.2 := by
      simp only [fpre, pf, lc_val, BF.sum_apply, BF.smul_apply]; /-> ⊢ ∑ x ∈ range nB, ∑ x_1 ∈ range nB, oC0 p x * oC0 q x_1 * (↑↑(ga x) z.1 * ↑↑(ga x_1) z.2) = (∑ i ∈ range nB, oC0 p i * ↑↑(ga i) z.1) * ∑ i ∈ range nB, oC0 q i * ↑↑(ga i) z.2 -/ sums
    rw [this a b, this c d, mu_apply, mu_apply]; /-> ⊢ Rk rco ‖z.1 - z.2‖ * (↑↑(fpre p) z.1 * ↑↑(fpre r) z.1 * (↑↑(fpre q) z.2 * ↑↑(fpre s) z.2)) = Rk rco ‖z.1 - z.2‖ * (↑↑(fpre p) z.1 * ↑↑(fpre q) z.2 * (↑↑(fpre r) z.1 * ↑↑(fpre s) z.2)) -/ ring
lemma R4_eq {p q r s} (a : p < nB) (b : q < nB) (c : r < nB) (d : s < nB) : R4 (tri p r) (tri q s) = RM p q r s := by
  have this (B A) : R4 B A = RM (pa A) (pa B) (qa A) (qa B) := by simp only [R4, R3, R2, R1, RM, Q4]; /-> ⊢ ∑ k ∈ range nB, oC0 (pa A) k * ∑ l ∈ range nB, oC0 (qa A) l * ∑ k_1 ∈ range nB, oC0 (pa B) k_1 * ∑ l_1 ∈ range nB, oC0 (qa B) l_1 * RS (tri k l) (tri k_1 l_1) = ∑ x ∈ range nB, ∑ x_1 ∈ range nB, ∑ x_2 ∈ range nB, ∑ x_3 ∈ range nB, RS (tri x x_2) (tri x_1 x_3) * (oC0 (pa A) x * oC0 (pa B) x_1 * (oC0 (qa A) x_2 * oC0 (qa B) x_3)) -/ sums
  obtain ⟨e, f⟩ := F.2.2.2.2.2.2.2.2.2.2.2.2.2.2.2.2.2.1 p a r c; obtain ⟨g, h⟩ := F.2.2.2.2.2.2.2.2.2.2.2.2.2.2.2.2.2.1 q b s d
  --> e : pa (tri p r) = max p r;  f : qa (tri p r) = min p r;  g : pa (tri q s) = max q s
  --> h : qa (tri q s) = min q s
  rw [this, RM_2]; simp only [e, f, g, h]
  --> ⊢ RM (max p r) (max q s) (min p r) (min q s) = RM p q r s
  rcases le_total p r with h | h <;> rcases le_total q s with k | k <;> simp only [h, k, max_eq_left, max_eq_right, min_eq_left, min_eq_right]
  --> h : p ≤ r;  k : q ≤ s  ⊢ RM r s p q = RM p q r s
  exacts [(RM_1 ..).trans (RM_3 ..), RM_1 .., RM_3 ..]
lemma paB {a} (h : a < nP) : pa a < nB ∧ qa a < nB := by have := F.2.2.2.2.2.2.2.2.2.2.2.2.2.2.2.2.2.2.1.2 a h; have := F.2.2.2.2.2.2.2.2.2.2.2.2.2.2.2.1; /-> this✝ : pa a < n ∧ qa a ≤ pa a ∧ tri (pa a) (qa a) = a;  this : 5 ≤ n ∧ n ≤ nB ∧ nB ≤ nU -/ omega
lemma thz_dot {a} (h : a < nP) (X : ℕ → ℕ → ℝ) : ∑ p ∈ range nB, ∑ q ∈ range nB, thz a p q * X p q = X (pa a) (qa a) := by
  simp only [thz, h, if_true, mul_assoc, sum_dl (mem_range.2 (paB F h).1), sum_dl (mem_range.2 (paB F h).2)]
lemma RZ_eq (g a b) : RZ g (max a b) (min a b) = Q4 nB (fun p q r s => RM p q r s + sn g * RM p q s r) (thz a) (thz b) := by
  wlog h : b ≤ a
  --> this : Facts → ∀ (g a b : ℕ), b ≤ a → RZ g (max a b) (min a b) = Q4 nB (fun p q r s => RM p q r s + sn g * RM p q s r) (thz a) (thz b)
  --> h : ¬b ≤ a
  · rw [max_comm, min_comm, this F g b a (by omega)]
    --> ⊢ Q4 nB … (thz b) (thz a) = Q4 nB (fun p q r s => RM p q r s + sn g * RM p q s r) (thz a) (thz b)
    exact pl2 fun p _ => pl2 fun q _ => pl0 fun r _ => pl0 fun s _ => by dsimp only; rw [RM_1 r s p, RM_3 p s r, RM_1 r s q, RM_3 q s, RM_2 q p]; /-> p : ℕ;  x✝³ : p ∈ range nB;  q : ℕ;  x✝² : q ∈ range nB;  r : ℕ;  x✝¹ : r ∈ range nB;  s : ℕ;  x✝ : s ∈ range nB  ⊢ (RM p q r s + sn g * RM p q s r) * (thz b r s * thz a p q) = (RM p q r s + sn g * RM p q s r) * (thz a p q * thz b r s) -/ ring
  --> h : b ≤ a
  have e (e r s) : RE e r s = ∑ p ∈ range nB, ∑ q ∈ range nB, th e p q * RM p q r s := by
    simp only [RE, RE2, RE1, th2, th1, RM, Q4, mul_sum, sum_mul]
    --> ⊢ ∑ x ∈ range nB, ∑ x_1 ∈ range nB, ∑ x_2 ∈ range nB, ∑ x_3 ∈ range nB, ∑ x_4 ∈ range nB, ∑ i ∈ range nB, oC0 r x * (oC0 s x_1 * (oC0 x_4 x_2 * (th e x_4 i * oC0 i x_3) * RS (tri x_2 x) (tri x_3 x_1))) = ∑ x ∈ range nB, ∑ x_1 ∈ range nB, ∑ x_2 ∈ range nB, ∑ x_3 ∈ range nB, ∑ x_4 ∈ range nB, ∑ i ∈ range nB, th e x x_1 * (RS (tri x_2 x_4) (tri x_3 i) * (oC0 x x_2 * oC0 x_1 x_3 * (oC0 r x_4 * oC0 s i)))
    exact pl4 fun _ _ => pl4 fun _ _ => pl2 fun _ _ => pl2 fun _ _ => pl0 fun _ _ => pl0 fun _ _ => by ring
  rw [max_eq_left h, min_eq_right h, show ∀ W, Q4 nB W (thz a) (thz b) = ∑ r ∈ range nB, ∑ s ∈ range nB, thz b r s *
    ∑ p ∈ range nB, ∑ q ∈ range nB, thz a p q * W p q r s from fun W => by unfold Q4; sums, RZ]
  --> ⊢ (if a < nP then R4 (tri (pa a) (pa b)) (tri (qa a) (qa b)) + sn g * R4 (tri (pa a) (qa b)) (tri (qa a) (pa b)) else if b < nP then RE (a - nP) (pa b) (qa b) + sn g * RE (a - nP) (qa b) (pa b) else ∑ r ∈ range nB, ∑ s ∈ range nB, th (b - nP) r s * (RE (a - nP) r s + sn g * RE (a - nP) s r)) = ∑ r ∈ range nB, ∑ s ∈ range nB, thz b r s * ∑ p ∈ range nB, ∑ q ∈ range nB, thz a p q * (RM p q r s + sn g * RM p q s r)
  by_cases x : a < nP
  --> x : a < nP
  · have y := h.trans_lt x; obtain ⟨a1, a2⟩ := paB F x; obtain ⟨b1, b2⟩ := paB F y
    --> y : b < nP;  a1 : pa a < nB;  a2 : qa a < nB;  b1 : pa b < nB;  b2 : qa b < nB
    rw [if_pos x, thz_dot F y, thz_dot F x, R4_eq F a1 a2 b1 b2, R4_eq F a1 a2 b2 b1]
  --> x : ¬a < nP
  have k (r s) : ∑ p ∈ range nB, ∑ q ∈ range nB, thz a p q * (RM p q r s + sn g * RM p q s r) = RE (a - nP) r s + sn g * RE (a - nP) s r := by
    simp only [thz, x, if_false, e, mul_sum, ← sum_add_distrib]; /-> ⊢ ∑ x ∈ range nB, ∑ x_1 ∈ range nB, th (a - nP) x x_1 * (RM x x_1 r s + sn g * RM x x_1 s r) = ∑ x ∈ range nB, ∑ x_1 ∈ range nB, (th (a - nP) x x_1 * RM x x_1 r s + sn g * (th (a - nP) x x_1 * RM x x_1 s r)) -/ reorder
  simp only [k, x, if_false]; split_ifs with y
  --> y : b < nP
  --> ⊢ … = ∑ x ∈ range nB, ∑ x_1 ∈ range nB, thz b x x_1 * (RE (a - nP) x x_1 + sn g * RE (a - nP) x_1 x)
  · rw [thz_dot F y]
  --> y : ¬b < nP
  --> ⊢ … = ∑ x ∈ range nB, ∑ x_1 ∈ range nB, thz b x x_1 * (RE (a - nP) x x_1 + sn g * RE (a - nP) x_1 x)
  · simp only [thz, y, if_false]

set_option maxHeartbeats 1000000 in
lemma baz_one (χ : ℕ → NF) (m) (H G : ℕ → ℕ → ℝ)
    (hG : ∀ p q, G p q = ∑ r ∈ range m, ∑ s ∈ range m, H r s * (⟪(fpre p).1, (χ r).1⟫ * ⟪(fpre q).1, (χ s).1⟫)) :
    2 * (Q4 n Wbaz G G + ∑ p ∈ range nB, ∑ q ∈ range nB, ∑ i ∈ range 5, ∑ j ∈ range 5, Theta p q i j * (G p q * G i j)) +
      ∑ k ∈ range nK, kco k * Q4 m (fun p q r s => kint (fun r => exp (-kal k * r ^ 2)) (mu (χ p) (χ r)) (mu (χ q) (χ s))) H H ≤
    Q4 m (fun p q r s => coul (mu (χ p) (χ r)) (mu (χ q) (χ s))) H H := by
  obtain ⟨n5, nb, nu⟩ := F.2.2.2.2.2.2.2.2.2.2.2.2.2.2.2.1
  --> n5 : 5 ≤ n;  nb : n ≤ nB;  nu : nB ≤ nU
  let x (g a) := ∑ r ∈ range n, ∑ s ∈ range n, Yc g a r s * G r s
  let u (g p q) := ∑ a ∈ range nZ, x g a * thz a p q
  let t (p q) := u 0 p q + u 0 q p + (u 1 p q - u 1 q p)
  have h1 := pair_hi (χ := χ) (m := m) (fun p _ q _ r _ s _ => ⟨coul_int (mu (χ p) (χ r)) (mu (χ q) (χ s)), rfl⟩) H H
  --> h1 : HI (fun z => 1 / ‖z.1 - z.2‖ * (pf χ m H z * pf χ m H z)) (Q4 m (fun p q r s => ∫ (x : Space × Space), (fun z => 1 / ‖z.1 - z.2‖ * (↑((mu ↑(χ p)) ↑(χ r)) z.1 * ↑((mu ↑(χ q)) ↑(χ s)) z.2)) x) H H)
  have h2 := HI.sum (range nK) fun k hk => (pair_hi (χ := χ) (m := m) (fun p _ q _ r _ s _ => gk_hi (F.2.2.2.2.2.1.1 k (mem_range.1 hk)).1 (mu (χ p) (χ r)) (mu (χ q) (χ s))) H H).mul (kco k)
  --> h2 : HI (fun x => ∑ i ∈ range nK, kco i * (rexp (-kal i * ‖x.1 - x.2‖ ^ 2) * (pf χ m H x * pf χ m H x))) (∑ i ∈ range nK, kco i * Q4 m (fun p q r s => kint (fun r => rexp (-kal i * r ^ 2)) ((mu ↑(χ p)) ↑(χ r)) ((mu ↑(χ q)) ↑(χ s))) H H)
  have h3 := pair_hi (fun p a q b r c s d => RM_hi F a b c d) t t
  --> h3 : HI (fun z => Rk rco ‖z.1 - z.2‖ * (pf (fun p => fpre p) nB t z * pf (fun p => fpre p) nB t z)) (Q4 nB (fun p q r s => RM p q r s) t t)
  have h4 : HI (fun z => pf χ m H z * pf fpre nB t z) (∑ p ∈ range nB, ∑ q ∈ range nB, t p q * G p q) := by
    simp only [pf.eq_1 fpre, mul_sum]
    --> ⊢ HI (fun z => ∑ x ∈ range nB, ∑ i ∈ range nB, pf χ m H z * (t x i * (↑↑(fpre x) z.1 * ↑↑(fpre i) z.2))) …
    refine HI.sum _ fun p a => HI.sum _ fun q b => ?_
    --> p : ℕ;  a : p ∈ range nB;  q : ℕ;  b : q ∈ range nB
    --> ⊢ HI (fun z => pf χ m H z * (t p q * (↑↑(fpre p) z.1 * ↑↑(fpre q) z.2))) (t p q * G p q)
    exact ((HI.sum (range m) fun r _ => HI.sum (range m) fun s _ => ((mu (fpre p) (χ r)).hi.prod (mu (fpre q) (χ s)).hi).mul (H r s)).mul (t p q)).congr
      (fun z => by simp only [pf, mu_apply]; sums) (congr_arg _ (hG p q))
  have ae : ∀ᵐ z : Space × Space, z.2 ≠ z.1 := (Measure.ae_prod_iff_ae_ae (measurableSet_eq_fun measurable_snd measurable_fst).compl).2
    (.of_forall fun x => volume.ae_ne x)
  refine le_trans (add_le_add ?_ le_rfl) ((((h4.mul 2).sub h3).add h2).le h1 (ae.mono fun z hz => le_of_eq_of_le
    (congr_arg _ (by unfold wker; sums)) (w_le F (norm_pos_iff.2 (sub_ne_zero.2 hz.symm)) _ _)))
  --> ⊢ … ≤ 2 * ∑ p ∈ range nB, ∑ q ∈ range nB, t p q * G p q - Q4 nB (fun p q r s => RM p q r s) t t
  have s0 : sn 0 = 1 := by simp [sn]
  have s1 : sn 1 = -1 := by simp [sn]
  have r1 : Q4 nB RM t t = 2 * ∑ g ∈ range 2, Q4 nB (fun p q r s => RM p q r s + sn g * RM p q s r) (u g) (u g) := by
    have a (A B : ℕ → ℕ → ℝ) : Q4 nB RM (fun p q => A q p) B = Q4 nB RM A fun p q => B q p :=
      pl1 fun _ _ => pl0 fun _ _ => pl1 fun _ _ => pl0 fun _ _ => by rw [RM_2]
    have b (A B : ℕ → ℕ → ℝ) : Q4 nB (fun p q r s => RM p q s r) A B = Q4 nB RM A fun p q => B q p := by unfold Q4; /-> ⊢ ∑ p ∈ range nB, ∑ q ∈ range nB, ∑ r ∈ range nB, ∑ s ∈ range nB, (fun p q r s => RM p q s r) p q r s * (A p q * B r s) = ∑ p ∈ range nB, ∑ q ∈ range nB, ∑ r ∈ range nB, ∑ s ∈ range nB, RM p q r s * (A p q * (fun p q => B q p) r s) -/ sums
    have c (B) : Q4 nB RM t B = Q4 nB RM (u 0) B + Q4 nB RM (fun p q => u 0 q p) B + (Q4 nB RM (u 1) B - Q4 nB RM (fun p q => u 1 q p) B) := by
      simp only [Q4, t, ← sum_add_distrib, ← sum_sub_distrib]; /-> ⊢ ∑ x ∈ range nB, ∑ x_1 ∈ range nB, ∑ x_2 ∈ range nB, ∑ x_3 ∈ range nB, RM x x_1 x_2 x_3 * ((u 0 x x_1 + u 0 x_1 x + (u 1 x x_1 - u 1 x_1 x)) * B x_2 x_3) = ∑ x ∈ range nB, ∑ x_1 ∈ range nB, ∑ x_2 ∈ range nB, ∑ x_3 ∈ range nB, (RM x x_1 x_2 x_3 * (u 0 x x_1 * B x_2 x_3) + RM x x_1 x_2 x_3 * (u 0 x_1 x * B x_2 x_3) + (RM x x_1 x_2 x_3 * (u 1 x x_1 * B x_2 x_3) - RM x x_1 x_2 x_3 * (u 1 x_1 x * B x_2 x_3))) -/ reorder
    rw [c, a (u 0), a (u 1)]; simp only [sum_range_succ, sum_range_zero, zero_add, Q4_add, Q4_mul, b, s0, s1]
    --> ⊢ (Q4 nB RM (u 0) t + Q4 nB RM (u 0) fun p q => t q p) + (Q4 nB RM (u 1) t - Q4 nB RM (u 1) fun p q => t q p) = 2 * ((Q4 nB RM (u 0) (u 0) + 1 * Q4 nB RM (u 0) fun p q => u 0 q p) + (Q4 nB RM (u 1) (u 1) + -1 * Q4 nB RM (u 1) fun p q => u 1 q p))
    simp only [Q4, t, mul_sum, ← sum_add_distrib, ← sum_sub_distrib]; reorder
  have r2 (g) (hg : g ∈ range 2) : Q4 nB (fun p q r s => RM p q r s + sn g * RM p q s r) (u g) (u g) ≤
      Q4 n (fun p q r s => sgp g p q * sgp g r s * YRY g (tri p q) (tri r s)) G G := by
    have := gersh (E := Rdiff g) (fun a b => by simp only [Rdiff, Ru, max_comm a, min_comm a]) (F.2.2.2.2.2.2.2.2.2.2.2.2.2.2.2.2.2.2.2.1 g (mem_range.1 hg)) (x g)
    --> this : 0 ≤ qf nZ (Rdiff g) (x g)
    simp only [qf, Rdiff, sub_mul, sum_sub_distrib, sub_nonneg, RZ_eq F] at this
    --> this : ∑ x_1 ∈ range nZ, ∑ x_2 ∈ range nZ, Q4 nB (fun p q r s => RM p q r s + sn g * RM p q s r) (thz x_1) (thz x_2) * (x g x_1 * x g x_2) ≤ ∑ x_1 ∈ range nZ, ∑ x_2 ∈ range nZ, Ru g x_1 x_2 * (x g x_1 * x g x_2)
    refine le_of_eq_of_le ?_ (this.trans_eq ?_)
    --> ⊢ … = ∑ x_1 ∈ range nZ, ∑ x_2 ∈ range nZ, Q4 nB (fun p q r s => RM p q r s + sn g * RM p q s r) (thz x_1) (thz x_2) * (x g x_1 * x g x_2)
    · simp only [Q4, u, sum_mul_sum]; simp only [mul_sum, sum_mul]; exact pl4 fun _ _ => pl4 fun _ _ => by reorder
    --> ⊢ ∑ x_1 ∈ range nZ, ∑ x_2 ∈ range nZ, Ru g x_1 x_2 * (x g x_1 * x g x_2) = …
    · simp only [Q4, x, sum_mul_sum, YRY, RY, Yc]; simp only [mul_sum, sum_mul]; exact (pl4 fun _ _ => pl4 fun _ _ => by reorder).symm
  have r3 (g) (hg : g ∈ range 2) : ∑ p ∈ range nB, ∑ q ∈ range nB, u g p q * (G p q + sn g * G q p) =
      Q4 n (fun p q r s => (((if q ≤ p then 1 else 0 : ℕ) : ℝ) + if p ≤ q then sn g else 0) * Yc g (tri p q) r s) G G +
      ∑ p ∈ range nB, ∑ q ∈ range nB, ∑ i ∈ range 5, ∑ j ∈ range 5, (∑ e ∈ range nE, (th e p q + sn g * th e q p) * Yc g (nP + e) i j) * (G p q * G i j) := by
    have sw (N) (A : ℕ → ℕ → ℝ) : ∑ p ∈ range N, ∑ q ∈ range N, A p q * (G p q + sn g * G q p) = ∑ p ∈ range N, ∑ q ∈ range N, (A p q + sn g * A q p) * G p q := by
      simp only [mul_add, add_mul, sum_add_distrib]; congr 1; /-> ⊢ ∑ x ∈ range N, ∑ x_1 ∈ range N, A x x_1 * (sn g * G x_1 x) = ∑ x ∈ range N, ∑ x_1 ∈ range N, sn g * A x_1 x * G x x_1 -/ reorder
    rw [show ∑ p ∈ range nB, ∑ q ∈ range nB, u g p q * (G p q + sn g * G q p) = ∑ a ∈ range nZ, x g a * ∑ p ∈ range nB, ∑ q ∈ range nB, thz a p q * (G p q + sn g * G q p) by
      simp only [u]; sums, nZ, sum_range_add]
    --> ⊢ ∑ x_1 ∈ range nP, x g x_1 * ∑ p ∈ range nB, ∑ q ∈ range nB, thz x_1 p q * (G p q + sn g * G q p) + ∑ x_1 ∈ range nE, x g (nP + x_1) * ∑ p ∈ range nB, ∑ q ∈ range nB, thz (nP + x_1) p q * (G p q + sn g * G q p) = …
    congr 1
    --> ⊢ ∑ x_1 ∈ range nP, x g x_1 * ∑ p ∈ range nB, ∑ q ∈ range nB, thz x_1 p q * (G p q + sn g * G q p) = Q4 n (fun p q r s => (↑(if q ≤ p then 1 else 0) + if p ≤ q then sn g else 0) * Yc g (tri p q) r s) G G
    · calc _ = ∑ p ∈ range n, ∑ q ∈ range n, (if q ≤ p then x g (tri p q) else 0) * (G p q + sn g * G q p) := by
            rw [← sum_product' (range n) (range n)]; simp only [ite_mul, zero_mul, ← sum_filter]
            --> ⊢ … = ∑ a ∈ range n ×ˢ range n with a.2 ≤ a.1, x g (tri a.1 a.2) * (G a.1 a.2 + sn g * G a.2 a.1)
            refine sum_nbij' (fun a => (pa a, qa a)) (fun z => tri z.1 z.2) (fun a h => ?_) (fun z h => ?_) (fun a h => (F.2.2.2.2.2.2.2.2.2.2.2.2.2.2.2.2.2.2.1.2 a (mem_range.1 h)).2.2) (fun z h => ?_)
              fun a h => by dsimp only; /-> a : ℕ;  h : a ∈ range nP  ⊢ x g a * ∑ p ∈ range nB, ∑ q ∈ range nB, thz a p q * (G p q + sn g * G q p) = x g (tri (pa a) (qa a)) * (G (pa a) (qa a) + sn g * G (qa a) (pa a)) -/ rw [thz_dot F (mem_range.1 h), (F.2.2.2.2.2.2.2.2.2.2.2.2.2.2.2.2.2.2.1.2 a (mem_range.1 h)).2.2]
            --> a : ℕ;  h : a ∈ range nP  ⊢ (pa a, qa a) ∈ {a ∈ range n ×ˢ range n | a.2 ≤ a.1}
            all_goals simp only [mem_filter, mem_product, mem_range] at h ⊢
            --> h : a < nP  ⊢ (pa a < n ∧ qa a < n) ∧ qa a ≤ pa a
            · have := F.2.2.2.2.2.2.2.2.2.2.2.2.2.2.2.2.2.2.1.2 a h; /-> this : pa a < n ∧ qa a ≤ pa a ∧ tri (pa a) (qa a) = a -/ omega
            --> z : ℕ × ℕ;  h : (z.1 < n ∧ z.2 < n) ∧ z.2 ≤ z.1  ⊢ tri z.1 z.2 < nP
            · exact F.2.2.2.2.2.2.2.2.2.2.2.2.2.2.2.2.2.2.1.1 _ h.1.1 _ h.1.2
            --> z : ℕ × ℕ;  h : (z.1 < n ∧ z.2 < n) ∧ z.2 ≤ z.1  ⊢ (pa (tri z.1 z.2), qa (tri z.1 z.2)) = z
            · have := F.2.2.2.2.2.2.2.2.2.2.2.2.2.2.2.2.2.1 z.1 (by omega) z.2 (by omega); /-> this : pa (tri z.1 z.2) = max z.1 z.2 ∧ qa (tri z.1 z.2) = min z.1 z.2 -/ ext <;> dsimp only <;> omega
        _ = _ := by
            rw [sw]; refine pl0 fun p _ => pl0 fun q _ => ?_
            --> p : ℕ;  x✝¹ : p ∈ range n;  q : ℕ;  x✝ : q ∈ range n
            --> ⊢ (… + sn g * if p ≤ q then x g (tri q p) else 0) * G p q = ∑ r ∈ range n, ∑ s ∈ range n, … p q r s * (G p q * G r s)
            rw [tri_comm q]; trans (((if q ≤ p then 1 else 0 : ℕ) : ℝ) + if p ≤ q then sn g else 0) * G p q * x g (tri p q)
            --> ⊢ (… + sn g * if p ≤ q then x g (tri p q) else 0) * G p q = … * G p q * x g (tri p q)
            · split_ifs <;> push_cast <;> ring
            --> ⊢ … * G p q * x g (tri p q) = ∑ r ∈ range n, ∑ s ∈ range n, (fun p q r s => (↑(if q ≤ p then 1 else 0) + if p ≤ q then sn g else 0) * Yc g (tri p q) r s) p q r s * (G p q * G r s)
            · simp only [x]; /-> ⊢ … * ∑ r ∈ range n, ∑ s ∈ range n, Yc g (tri p q) r s * G r s = ∑ x ∈ range n, ∑ x_1 ∈ range n, … * Yc g (tri p q) x x_1 * (G p q * G x x_1) -/ sums
    --> ⊢ ∑ x_1 ∈ range nE, x g (nP + x_1) * ∑ p ∈ range nB, ∑ q ∈ range nB, thz (nP + x_1) p q * (G p q + sn g * G q p) = ∑ p ∈ range nB, ∑ q ∈ range nB, ∑ i ∈ range 5, ∑ j ∈ range 5, (∑ e ∈ range nE, (th e p q + sn g * th e q p) * Yc g (nP + e) i j) * (G p q * G i j)
    · simp only [sum_mul (range nE)]; refine (pl4 fun e h => ?_).symm
      --> e : ℕ;  h : e ∈ range nE
      --> ⊢ ∑ a ∈ range nB, ∑ b ∈ range nB, ∑ c ∈ range 5, ∑ d ∈ range 5, (th e a b + sn g * th e b a) * Yc g (nP + e) c d * (G a b * G c d) = x g (nP + e) * ∑ p ∈ range nB, ∑ q ∈ range nB, thz (nP + e) p q * (G p q + sn g * G q p)
      have : x g (nP + e) = ∑ r ∈ range 5, ∑ s ∈ range 5, Yc g (nP + e) r s * G r s := by
        simp only [← sum_cut n5, ite_sum_zero]; refine pl0 fun r a => pl0 fun s b => ?_
        --> r : ℕ;  a : r ∈ range n;  s : ℕ;  b : s ∈ range n
        --> ⊢ Yc g (nP + e) r s * G r s = if r < 5 then if s < 5 then Yc g (nP + e) r s * G r s else 0 else 0
        rcases F.2.2.2.2.2.2.2.2.2.2.2.2.2.2.2.2.2.2.2.2.1.1 g (mem_range.1 hg) e (mem_range.1 h) r (mem_range.1 a) s (mem_range.1 b) with k | k <;> simp [k, Yc]
      rw [this, sw]; simp only [thz, show ¬nP + e < nP by omega, if_false, Nat.add_sub_cancel_left]; /-> ⊢ … = (∑ r ∈ range 5, ∑ s ∈ range 5, Yc g (nP + e) r s * G r s) * ∑ x ∈ range nB, ∑ x_1 ∈ range nB, (th e x x_1 + sn g * th e x_1 x) * G x x_1 -/ sums
  have r4 : ∑ p ∈ range nB, ∑ q ∈ range nB, t p q * G p q = ∑ g ∈ range 2, ∑ p ∈ range nB, ∑ q ∈ range nB, u g p q * (G p q + sn g * G q p) := by
    have sw (g) : ∑ p ∈ range nB, ∑ q ∈ range nB, u g p q * (G p q + sn g * G q p) = ∑ p ∈ range nB, ∑ q ∈ range nB, (u g p q + sn g * u g q p) * G p q := by
      simp only [mul_add, add_mul, sum_add_distrib]; congr 1; /-> ⊢ ∑ x ∈ range nB, ∑ x_1 ∈ range nB, u g x x_1 * (sn g * G x_1 x) = ∑ x ∈ range nB, ∑ x_1 ∈ range nB, sn g * u g x_1 x * G x x_1 -/ reorder
    rw [sum_range_succ, sum_range_one, sw, sw, s0, s1]; simp only [t, ← sum_add_distrib]; /-> ⊢ ∑ x ∈ range nB, ∑ x_1 ∈ range nB, (u 0 x x_1 + u 0 x_1 x + (u 1 x x_1 - u 1 x_1 x)) * G x x_1 = ∑ x ∈ range nB, ∑ x_1 ∈ range nB, ((u 0 x x_1 + 1 * u 0 x_1 x) * G x x_1 + (u 1 x x_1 + -1 * u 1 x_1 x) * G x x_1) -/ reorder
  grw [r4, pl0 r3, r1, sum_le_sum r2]
  --> ⊢ … ≤ 2 * ∑ i ∈ range 2, (Q4 n (fun p q r s => (↑(if q ≤ p then 1 else 0) + if p ≤ q then sn i else 0) * Yc i (tri p q) r s) G G + ∑ p ∈ range nB, ∑ q ∈ range nB, ∑ i_1 ∈ range 5, ∑ j ∈ range 5, (∑ e ∈ range nE, (th e p q + sn i * th e q p) * Yc i (nP + e) i_1 j) * (G p q * G i_1 j)) - 2 * ∑ i ∈ range 2, Q4 n (fun p q r s => sgp i p q * sgp i r s * YRY i (tri p q) (tri r s)) G G
  rw [sum_add_distrib, ← mul_sub, add_sub_right_comm, ← sum_sub_distrib]
  --> ⊢ … ≤ 2 * (∑ x ∈ range 2, (Q4 n (fun p q r s => (↑(if q ≤ p then 1 else 0) + if p ≤ q then sn x else 0) * Yc x (tri p q) r s) G G - Q4 n (fun p q r s => sgp x p q * sgp x r s * YRY x (tri p q) (tri r s)) G G) + ∑ x ∈ range 2, ∑ p ∈ range nB, ∑ q ∈ range nB, ∑ i ∈ range 5, ∑ j ∈ range 5, (∑ e ∈ range nE, (th e p q + sn x * th e q p) * Yc x (nP + e) i j) * (G p q * G i j))
  refine le_of_eq (congr_arg _ (congr_arg₂ _ ?_ ?_))
  --> ⊢ Q4 n Wbaz G G = …
  · simp only [← Q4_sub]; simp only [Q4, Wbaz, sum_mul]; exact pl4 fun _ _ => rfl
  --> ⊢ ∑ p ∈ range nB, ∑ q ∈ range nB, ∑ i ∈ range 5, ∑ j ∈ range 5, Theta p q i j * (G p q * G i j) = ∑ x ∈ range 2, ∑ p ∈ range nB, ∑ q ∈ range nB, ∑ i ∈ range 5, ∑ j ∈ range 5, (∑ e ∈ range nE, (th e p q + sn x * th e q p) * Yc x (nP + e) i j) * (G p q * G i j)
  · simp only [Theta, sum_mul (range 2)]; /-> ⊢ ∑ x ∈ range nB, ∑ x_1 ∈ range nB, ∑ x_2 ∈ range 5, ∑ j ∈ range 5, ∑ i ∈ range 2, (∑ e ∈ range nE, (th e x x_1 + sn i * th e x_1 x) * Yc i (nP + e) x_2 j) * (G x x_1 * G x_2 j) = … -/ exact pl4 fun _ _ => rfl

lemma pre_close {χ m} (ho : ON χ m) (hm : nU ≤ m) (he : ∀ p < nU, χ p = φo p) (H G : ℕ → ℕ → ℝ)
    (hG : ∀ p q, G p q = ∑ r ∈ range m, ∑ s ∈ range m, H r s * (⟪(fpre p).1, (χ r).1⟫ * ⟪(fpre q).1, (χ s).1⟫)) {a b} (ha : a ≤ nB) (hb : b ≤ nB) (W : ℕ → ℕ → ℕ → ℕ → ℝ) :
    ∑ p ∈ range a, ∑ q ∈ range a, ∑ r ∈ range b, ∑ s ∈ range b, W p q r s * (H p q * H r s) ≤
    ∑ p ∈ range a, ∑ q ∈ range a, ∑ r ∈ range b, ∑ s ∈ range b, W p q r s * (G p q * G r s) +
      (∑ p ∈ range a, ∑ q ∈ range a, ∑ r ∈ range b, ∑ s ∈ range b, |W p q r s|) * (5 * par 4 * ∑ p ∈ range m, ∑ q ∈ range m, H p q * H p q) := by
  obtain ⟨-, d0, d1, D⟩ := F.2.2.2.2.2.2.2.2.2.2.2.2.2.2.2.2.2.2.2.2.1
  --> d0 : 0 < par 4;  d1 : par 4 < 1e-2
  --> D : ∀ p < nB, (∀ j < nU, j < nB ∨ oC0 p j = 0) ∧ ∑ k ∈ range nU, ∑ l ∈ range nU, oS k l * ((de p k - oN p k) * (de p l - oN p l)) ≤ par 4 ^ 2
  have nu := F.2.2.2.2.2.2.2.2.2.2.2.2.2.2.2.1.2.2
  --> nu : nB ≤ nU
  obtain ⟨N, N0, hN⟩ : ∃ N ≥ 0, ∑ p ∈ range m, ∑ q ∈ range m, H p q * H p q = N ^ 2 :=
    ⟨_, sqrt_nonneg _, (sq_sqrt (sum_nonneg fun _ _ => sum_nonneg fun _ _ => mul_self_nonneg _)).symm⟩
  have cs {u v : ℕ → ℝ} {x y : ℝ} (x0 : 0 ≤ x) (y0 : 0 ≤ y) (hu : ∑ r ∈ range m, u r ^ 2 ≤ x ^ 2) (hv : ∑ r ∈ range m, v r ^ 2 ≤ y ^ 2) :
      |∑ r ∈ range m, ∑ s ∈ range m, H r s * (u r * v s)| ≤ N * (x * y) := by
    have := sum_mul_sq_le_sq_mul_sq (range m ×ˢ range m) (fun z => H z.1 z.2) fun z => u z.1 * v z.2
    --> this : (∑ i ∈ range m ×ˢ range m, H i.1 i.2 * (u i.1 * v i.2)) ^ 2 ≤ (∑ i ∈ range m ×ˢ range m, H i.1 i.2 ^ 2) * ∑ i ∈ range m ×ˢ range m, (u i.1 * v i.2) ^ 2
    simp only [sum_product, mul_pow, ← sum_mul_sum, sq (H _ _), hN] at this
    --> this : (∑ x ∈ range m, ∑ x_1 ∈ range m, H x x_1 * (u x * v x_1)) ^ 2 ≤ N ^ 2 * ((∑ i ∈ range m, u i ^ 2) * ∑ j ∈ range m, v j ^ 2)
    refine abs_le_of_sq_le_sq (this.trans ?_) (by positivity)
    --> ⊢ N ^ 2 * ((∑ i ∈ range m, u i ^ 2) * ∑ j ∈ range m, v j ^ 2) ≤ (N * (x * y)) ^ 2
    rw [mul_pow, mul_pow]; /-> ⊢ N ^ 2 * ((∑ i ∈ range m, u i ^ 2) * ∑ j ∈ range m, v j ^ 2) ≤ N ^ 2 * (x ^ 2 * y ^ 2) -/ exact mul_le_mul_of_nonneg_left (mul_le_mul hu hv (by positivity) (by positivity)) (by positivity)
  have e1 {p} (h : p < nB) : ∑ r ∈ range m, dl p r ^ 2 ≤ 1 ^ 2 := by simp [dl, show p < m by omega]
  have e2 {p} (h : p < nB) : ∑ r ∈ range m, (⟪(fpre p).1, (χ r).1⟫ - dl p r) ^ 2 ≤ par 4 ^ 2 := by
    have x : fpre p - χ p = lc (fun k => lc ga nU (oC0 k)) nU fun k => de p k - oN p k := by
      rw [lc.eq_1 (fun k => lc ga nU (oC0 k))]; simp only [sub_smul, sum_sub_distrib]; congr 1
      --> ⊢ fpre p = ∑ x ∈ range nU, de p x • lc ga nU (oC0 x)
      · simp only [de, ite_smul, one_smul, zero_smul, sum_ite_eq, mem_range.2 (h.trans_le nu), if_true]
        --> ⊢ fpre p = lc ga nU (oC0 p)
        rw [fpre, lc, lc, ← sum_cut nu]; refine pl0 fun j hj => ?_
        --> j : ℕ;  hj : j ∈ range nU  ⊢ (if j < nB then oC0 p j • ga j else 0) = oC0 p j • ga j
        rcases (D p h).1 j (mem_range.1 hj) with k | k <;> simp [k]
      --> ⊢ χ p = ∑ x ∈ range nU, oN p x • lc ga nU (oC0 x)
      · simp only [he p (by omega), φo, lc, oC, smul_sum, sum_smul, smul_smul]; /-> ⊢ ∑ p_1 ∈ range nU, ∑ i ∈ range nU, (oN p i * oC0 i p_1) • ga p_1 = ∑ x ∈ range nU, ∑ x_1 ∈ range nU, (oN p x * oC0 x x_1) • ga x_1 -/ exact sum_comm
    refine le_of_eq_of_le (pl0 fun r hr => ?_) ((bessel ho (fpre p - χ p).1).trans (le_of_eq_of_le ?_ (D p h).2))
    --> r : ℕ;  hr : r ∈ range m  ⊢ (⟪↑(fpre p), ↑(χ r)⟫ - dl p r) ^ 2 = ⟪↑(χ r), ↑(fpre p - χ p)⟫ ^ 2
    · rw [← ho p (by omega) r (mem_range.1 hr), ← inner_sub_left, real_inner_comm]; /-> ⊢ ⟪↑(χ r), ↑(fpre p) - ↑(χ p)⟫ ^ 2 = ⟪↑(χ r), ↑(fpre p - χ p)⟫ ^ 2 -/ rfl
    --> ⊢ ⟪↑(fpre p - χ p), ↑(fpre p - χ p)⟫ = ∑ k ∈ range nU, ∑ l ∈ range nU, oS k l * ((de p k - oN p k) * (de p l - oN p l))
    · rw [x, inner_tot, lc_lin]; refine pl0 fun k _ => pl0 fun l _ => congr_arg (· * _) ?_
      --> k : ℕ;  x✝¹ : k ∈ range nU;  l : ℕ;  x✝ : l ∈ range nU
      --> ⊢ (fun i j => tot ((mu ↑(lc ga nU (oC0 i))) ↑(lc ga nU (oC0 j)))) k l = oS k l
      simp only [← inner_tot]; simp only [oS, lc_val, oS1, sum_inner, real_inner_smul_left]; simp only [inner_sum, inner_smul_right]
      --> ⊢ ∑ x ∈ range nU, oC0 k x * ∑ x_1 ∈ range nU, oC0 l x_1 * ⟪↑(ga x), ↑(ga x_1)⟫ = ∑ k_1 ∈ range nU, oC0 k k_1 * ∑ j ∈ range nU, oC0 l j * ov k_1 j
      exact pl0 fun k a => congr_arg _ (pl0 fun l b => by rw [ga_ip (epU F (mem_range.1 a)) (epU F (mem_range.1 b))])
  have key {p q} (a : p < nB) (b : q < nB) : |H p q| ≤ N ∧ |G p q - H p q| ≤ 2.01 * par 4 * N := by
    have x : ∑ r ∈ range m, ∑ s ∈ range m, H r s * (dl p r * dl q s) = H p q := by simp [dl, show p < m by omega, show q < m by omega]
    refine ⟨by simpa only [x, mul_one] using cs zero_le_one zero_le_one (e1 a) (e1 b), le_of_eq_of_le (congr_arg _ ?_) ((abs_add_three _ _ _).trans ((add_le_add_three
      (cs zero_le_one d0.le (e1 a) (e2 b)) (cs d0.le zero_le_one (e2 a) (e1 b)) (cs d0.le d0.le (e2 a) (e2 b))).trans (by nlinarith [mul_nonneg N0 d0.le])))⟩
    --> ⊢ G p q - H p q = ∑ r ∈ range m, ∑ s ∈ range m, H r s * (dl p r * (⟪↑(fpre q), ↑(χ s)⟫ - dl q s)) + ∑ r ∈ range m, ∑ s ∈ range m, H r s * ((⟪↑(fpre p), ↑(χ r)⟫ - dl p r) * dl q s) + ∑ r ∈ range m, ∑ s ∈ range m, H r s * ((⟪↑(fpre p), ↑(χ r)⟫ - dl p r) * (⟪↑(fpre q), ↑(χ s)⟫ - dl q s))
    rw [hG, ← x]; simp only [← sum_add_distrib, ← sum_sub_distrib]; /-> ⊢ ∑ x ∈ range m, ∑ x_1 ∈ range m, (H x x_1 * (⟪↑(fpre p), ↑(χ x)⟫ * ⟪↑(fpre q), ↑(χ x_1)⟫) - H x x_1 * (dl p x * dl q x_1)) = ∑ x ∈ range m, ∑ x_1 ∈ range m, (H x x_1 * (dl p x * (⟪↑(fpre q), ↑(χ x_1)⟫ - dl q x_1)) + H x x_1 * ((⟪↑(fpre p), ↑(χ x)⟫ - dl p x) * dl q x_1) + H x x_1 * ((⟪↑(fpre p), ↑(χ x)⟫ - dl p x) * (⟪↑(fpre q), ↑(χ x_1)⟫ - dl q x_1))) -/ reorder
  rw [hN]; simp only [sum_mul, ← sum_add_distrib]
  --> ⊢ … ≤ ∑ x ∈ range a, ∑ x_1 ∈ range a, ∑ x_2 ∈ range b, ∑ x_3 ∈ range b, (W x x_1 x_2 x_3 * (G x x_1 * G x_2 x_3) + |W x x_1 x_2 x_3| * (5 * par 4 * N ^ 2))
  refine sum_le_sum fun p h1 => sum_le_sum fun q h2 => sum_le_sum fun r h3 => sum_le_sum fun s h4 => ?_
  --> p : ℕ;  h1 : p ∈ range a;  q : ℕ;  h2 : q ∈ range a;  r : ℕ;  h3 : r ∈ range b;  s : ℕ
  --> h4 : s ∈ range b
  --> ⊢ W p q r s * (H p q * H r s) ≤ W p q r s * (G p q * G r s) + |W p q r s| * (5 * par 4 * N ^ 2)
  rw [mem_range] at h1 h2 h3 h4
  --> h1 : p < a;  h2 : q < a;  h3 : r < b;  h4 : s < b
  obtain ⟨a1, a2⟩ := key (h1.trans_le ha) (h2.trans_le ha); obtain ⟨b1, b2⟩ := key (h3.trans_le hb) (h4.trans_le hb)
  --> a1 : |H p q| ≤ N;  a2 : |G p q - H p q| ≤ 2.01 * par 4 * N;  b1 : |H r s| ≤ N
  --> b2 : |G r s - H r s| ≤ 2.01 * par 4 * N
  have : |G p q * G r s - H p q * H r s| ≤ 5 * par 4 * N ^ 2 := by
    rw [show G p q * G r s - H p q * H r s = H p q * (G r s - H r s) + (G p q - H p q) * H r s + (G p q - H p q) * (G r s - H r s) by ring]
    --> ⊢ |H p q * (G r s - H r s) + (G p q - H p q) * H r s + (G p q - H p q) * (G r s - H r s)| ≤ 5 * par 4 * N ^ 2
    refine (abs_add_three _ _ _).trans ?_
    --> ⊢ |H p q * (G r s - H r s)| + |(G p q - H p q) * H r s| + |(G p q - H p q) * (G r s - H r s)| ≤ 5 * par 4 * N ^ 2
    simp only [abs_mul]
    --> ⊢ |H p q| * |G r s - H r s| + |G p q - H p q| * |H r s| + |G p q - H p q| * |G r s - H r s| ≤ 5 * par 4 * N ^ 2
    calc _ ≤ N * (2.01 * par 4 * N) + 2.01 * par 4 * N * N + 2.01 * par 4 * N * (2.01 * par 4 * N) := by gcongr
      _ ≤ _ := by nlinarith [mul_nonneg d0.le (sq_nonneg N)]
  have := neg_le_of_abs_le ((abs_mul (W p q r s) _).trans_le (mul_le_mul_of_nonneg_left this (abs_nonneg _)))
  --> this : -(|W p q r s| * (5 * par 4 * N ^ 2)) ≤ W p q r s * (G p q * G r s - H p q * H r s)
  linarith

omit F in
lemma T2_cut {a b N} (ha : a ≤ N) (hb : b ≤ N) (Φ) (W : ℕ → ℕ → ℕ → ℕ → ℝ) : T2 N Φ (fun p q r s => if p < a ∧ q < a ∧ r < b ∧ s < b then W p q r s else 0) =
    ∑ p ∈ range a, ∑ q ∈ range a, ∑ r ∈ range b, ∑ s ∈ range b, W p q r s * g2 Φ p q r s := by
  simp only [T2, ite_and, ite_mul, zero_mul, sum_ite_irrel, sum_const_zero, sum_cut ha, sum_cut hb]

lemma baz_all {χ m} (ho : ON χ m) (hm : nU ≤ m) (he : ∀ p < nU, χ p = φo p) {Φ} (hN : HasN m 10 Φ) {d} (h2 : d < 2) :
    T2 n Φ Wbaz + T2 n Φ (fun p q r s => if r < 5 ∧ s < 5 then Res d p q r s else 0) - T2 n Φ (fun p q r s => if p < 5 ∧ q < 5 ∧ r < 5 ∧ s < 5 then Cost d p q r s else 0) -
      T1 nB Φ (Eps d) - 450 * par 4 * Sabs * ⟪Φ, Φ⟫ - 4 * (∑ p ∈ range nB, ∑ q ∈ range nB, ∑ i ∈ range 5, ∑ j ∈ range 5, if p < n ∧ q < n then 0 else |Res d p q i j|) * ⟪Φ, Φ⟫ +
      1 / 2 * ∑ k ∈ range nK, kco k * T2 m Φ (fun p q r s => kint (fun r => exp (-kal k * r ^ 2)) (mu (χ p) (χ r)) (mu (χ q) (χ s))) ≤
    1 / 2 * T2 m Φ fun p q r s => coul (mu (χ p) (χ r)) (mu (χ q) (χ s)) := by
  obtain ⟨n5, nb, nu⟩ := F.2.2.2.2.2.2.2.2.2.2.2.2.2.2.2.1
  --> n5 : 5 ≤ n;  nb : n ≤ nB;  nu : nB ≤ nU
  obtain ⟨ι, _, G, -, e⟩ := g2_rep m Φ
  --> ι : Type;  w✝ : Fintype ι;  G : ι → ℕ → ℕ → ℝ
  --> e : ∀ p < m, ∀ q < m, ∀ r < m, ∀ s < m, g2 Φ p q r s = ∑ k, G k p q * G k r s
  have one (H : ℕ → ℕ → ℝ) : 2 * (Q4 n Wbaz H H + ∑ p ∈ range nB, ∑ q ∈ range nB, ∑ i ∈ range 5, ∑ j ∈ range 5, Theta p q i j * (H p q * H i j)) +
      ∑ k ∈ range nK, kco k * Q4 m (fun p q r s => kint (fun r => exp (-kal k * r ^ 2)) (mu (χ p) (χ r)) (mu (χ q) (χ s))) H H ≤
      Q4 m (fun p q r s => coul (mu (χ p) (χ r)) (mu (χ q) (χ s))) H H + 10 * par 4 * Sabs * ∑ p ∈ range m, ∑ q ∈ range m, H p q * H p q := by
    have a := baz_one F χ m H _ fun _ _ => rfl
    have b := pre_close F ho hm he H _ (fun _ _ => rfl) nb nb Wbaz
    have c := pre_close F ho hm he H _ (fun _ _ => rfl) le_rfl (n5.trans nb) Theta
    rw [Q4.eq_1 n] at a ⊢; rw [Sabs]; /-> ⊢ 2 * (∑ p ∈ range n, ∑ q ∈ range n, ∑ r ∈ range n, ∑ s ∈ range n, Wbaz p q r s * (H p q * H r s) + …) + … ≤ … + 10 * par 4 * (∑ p ∈ range n, ∑ q ∈ range n, ∑ r ∈ range n, ∑ s ∈ range n, |Wbaz p q r s| + ∑ p ∈ range nB, ∑ q ∈ range nB, ∑ i ∈ range 5, ∑ j ∈ range 5, |Theta p q i j|) * … -/ linear_combination a + 2 * b + 2 * c
  have tr : ∑ k, ∑ p ∈ range m, ∑ q ∈ range m, G k p q * G k p q = 9 * (10 * ⟪Φ, Φ⟫) := by
    rw [← tr_g1 hN, mul_sum]; refine pl1 fun p a => ?_
    --> p : ℕ;  a : p ∈ range m  ⊢ ∑ a, ∑ q ∈ range m, G a p q * G a p q = 9 * g1 Φ p p
    rw [mem_range] at a; rw [← tr_g2 hN p a]; /-> a : p < m  ⊢ ∑ a, ∑ q ∈ range m, G a p q * G a p q = ∑ b ∈ range m, g2 Φ p b p b -/ exact pl1 fun q b => (e p a q (mem_range.1 b) p a q (mem_range.1 b)).symm
  have a := sum_le_sum (s := univ) fun k _ => one (G k)
  have t {N} (h : N ≤ m) (W) : ∑ k, Q4 N W (G k) (G k) = T2 N Φ W := (rep4 e h h W).symm
  rw [sum_add_distrib, sum_comm] at a
  simp only [← mul_sum, sum_add_distrib, t le_rfl, t (N := n) (by omega), tr] at a
  --> a : (2 * (T2 n Φ Wbaz + ∑ x, ∑ p ∈ range nB, ∑ q ∈ range nB, ∑ i ∈ range 5, ∑ j ∈ range 5, Theta p q i j * (G x p q * G x i j)) + ∑ x ∈ range nK, kco x * T2 m Φ fun p q r s => kint (fun r => rexp (-kal x * r ^ 2)) ((mu ↑(χ p)) ↑(χ r)) ((mu ↑(χ q)) ↑(χ s))) ≤ (T2 m Φ fun p q r s => coul ((mu ↑(χ p)) ↑(χ r)) ((mu ↑(χ q)) ↑(χ s))) + 10 * par 4 * Sabs * (9 * (10 * ⟪Φ, Φ⟫))
  rw [← rep4 e (by omega) (by omega)] at a
  --> a : (2 * (T2 n Φ Wbaz + ∑ p ∈ range nB, ∑ q ∈ range nB, ∑ r ∈ range 5, ∑ s ∈ range 5, Theta p q r s * g2 Φ p q r s) + …) ≤ …
  have b := sum_nonneg fun x (hx : x ∈ range nX) => cubic_pos nB Φ (chi d x) (tu d x) (om d x) (F.2.2.2.2.2.2.2.2.2.2.2.2.2.2.2.2.2.2.2.2.2.1 d h2 x (mem_range.1 hx))
  --> b : 0 ≤ ∑ i ∈ range nX, (((T1 nB Φ fun p q => chi d i p * chi d i q + (4 * ∑ i_1 ∈ range 5, ∑ j ∈ range 5, om d i i_1 j) * ∑ i_1 ∈ range 5, ∑ j ∈ range 5, tu d i i_1 j p * tu d i i_1 j q / om d i i_1 j) + 2 * TA nB Φ fun p q i_1 j => chi d i p * tu d i i_1 j q) + T2 5 Φ fun i_1 j k l => ∑ q ∈ range nB, tu d i i_1 j q * tu d i k l q)
  rw [sum_add_distrib, sum_add_distrib, ← T1_sum, ← T2_sum, ← mul_sum] at b
  --> b : 0 ≤ ((T1 nB Φ fun p q => ∑ i ∈ range nX, (chi d i p * chi d i q + …)) + 2 * ∑ i ∈ range nX, …) + T2 5 Φ fun p q r s => ∑ i ∈ range nX, ∑ q_1 ∈ range nB, tu d i p q q_1 * tu d i r s q_1
  have c1 : ∑ x ∈ range nX, TA nB Φ (fun p q i j => chi d x p * tu d x i j q) = TA nB Φ (Src d) := by simp only [TA, Src]; /-> ⊢ ∑ x ∈ range nX, ∑ x_1 ∈ range nB, ∑ x_2 ∈ range nB, ∑ x_3 ∈ range 5, ∑ x_4 ∈ range 5, chi d x x_1 * tu d x x_3 x_4 x_2 * g2 Φ x_1 x_2 x_3 x_4 = ∑ p ∈ range nB, ∑ q ∈ range nB, ∑ i ∈ range 5, ∑ j ∈ range 5, (∑ x ∈ range nX, chi d x p * tu d x i j q) * g2 Φ p q i j -/ sums
  have c2 : TA nB Φ (fun p q i j => Src d q p j i) = TA nB Φ (Src d) := pl1 fun _ _ => pl0 fun _ _ => pl1 fun _ _ => pl0 fun _ _ => by rw [g2_swap]
  have c3 : TA nB Φ (Res d) = TA nB Φ Theta - TA nB Φ (Src d) - TA nB Φ fun p q i j => Src d q p j i := by simp only [TA, Res, sub_mul, sum_sub_distrib]
  have c4 : T2 n Φ (fun p q r s => if r < 5 ∧ s < 5 then Res d p q r s else 0) = TA nB Φ fun p q i j => if p < n ∧ q < n then Res d p q i j else 0 := by
    simp only [T2, TA, ite_and, ite_mul, zero_mul, sum_ite_irrel, sum_const_zero, sum_cut n5, sum_cut nb]
  have c5 : TA nB Φ (fun p q i j => if p < n ∧ q < n then Res d p q i j else 0) - 4 * (∑ p ∈ range nB, ∑ q ∈ range nB, ∑ i ∈ range 5, ∑ j ∈ range 5,
      if p < n ∧ q < n then 0 else |Res d p q i j|) * ⟪Φ, Φ⟫ ≤ TA nB Φ (Res d) := by
    simp only [TA, mul_sum, sum_mul, ← sum_sub_distrib]
    --> ⊢ ∑ x ∈ range nB, ∑ x_1 ∈ range nB, ∑ x_2 ∈ range 5, ∑ x_3 ∈ range 5, ((if x < n ∧ x_1 < n then Res d x x_1 x_2 x_3 else 0) * g2 Φ x x_1 x_2 x_3 - (4 * if x < n ∧ x_1 < n then 0 else |Res d x x_1 x_2 x_3|) * ⟪Φ, Φ⟫) ≤ ∑ p ∈ range nB, ∑ q ∈ range nB, ∑ i ∈ range 5, ∑ j ∈ range 5, Res d p q i j * g2 Φ p q i j
    refine sum_le_sum fun p _ => sum_le_sum fun q _ => sum_le_sum fun i _ => sum_le_sum fun j _ => ?_
    --> p : ℕ;  x✝³ : p ∈ range nB;  q : ℕ;  x✝² : q ∈ range nB;  i : ℕ;  x✝¹ : i ∈ range 5;  j : ℕ
    --> x✝ : j ∈ range 5
    --> ⊢ (if p < n ∧ q < n then Res d p q i j else 0) * g2 Φ p q i j - (4 * if p < n ∧ q < n then 0 else |Res d p q i j|) * ⟪Φ, Φ⟫ ≤ Res d p q i j * g2 Φ p q i j
    have := neg_le_of_abs_le ((abs_mul (Res d p q i j) _).trans_le (mul_le_mul_of_nonneg_left (g2_abs Φ p q i j) (abs_nonneg _)))
    --> this : -(|Res d p q i j| * (4 * ⟪Φ, Φ⟫)) ≤ Res d p q i j * g2 Φ p q i j
    split_ifs <;> linarith
  rw [T2_cut n5 n5, ← T2.eq_1]; rw [← TA.eq_1] at a
  --> a : (2 * (T2 n Φ Wbaz + TA nB Φ Theta) + …) ≤ …
  --> ⊢ (… - T2 5 Φ (Cost d) - T1 nB Φ (Eps d) - 450 * par 4 * Sabs * ⟪Φ, Φ⟫ - … + …) ≤ …
  change 0 ≤ T1 nB Φ (Eps d) + _ + T2 5 Φ (Cost d) at b
  --> b : 0 ≤ (T1 nB Φ (Eps d) + …) + T2 5 Φ (Cost d)
  linarith

/-! ## The long-range repulsion -/
omit F in
def yc (k p q : ℕ) : ℝ := if p < n ∧ q < n then yy k p q else 0
lemma w_all {χ m} (ho : ON χ m) (hm : nU ≤ m) {Φ} (hN : HasN m 10 Φ) :
    T1 m Φ (fun p q => ∑ k ∈ range nH, qh k * ⟪(ga (nU + k)).1, mu (χ p) (χ q)⟫ - ∑ k ∈ range nY, ∑ b ∈ range m, yc k b p * ⟪(ga (nU + k)).1, mu (χ b) (χ q)⟫) -
      Ehar * ⟪Φ, Φ⟫ - 1 / 2 * GZ n Φ ZY ≤
    1 / 2 * ∑ k ∈ range nK, kco k * T2 m Φ (fun p q r s => kint (fun r => exp (-kal k * r ^ 2)) (mu (χ p) (χ r)) (mu (χ q) (χ s))) := by
  let O (k) := qh k • Φ - if k < nY then Eop n Φ (yy k) else 0
  let f (k p q) := ⟪(ga (nU + k)).1, mu (χ p) (χ q)⟫
  have h := sum_nonneg fun j (hj : j ∈ range nK) => mul_nonneg (F.2.2.2.2.2.1.1 j (mem_range.1 hj)).2.le
    (gauss_pos hN ho (F.2.2.2.2.2.1.1 j (mem_range.1 hj)).1 nH (fun k => V3 (cx (nU + k))) fun k => (dl (yk k) j / kco j) • O k)
  --> h : 0 ≤ ∑ i ∈ range nK, kco i * ((T2 m Φ fun p q r s => kint (fun r => rexp (-kal i * r ^ 2)) ((mu ↑(χ p)) ↑(χ r)) ((mu ↑(χ q)) ↑(χ s))) + 10 * ⟪Φ, Φ⟫ - 2 * ∑ k ∈ range nH, ⟪Eop m Φ fun p q => gw (kal i) (V3 (cx (nU + k))) ((mu ↑(χ p)) ↑(χ q)), (dl (yk k) i / kco i) • O k⟫ + ∑ k ∈ range nH, ∑ l ∈ range nH, gs (kal i) (V3 (cx (nU + l))) (V3 (cx (nU + k))) * ⟪(dl (yk k) i / kco i) • O k, (dl (yk l) i / kco i) • O l⟫)
  simp only [mul_add, mul_sub, sum_add_distrib, sum_sub_distrib, ← sum_mul] at h
  have a : ∑ j ∈ range nK, kco j * (2 * ∑ k ∈ range nH, ⟪Eop m Φ fun p q => gw (kal j) (V3 (cx (nU + k))) (mu (χ p) (χ q)), (dl (yk k) j / kco j) • O k⟫) =
      2 * ∑ k ∈ range nH, ⟪O k, Eop m Φ (f k)⟫ := by
    simp only [mul_sum]; refine pl1 fun k hk => ?_
    --> k : ℕ;  hk : k ∈ range nH
    --> ⊢ ∑ a ∈ range nK, kco a * (2 * ⟪Eop m Φ fun p q => gw (kal a) (V3 (cx (nU + k))) ((mu ↑(χ p)) ↑(χ q)), (dl (yk k) a / kco a) • O k⟫) = 2 * ⟪O k, Eop m Φ (f k)⟫
    obtain ⟨x, y⟩ := F.2.2.2.2.2.2.2.2.1 k (mem_range.1 hk); obtain ⟨u, v⟩ := F.2.2.2.2.2.1.1 _ x
    --> x : yk k < nK;  y : ex (nU + k) = kal (yk k);  u : 0 < kal (yk k);  v : 0 < kco (yk k)
    rw [sum_eq_single_of_mem _ (mem_range.2 x) fun j _ h => by simp [dl, h.symm], inner_smul_right, real_inner_comm, dl_self]
    --> ⊢ kco (yk k) * (2 * (1 / kco (yk k) * ⟪O k, Eop m Φ fun p q => gw (kal (yk k)) (V3 (cx (nU + k))) ((mu ↑(χ p)) ↑(χ q))⟫)) = 2 * ⟪O k, Eop m Φ (f k)⟫
    simp only [gw_eq u, f, ga, y]; /-> ⊢ kco (yk k) * (2 * (1 / kco (yk k) * ⟪O k, Eop m Φ fun p q => ⟪↑(GG (kal (yk k)) (V3 (cx (nU + k)))), (mu ↑(χ p)) ↑(χ q)⟫⟫)) = 2 * ⟪O k, Eop m Φ fun p q => ⟪↑(GG (kal (yk k)) (V3 (cx (nU + k)))), (mu ↑(χ p)) ↑(χ q)⟫⟫ -/ field_simp
  have b : ∑ j ∈ range nK, kco j * ∑ k ∈ range nH, ∑ l ∈ range nH, gs (kal j) (V3 (cx (nU + l))) (V3 (cx (nU + k))) *
      ⟪(dl (yk k) j / kco j) • O k, (dl (yk l) j / kco j) • O l⟫ = ∑ k ∈ range nH, ∑ l ∈ range nH, KH k l * ⟪O k, O l⟫ := by
    simp only [mul_sum]; refine pl1 fun k hk => pl1 fun l _ => ?_
    --> k : ℕ;  hk : k ∈ range nH;  l : ℕ;  x✝ : l ∈ range nH
    --> ⊢ ∑ a ∈ range nK, kco a * (gs (kal a) (V3 (cx (nU + l))) (V3 (cx (nU + k))) * ⟪(dl (yk k) a / kco a) • O k, (dl (yk l) a / kco a) • O l⟫) = KH k l * ⟪O k, O l⟫
    obtain ⟨x, y⟩ := F.2.2.2.2.2.2.2.2.1 k (mem_range.1 hk); obtain ⟨u, v⟩ := F.2.2.2.2.2.1.1 _ x
    --> x : yk k < nK;  y : ex (nU + k) = kal (yk k);  u : 0 < kal (yk k);  v : 0 < kco (yk k)
    rw [sum_eq_single_of_mem _ (mem_range.2 x) fun j _ h => by simp [dl, h.symm], inner_smul_right, real_inner_smul_left, dl_self, gs, V3_dist, KH, dG, y, dl]
    --> ⊢ kco (yk k) * (rexp (-kal (yk k) * sq3 (cx (nU + k) 0 - cx (nU + l) 0) (cx (nU + k) 1 - cx (nU + l) 1) (cx (nU + k) 2 - cx (nU + l) 2)) * ((if yk l = yk k then 1 else 0) / kco (yk k) * (1 / kco (yk k) * ⟪O k, O l⟫))) = (if yk l = yk k then rexp (-kal (yk k) * sq3 (cx (nU + k) 0 - cx (nU + l) 0) (cx (nU + k) 1 - cx (nU + l) 1) (cx (nU + k) 2 - cx (nU + l) 2)) / kco (yk k) else 0) * ⟪O k, O l⟫
    split_ifs; field_simp; /-> h✝ : ¬yk l = yk k  ⊢ kco (yk k) * (… * (0 / kco (yk k) * (1 / kco (yk k) * ⟪O k, O l⟫))) = 0 * ⟪O k, O l⟫ -/ simp
  have ya (k p q) : yy k q p = -yy k p q := by simp [yy]
  have c (k) : ⟪O k, Eop m Φ (f k)⟫ = qh k * T1 m Φ (f k) - if k < nY then ∑ b ∈ range m, T1 m Φ (fun p q => yc k b p * f k b q) else 0 := by
    rw [inner_sub_left, real_inner_smul_left, Eop_one]; split_ifs; swap; /-> h✝ : ¬k < nY  ⊢ qh k * T1 m Φ (f k) - ⟪0, Eop m Φ (f k)⟫ = qh k * T1 m Φ (f k) - 0 -/ simp
    --> h✝ : k < nY  ⊢ qh k * T1 m Φ (f k) - ⟪Eop n Φ (yy k), Eop m Φ (f k)⟫ = qh k * T1 m Φ (f k) - …
    rw [← Eop_as m Φ (A := yc k) (fun p q => by simp only [yc, and_comm (a := q < n)]; rw [ya]; split_ifs <;> simp) fun p q => by simp only [f, mu_comm],
      Eop_cut n Φ (by have := F.2.2.2.2.2.2.2.2.2.2.2.2.2.2.2.1; omega) (A := yc k) fun p q h => if_neg h]
    --> ⊢ qh k * T1 m Φ (f k) - ⟪Eop n Φ (yy k), Eop m Φ (f k)⟫ = qh k * T1 m Φ (f k) - ⟪Eop n Φ (yc k), Eop m Φ (f k)⟫
    congr 2; /-> ⊢ Eop n Φ (yy k) = Eop n Φ (yc k) -/ exact pl0 fun p a => pl0 fun q b => by rw [yc, if_pos ⟨mem_range.1 a, mem_range.1 b⟩]
  have d (k l) : ⟪O k, O l⟫ = qh k * qh l * ⟪Φ, Φ⟫ + if k < nY then if l < nY then ⟪Eop n Φ (yy k), Eop n Φ (yy l)⟫ else 0 else 0 := by
    have z (k) : ⟪Φ, Eop n Φ (yy k)⟫ = 0 := (Eop_one ..).trans (T1_anti _ _ (ya k))
    have z' (k) := (real_inner_comm ..).trans (z k)
    --> z' : ∀ (k : ℕ), ⟪Eop n Φ (yy k), Φ⟫ = 0
    simp only [O]; /-> ⊢ ⟪qh k • Φ - if k < nY then Eop n Φ (yy k) else 0, qh l • Φ - if l < nY then Eop n Φ (yy l) else 0⟫ = … -/ split_ifs <;> simp only [inner_sub_left, inner_sub_right, real_inner_smul_left, inner_smul_right, z, z', sub_zero] <;> ring
  have e : ∑ k ∈ range nY, ∑ l ∈ range nY, KH k l * ⟪Eop n Φ (yy k), Eop n Φ (yy l)⟫ = GZ n Φ ZY := by
    have this (p q r s) : ZY p q r s = ∑ k ∈ range nY, ∑ l ∈ range nY, KH k l * (yy k p q * yy l r s) := by simp only [ZY, Ky]; /-> ⊢ ∑ k ∈ range nY, yy k p q * ∑ l ∈ range nY, KH k l * yy l r s = … -/ sums
    simp only [Eop_ip, GZ, this, T1_sum, T2_sum, T1_mul, T2_mul, mul_add, sum_add_distrib]; congr 1; /-> ⊢ (∑ x ∈ range nY, ∑ x_1 ∈ range nY, KH x x_1 * ∑ x_2 ∈ range n, T1 n Φ fun p q => yy x x_2 p * yy x_1 x_2 q) = ∑ x ∈ range n, ∑ x_1 ∈ range nY, ∑ x_2 ∈ range nY, KH x_1 x_2 * T1 n Φ fun p q => yy x_1 x p * yy x_2 x q -/ sums
  rw [a, b] at h
  --> h : 0 ≤ (∑ x ∈ range nK, kco x * T2 m Φ fun p q r s => kint (fun r => rexp (-kal x * r ^ 2)) ((mu ↑(χ p)) ↑(χ r)) ((mu ↑(χ q)) ↑(χ s))) + (∑ i ∈ range nK, kco i) * (10 * ⟪Φ, Φ⟫) - 2 * ∑ k ∈ range nH, ⟪O k, Eop m Φ (f k)⟫ + ∑ k ∈ range nH, ∑ l ∈ range nH, KH k l * ⟪O k, O l⟫
  simp only [c, d, mul_add, mul_ite, mul_zero, sum_add_distrib, sum_sub_distrib, sum_ite_irrel, sum_const_zero, sum_cut F.2.2.2.2.1.1, e, ← mul_assoc _ _ ⟪Φ, Φ⟫, ← sum_mul] at h
  --> h : 0 ≤ … + (∑ i ∈ range nK, kco i) * 10 * ⟪Φ, Φ⟫ - 2 * (∑ x ∈ range nH, qh x * T1 m Φ (f x) - ∑ i ∈ range nY, ∑ b ∈ range m, T1 m Φ fun p q => yc i b p * f i b q) + ((∑ i ∈ range nH, ∑ i_1 ∈ range nH, KH i i_1 * (qh i * qh i_1)) * ⟪Φ, Φ⟫ + GZ n Φ ZY)
  simp only [T1_sub, T1_sum, T1_mul, Ehar]; simp only [f] at h; linarith
end

end QM
end

noncomputable section
namespace QM
open Finset MeasureTheory Real Numerics
open scoped RealInnerProductSpace

/-! ## Assembling the lower bounds -/
lemma qf_add (N c) (A B : ℕ → ℕ → ℝ) : qf N (fun p q => A p q + B p q) c = qf N A c + qf N B c := by simp only [qf, add_mul, sum_add_distrib]
lemma qf_sub (N c) (A B : ℕ → ℕ → ℝ) : qf N (fun p q => A p q - B p q) c = qf N A c - qf N B c := by simp only [qf, sub_mul, sum_sub_distrib]
lemma qf_mul (N c k) (A : ℕ → ℕ → ℝ) : qf N (fun p q => k * A p q) c = k * qf N A c := by unfold qf; /-> ⊢ ∑ p ∈ range N, ∑ q ∈ range N, (fun p q => k * A p q) p q * (c p * c q) = k * ∑ p ∈ range N, ∑ q ∈ range N, A p q * (c p * c q) -/ sums
lemma qf_sum (N c) (s : Finset ℕ) (A : ℕ → ℕ → ℕ → ℝ) : qf N (fun p q => ∑ i ∈ s, A i p q) c = ∑ i ∈ s, qf N (A i) c := by unfold qf; /-> ⊢ ∑ p ∈ range N, ∑ q ∈ range N, (fun p q => ∑ i ∈ s, A i p q) p q * (c p * c q) = ∑ i ∈ s, ∑ p ∈ range N, ∑ q ∈ range N, A i p q * (c p * c q) -/ sums
lemma qf_cut {a N} (h : a ≤ N) (c) (A : ℕ → ℕ → ℝ) : qf N (fun p q => if p < a ∧ q < a then A p q else 0) c = qf a A c := by
  simp only [qf, ite_and, ite_mul, zero_mul, sum_ite_irrel, sum_const_zero, sum_cut h]
lemma qf_dl (N c) : qf N dl c = ∑ p ∈ range N, c p ^ 2 := pl0 fun p h => by rw [sum_dl h, sq]
lemma qf_mv (N c) (A B : ℕ → ℕ → ℝ) (b) : qf N (fun p q => A b p * B b q) c = mv N A c b * mv N B c b := by unfold qf mv; /-> ⊢ ∑ p ∈ range N, ∑ q ∈ range N, (fun p q => A b p * B b q) p q * (c p * c q) = (∑ p ∈ range N, A b p * c p) * ∑ p ∈ range N, B b p * c p -/ sums
lemma sum_k3 (f : Fin 3 → ℝ) : ∑ k, f k = ∑ k ∈ range 3, f (k3 k) := by rw [sum_range]; /-> ⊢ ∑ k, f k = ∑ i, f (k3 ↑i) -/ exact pl0 fun k _ => by fin_cases k <;> rfl
def hone (χ : ℕ → NF) (m p q : ℕ) : ℝ := 1 / 2 * ⟪grad (χ p), grad (χ q)⟫ - nuc (mu (χ p) (χ q)) +
  (∑ k ∈ range nH, qh k * ⟪(ga (nU + k)).1, mu (χ p) (χ q)⟫ - ∑ k ∈ range nY, ∑ b ∈ range m, yc k b p * ⟪(ga (nU + k)).1, mu (χ b) (χ q)⟫)
def Dm (χ : ℕ → NF) (k p q : ℕ) : ℝ := ⟪(χ p).1, DD (k3 k) (χ q)⟫
lemma T2_psd {N Φ} {W : ℕ → ℕ → ℕ → ℕ → ℝ} (h : Numerics.psd (N * N) fun a b => W (a / N) (a % N) (b / N) (b % N) + W (a % N) (a / N) (b % N) (b / N)) : 0 ≤ T2 N Φ W := by
  have a := T2_pos (n := N) (Φ := Φ) (W := fun p q r s => W p q r s + W q p s r) fun G => (psd_qf h fun a => G (a / N) (a % N)).trans_eq (by
    --> G : ℕ → ℕ → ℝ
    --> ⊢ (qf (N * N) (fun a b => W (a / N) (a % N) (b / N) (b % N) + W (a % N) (a / N) (b % N) (b / N)) fun a => G (a / N) (a % N)) = Q4 N (fun p q r s => W p q r s + W q p s r) G G
    rw [Q4, ← sum_flat]; /-> ⊢ … = ∑ a ∈ range (N * N), ∑ r ∈ range N, ∑ s ∈ range N, (W (a / N) (a % N) r s + W (a % N) (a / N) s r) * (G (a / N) (a % N) * G r s) -/ exact pl0 fun a _ => by rw [← sum_flat])
  --> a : 0 ≤ T2 N Φ fun p q r s => W p q r s + W q p s r
  have b : T2 N Φ (fun p q r s => W q p s r) = T2 N Φ W := by
    unfold T2; rw [sum_comm]; refine pl0 fun p _ => pl0 fun q _ => ?_
    --> p : ℕ;  x✝¹ : p ∈ range N;  q : ℕ;  x✝ : q ∈ range N
    --> ⊢ ∑ r ∈ range N, ∑ s ∈ range N, (fun p q r s => W q p s r) q p r s * g2 Φ q p r s = ∑ r ∈ range N, ∑ s ∈ range N, W p q r s * g2 Φ p q r s
    rw [sum_comm]; /-> ⊢ ∑ y ∈ range N, ∑ x ∈ range N, (fun p q r s => W q p s r) q p x y * g2 Φ q p x y = … -/ exact pl0 fun r _ => pl0 fun s _ => by rw [g2_swap]
  rw [T2_add, b] at a; /-> a : 0 ≤ T2 N Φ W + T2 N Φ W -/ linarith

section
variable (F : Facts)
include F
lemma ss_pos {d} (h : d < 2) : 0 ≤ ss d ∧ 0 < lam d / 2 + ss d := by
  obtain ⟨a, b, c, -⟩ := F.2.2.2.2.2.2.2.2.2.2.2.2.2.2.2.2.2.2.2.2.2.2.1
  --> a : 0 < lam 0;  b : lam 1 < 0;  c : 0 < lam 1 / 2 + par 0
  interval_cases d <;> simp only [ss, if_true, one_ne_zero, if_false] <;> constructor <;> linarith

set_option maxHeartbeats 1000000 in
lemma one_vec {χ m} (ho : ON χ m) (hm : nU ≤ m) (he : ∀ p < nU, χ p = φo p) {q d} (hq : q < 3) (h2 : min q 1 = d) (c : ℕ → ℝ) :
    Lam q * qf m dl c + qf nB (MB q) c + ∑ k ∈ range 3, ∑ a ∈ range m, pterm (lam d) (ss d) (wb q a)
      (mv m (Dm χ k) c a) (mv m (DA k) c a) (mv m (gA d k) c a) (mv m (gR k) c a) ≤ qf m (hone χ m) c := by
  obtain ⟨n5, nb, nu⟩ := F.2.2.2.2.2.2.2.2.2.2.2.2.2.2.2.1
  --> n5 : 5 ≤ n;  nb : n ≤ nB;  nu : nB ≤ nU
  have nn := nb.trans nu
  --> nn : n ≤ nU
  have y {p} (h : p ∈ range nU) : ⟪(φo p).1, (lc χ m c).1⟫ = c p := by rw [← he p (mem_range.1 h), lc_ip ho c ((mem_range.1 h).trans_le hm)]
  have z' (k a) : mv m (Dm χ k) c a = ⟪(χ a).1, DD (k3 k) (lc χ m c)⟫ := by simp only [mv, Dm, lc, map_sum, map_smul, inner_sum, inner_smul_right, mul_comm]
  have e0 : qf m dl c = ⟪(lc χ m c).1, (lc χ m c).1⟫ := by
    rw [inner_tot, lc_lin]; /-> ⊢ qf m dl c = qf m (fun i j => tot ((mu ↑(χ i)) ↑(χ j))) c -/ exact pl0 fun p a => pl0 fun q b => by rw [← ho p (mem_range.1 a) q (mem_range.1 b)]; /-> hq : q✝ < 3;  h2 : min q✝ 1 = d;  p : ℕ;  a : p ∈ range m;  b : q ∈ range m  ⊢ ⟪↑(χ p), ↑(χ q)⟫ * (c p * c q) = (fun i j => tot ((mu ↑(χ i)) ↑(χ j))) p q * (c p * c q) -/ rfl
  have e1 : qf m (hone χ m) c = 1 / 2 * ⟪grad (lc χ m c), grad (lc χ m c)⟫ - nuc (mu (lc χ m c) (lc χ m c)) +
      (∑ k ∈ range nH, qh k * ⟪(ga (nU + k)).1, mu (lc χ m c) (lc χ m c)⟫ - ⟪∑ p ∈ range n, c p • sY p, (lc χ m c).1⟫) := by
    unfold hone; rw [qf_add, qf_sub, qf_sub, qf_mul, lc_kin, lc_lin]; congr 2
    --> ⊢ qf m (fun p q => ∑ k ∈ range nH, qh k * ⟪↑(ga (nU + k)), (mu ↑(χ p)) ↑(χ q)⟫) c = …
    · simp only [qf, lc_mu, inner_sum, inner_smul_right]; /-> ⊢ ∑ x ∈ range m, ∑ x_1 ∈ range m, (∑ k ∈ range nH, qh k * ⟪↑(ga (nU + k)), (mu ↑(χ x)) ↑(χ x_1)⟫) * (c x * c x_1) = ∑ x ∈ range nH, qh x * ∑ x_1 ∈ range m, ∑ x_2 ∈ range m, c x_1 * c x_2 * ⟪↑(ga (nU + x)), (mu ↑(χ x_1)) ↑(χ x_2)⟫ -/ sums
    --> ⊢ qf m (fun p q => ∑ k ∈ range nY, ∑ b ∈ range m, yc k b p * ⟪↑(ga (nU + k)), (mu ↑(χ b)) ↑(χ q)⟫) c = …
    rw [sum_inner, ← sum_cut (nn.trans hm)]; refine pl0 fun p _ => ?_
    --> p : ℕ;  x✝ : p ∈ range m
    --> ⊢ ∑ q ∈ range m, … p q * (c p * c q) = if p < n then ⟪c p • sY p, ↑(lc χ m c)⟫ else 0
    by_cases h : p < n; swap; /-> h : ¬p < n -/ simp [yc, h]
    --> h : p < n
    simp only [yc, h, and_true, if_true, ite_mul, zero_mul, sum_cut (nn.trans hm), sY, real_inner_smul_left, sum_inner, sum_mul, mul_sum]
    --> ⊢ ∑ x ∈ range m, ∑ x_1 ∈ range nY, ∑ i ∈ range n, yy x_1 i p * ⟪↑(ga (nU + x_1)), (mu ↑(χ i)) ↑(χ x)⟫ * (c p * c x) = ∑ x ∈ range nY, ∑ i ∈ range n, c p * (yy x i p * ⟪(mu ↑(ga (nU + x))) ↑(φo i), ↑(lc χ m c)⟫)
    refine pl1 fun k _ => pl1 fun b hb => ?_
    --> k : ℕ;  x✝ : k ∈ range nY;  b : ℕ;  hb : b ∈ range n
    --> ⊢ ∑ a ∈ range m, yy k b p * ⟪↑(ga (nU + k)), (mu ↑(χ b)) ↑(χ a)⟫ * (c p * c a) = c p * (yy k b p * ⟪(mu ↑(ga (nU + k))) ↑(φo b), ↑(lc χ m c)⟫)
    simp only [lc_val, inner_sum, inner_smul_right, ip_mu, he b ((mem_range.1 hb).trans_le nn)]; /-> ⊢ ∑ x ∈ range m, yy k b p * ⟪↑(ga (nU + k)), (mu ↑(φo b)) ↑(χ x)⟫ * (c p * c x) = c p * (yy k b p * ∑ x ∈ range m, c x * ⟪↑(ga (nU + k)), (mu ↑(φo b)) ↑(χ x)⟫) -/ sums
  generalize lc χ m c = f at *
  --> f : ↥NF;  y : ∀ {p : ℕ}, p ∈ range nU → ⟪↑(φo p), ↑f⟫ = c p
  --> z' : ∀ (k a : ℕ), mv m (Dm χ k) c a = ⟪↑(χ a), (DD (k3 k)) f⟫;  e0 : qf m dl c = ⟪↑f, ↑f⟫
  --> e1 : qf m (hone χ m) c = 1 / 2 * ⟪grad f, grad f⟫ - nuc ((mu ↑f) ↑f) + (∑ k ∈ range nH, qh k * ⟪↑(ga (nU + k)), (mu ↑f) ↑f⟫ - ⟪∑ p ∈ range n, c p • sY p, ↑f⟫)
  have R := one_raw F hq f; have Y := y_res F c f
  --> R : ∑ p ∈ range nU, ⟪↑(φo p), ↑f⟫ * (2 * ∑ k ∈ range 3, ∑ b ∈ range nU, Gq q p k b * ⟪↑(φo b), (DD (k3 k)) f⟫ + ∑ r ∈ range nU, Mq q p r * ⟪↑(φo r), ↑f⟫) + sb q * (1 / eta - 1) * ∑ k ∈ range 3, ∑ i ∈ range 5, ⟪↑(φo i), (DD (k3 k)) f⟫ * ⟪↑(φo i), (DD (k3 k)) f⟫ ≤ qt q * ⟪grad f, grad f⟫ - nuc ((mu ↑f) ↑f) + ∑ k ∈ range nH, qh k * ⟪↑(ga (nU + k)), (mu ↑f) ↑f⟫ - (Lam q + kpr) * ⟪↑f, ↑f⟫
  --> Y : ⟪∑ p ∈ range n, c p • sY p, ↑f⟫ ≤ ∑ b ∈ range nU, ⟪↑(φo b), ↑f⟫ * mv n SY c b + kpr * (⟪↑f, ↑f⟫ - ∑ b ∈ range nU, ⟪↑(φo b), ↑f⟫ ^ 2) + 1 / (4 * kpr) * (qf n NS c - ∑ b ∈ range nU, mv n SY c b ^ 2)
  simp (config := { contextual := true }) only [y] at R Y
  --> R : ∑ x ∈ range nU, c x * (2 * ∑ k ∈ range 3, ∑ b ∈ range nU, Gq q x k b * ⟪↑(φo b), (DD (k3 k)) f⟫ + ∑ x_1 ∈ range nU, Mq q x x_1 * c x_1) + … ≤ …
  --> Y : ⟪∑ p ∈ range n, c p • sY p, ↑f⟫ ≤ ∑ x ∈ range nU, c x * mv n SY c x + kpr * (⟪↑f, ↑f⟫ - ∑ x ∈ range nU, c x ^ 2) + …
  let z (k a) := ⟪(φo a).1, DD (k3 k) f⟫
  have r : ∑ p ∈ range nU, c p * (2 * ∑ k ∈ range 3, ∑ b ∈ range nU, Gq q p k b * ⟪(φo b).1, DD (k3 k) f⟫ + ∑ r ∈ range nU, Mq q p r * c r) =
      2 * ∑ k ∈ range 3, ∑ b ∈ range nU, z k b * mv nU (fun b p => Gq q p k b) c b + qf nU (Mq q) c := by
    simp only [mul_add, sum_add_distrib, mv, qf, z]; /-> ⊢ ∑ x ∈ range nU, c x * (2 * ∑ k ∈ range 3, ∑ b ∈ range nU, Gq q x k b * ⟪↑(φo b), (DD (k3 k)) f⟫) + ∑ x ∈ range nU, c x * ∑ r ∈ range nU, Mq q x r * c r = 2 * ∑ x ∈ range 3, ∑ x_1 ∈ range nU, ⟪↑(φo x_1), (DD (k3 x)) f⟫ * ∑ x_2 ∈ range nU, Gq q x_2 x x_1 * c x_2 + ∑ p ∈ range nU, ∑ q_1 ∈ range nU, Mq q p q_1 * (c p * c q_1) -/ congr 1 <;> sums
  have s : qf nU (fun p r => if r < n then SY p r else 0) c = ∑ b ∈ range nU, c b * mv n SY c b := by
    simp only [qf, mv, ite_mul, zero_mul, sum_cut nn]; /-> ⊢ ∑ x ∈ range nU, ∑ i ∈ range n, SY x i * (c x * c i) = ∑ b ∈ range nU, c b * ∑ p ∈ range n, SY b p * c p -/ sums
  have t (k b) : qf nU (fun p r => DA k b p * Hq q r k b) c = mv nU (DA k) c b * mv nU (fun b r => Hq q r k b) c b := qf_mv nU c (DA k) (fun b r => Hq q r k b) b
  rw [r] at R; unfold Mq at R
  --> R : 2 * ∑ k ∈ range 3, ∑ b ∈ range nU, z k b * mv nU (fun b p => Gq q p k b) c b + qf nU (fun p r => ((∑ k ∈ range 3, ∑ b ∈ range nU, (DA k b p * Hq q r k b + gR k b p * ((ss (min q 1) + wb q b) * gR k b r)) + if p < nB ∧ r < nB then MB q p r else 0) + if r < n then SY p r else 0) - kpr * de p r + 1 / (4 * kpr) * if p < n ∧ r < n then NS p r - ∑ b ∈ range nU, SY b p * SY b r else 0) c + … ≤ …
  simp only [h2, mul_left_comm (gR _ _ _) (ss d + _), qf_add, qf_sub, qf_sum, qf_mul, qf_cut nn, qf_cut nu, s, t, de_eq, qf_dl, qf_mv] at R
  --> R : … + (∑ x ∈ range 3, ∑ x_1 ∈ range nU, (mv nU (DA x) c x_1 * mv nU (fun b r => Hq q r x b) c x_1 + (ss d + wb q x_1) * (mv nU (gR x) c x_1 * mv nU (gR x) c x_1)) + qf nB (MB q) c + ∑ b ∈ range nU, c b * mv n SY c b - kpr * ∑ p ∈ range nU, c p ^ 2 + 1 / (4 * kpr) * (qf n NS c - ∑ x ∈ range nU, mv n SY c x * mv n SY c x)) + … ≤ …
  obtain ⟨s0, s1⟩ := ss_pos F (d := d) (by omega)
  --> s0 : 0 ≤ ss d;  s1 : 0 < lam d / 2 + ss d
  have s2 : 0 ≤ sb q := by have := F.2.2.2.2.2.2.2.2.2.2.2.2.2.2.2.2.2.2.2.2.2.2.1.2.2.2.1; rw [sb, h2]; /-> this : 0 < eta  ⊢ 0 ≤ ss d * if q = 2 then 9 else 9 * eta -/ split_ifs <;> positivity
  have P (k) (_ : k ∈ range 3) : ∑ a ∈ range m, pterm (lam d) (ss d) (wb q a) (mv m (Dm χ k) c a) (mv m (DA k) c a) (mv m (gA d k) c a) (mv m (gR k) c a) ≤
      (lam d / 2 + ss d + sb q) * ⟪DD (k3 k) f, DD (k3 k) f⟫ + ∑ a ∈ range 5, sb q * (1 / eta - 1) * (z k a * z k a) + ∑ b ∈ range nU,
      (2 * (z k b * mv nU (fun b p => Gq q p k b) c b) + (mv nU (DA k) c b * mv nU (fun b r => Hq q r k b) c b + (ss d + wb q b) * (mv nU (gR k) c b * mv nU (gR k) c b))) := by
    grw [← bessel ho]
    --> ⊢ … ≤ (lam d / 2 + ss d + sb q) * ∑ p ∈ range m, ⟪↑(χ p), (DD (k3 k)) f⟫ ^ 2 + … + …
    rw [← sum_cut hm, ← sum_cut (by omega : 5 ≤ m), mul_sum, ← sum_add_distrib, ← sum_add_distrib]
    --> ⊢ … ≤ ∑ x ∈ range m, (((lam d / 2 + ss d + sb q) * ⟪↑(χ x), (DD (k3 k)) f⟫ ^ 2 + if x < 5 then sb q * (1 / eta - 1) * (z k x * z k x) else 0) + if x < nU then 2 * (z k x * mv nU (fun b p => Gq q p k b) c x) + (mv nU (DA k) c x * mv nU (fun b r => Hq q r k b) c x + (ss d + wb q x) * (mv nU (gR k) c x * mv nU (gR k) c x)) else 0)
    refine le_of_eq (pl0 fun a _ => ?_)
    --> a : ℕ;  x✝ : a ∈ range m
    --> ⊢ … = ((lam d / 2 + ss d + sb q) * ⟪↑(χ a), (DD (k3 k)) f⟫ ^ 2 + if a < 5 then sb q * (1 / eta - 1) * (z k a * z k a) else 0) + if a < nU then 2 * (z k a * mv nU (fun b p => Gq q p k b) c a) + (mv nU (DA k) c a * mv nU (fun b r => Hq q r k b) c a + (ss d + wb q a) * (mv nU (gR k) c a * mv nU (gR k) c a)) else 0
    by_cases h : a < nU
    --> h : a < nU
    · have x {A : ℕ → ℕ → ℝ} (h : ∀ p, ¬p < nU → A a p = 0) : mv m A c a = mv nU A c a := by
        rw [mv, mv, ← sum_cut hm]; /-> ⊢ ∑ p ∈ range m, A a p * c p = ∑ i ∈ range m, if i < nU then A a i * c i else 0 -/ exact pl0 fun p _ => by split_ifs with k; rfl; /-> x✝² : k✝ ∈ range 3;  p : ℕ;  x✝ : p ∈ range m;  k : ¬p < nU  ⊢ A a p * c p = 0 -/ simp [h p k]
      have g : mv nU (fun b p => Gq q p k b) c a = mv nU (gA d k) c a - ss d * mv nU (DA k) c a + wb q a * (mv nU (gR k) c a - mv nU (DA k) c a) := by
        simp only [mv, Gq, h2, mul_sum, ← sum_add_distrib, ← sum_sub_distrib]; /-> ⊢ ∑ x ∈ range nU, (gA d k a x - ss d * DA k a x + wb q a * (gR k a x - DA k a x)) * c x = ∑ x ∈ range nU, (gA d k a x * c x - ss d * (DA k a x * c x) + wb q a * (gR k a x * c x - DA k a x * c x)) -/ reorder
      have g' : mv nU (fun b p => Hq q p k b) c a = (ss d + wb q a) * mv nU (DA k) c a - 2 * mv nU (gA d k) c a - 2 * wb q a * mv nU (gR k) c a := by
        simp only [mv, Hq, h2, mul_sum, ← sum_add_distrib, ← sum_sub_distrib]; /-> ⊢ ∑ x ∈ range nU, ((ss d + wb q a) * DA k a x - 2 * gA d k a x - 2 * wb q a * gR k a x) * c x = ∑ x ∈ range nU, ((ss d + wb q a) * (DA k a x * c x) - 2 * (gA d k a x * c x) - 2 * wb q a * (gR k a x * c x)) -/ reorder
      rw [g, g', z', x (A := DA k) fun p h => if_neg (by omega), x (A := gA d k) fun p h => if_neg (by omega), x (A := gR k) fun p h => if_neg (by omega), if_pos h, he a h]
      --> ⊢ pterm (lam d) (ss d) (wb q a) ⟪↑(φo a), (DD (k3 k)) f⟫ (mv nU (DA k) c a) (mv nU (gA d k) c a) (mv nU (gR k) c a) = ((lam d / 2 + ss d + sb q) * ⟪↑(φo a), (DD (k3 k)) f⟫ ^ 2 + …) + (2 * (z k a * (mv nU (gA d k) c a - ss d * mv nU (DA k) c a + wb q a * (mv nU (gR k) c a - mv nU (DA k) c a))) + (mv nU (DA k) c a * ((ss d + wb q a) * mv nU (DA k) c a - 2 * mv nU (gA d k) c a - 2 * wb q a * mv nU (gR k) c a) + …))
      simp only [pterm, wb, z]; split_ifs <;> ring
    --> h : ¬a < nU
    · rw [z']; simp [pterm, mv, DA, gA, gR, wb, h, show ¬a < n by omega, show ¬a < nB by omega, show ¬a < 5 by omega]; /-> ⊢ lam d / 2 * (⟪↑(χ a), (DD (k3 k)) f⟫ * ⟪↑(χ a), (DD (k3 k)) f⟫) + ss d * (⟪↑(χ a), (DD (k3 k)) f⟫ * ⟪↑(χ a), (DD (k3 k)) f⟫) + sb q * ⟪↑(χ a), (DD (k3 k)) f⟫ ^ 2 = … -/ ring
  have P := sum_le_sum P
  simp only [sum_add_distrib, ← mul_sum] at P R
  --> R : … + (∑ x ∈ range 3, ∑ x_1 ∈ range nU, … + ∑ x ∈ range 3, ∑ x_1 ∈ range nU, … + qf nB (MB q) c + ∑ b ∈ range nU, c b * mv n SY c b - kpr * ∑ p ∈ range nU, c p ^ 2 + …) + … ≤ …
  rw [← sum_k3 fun k => ⟪DD k f, DD k f⟫, ← grad_ip] at P
  rw [qt, h2] at R; rw [e0, e1]; simp only [z, sq] at P R Y
  --> R : 2 * ∑ x ∈ range 3, ∑ x_1 ∈ range nU, ⟪↑(φo x_1), (DD (k3 x)) f⟫ * mv nU (fun b p => Gq q p x b) c x_1 + (… - kpr * ∑ x ∈ range nU, c x * c x + …) + … ≤ (1 / 2 - (lam d / 2 + ss d + sb q)) * ⟪grad f, grad f⟫ - nuc ((mu ↑f) ↑f) + … - (Lam q + kpr) * ⟪↑f, ↑f⟫
  --> Y : ⟪∑ p ∈ range n, c p • sY p, ↑f⟫ ≤ ∑ x ∈ range nU, c x * mv n SY c x + kpr * (⟪↑f, ↑f⟫ - ∑ x ∈ range nU, c x * c x) + 1 / (4 * kpr) * (qf n NS c - ∑ x ∈ range nU, mv n SY c x * mv n SY c x)
  --> ⊢ Lam q * ⟪↑f, ↑f⟫ + qf nB (MB q) c + … ≤ 1 / 2 * ⟪grad f, grad f⟫ - nuc ((mu ↑f) ↑f) + (∑ k ∈ range nH, qh k * ⟪↑(ga (nU + k)), (mu ↑f) ↑f⟫ - ⟪∑ p ∈ range n, c p • sY p, ↑f⟫)
  linarith

lemma mom_all {χ m} (ho : ON χ m) (hm : nU ≤ m) (he : ∀ p < nU, χ p = φo p) {Φ} (hN : HasN m 10 Φ) {d} (h2 : d < 2) :
    ∑ k ∈ range 3, (lam d / 2 * GZ n Φ (fun p q r s => DA k p q * DA k r s) - 1 / (lam d / 2 + ss d) * GZ n Φ fun p q r s => gK d k p q * gK d k r s) +
      10 * LamC d 2 * ⟪Φ, Φ⟫ + T1 n Φ (MA d 2) + T1 nB Φ (Eps d) + T1 n Φ (fun p q => dl p q * (LamC d (kind p) - LamC d 2)) +
      1 / 9 * T2 n Φ (fun p q r s => (MA d (kind q) p r - MA d 2 p r) * dl q s) ≤ T1 m Φ (hone χ m) + lam d * QF χ m Φ := by
  obtain ⟨n5, nb, nu⟩ := F.2.2.2.2.2.2.2.2.2.2.2.2.2.2.2.1
  --> n5 : 5 ≤ n;  nb : n ≤ nB;  nu : nB ≤ nU
  have nm : n ≤ m := by omega
  obtain ⟨ι, _, G, hs, e⟩ := g2_rep m Φ
  --> ι : Type;  w✝ : Fintype ι;  G : ι → ℕ → ℕ → ℝ
  --> hs : ∀ (k : ι), ∃ e, e * e = 1 ∧ ∀ (p q : ℕ), G k q p = e * G k p q
  --> e : ∀ p < m, ∀ q < m, ∀ r < m, ∀ s < m, g2 Φ p q r s = ∑ k, G k p q * G k r s
  obtain ⟨s0, s1⟩ := ss_pos F h2
  --> s0 : 0 ≤ ss d;  s1 : 0 < lam d / 2 + ss d
  have et := F.2.2.2.2.2.2.2.2.2.2.2.2.2.2.2.2.2.2.2.2.2.2.1.2.2.2.1
  --> et : 0 < eta
  have P := sum_le_sum fun k (_ : k ∈ range 3) => mom_pos hN hs e s0 s1 (β := fun b => if b < 5 then eta else 1) (fun b => by split_ifs <;> positivity)
    (D := Dm χ k) (d := DA k) (g := gA d k) (r := gR k) (fun p q => by rw [Dm, DD_anti, real_inner_comm, Dm])
    (fun p q => by simp only [DA, and_comm (a := q < n)]; split_ifs <;> simp) (fun p q => if_congr and_comm (add_comm ..) rfl) fun p q => if_congr and_comm (add_comm ..) rfl
  have c1 (k) := Eop_cut n Φ nm (A := DA k) fun p q h => if_neg h
  --> c1 : ∀ (k : ℕ), Eop m Φ (DA k) = Eop n Φ (DA k)
  have c2 (k) : Eop m Φ (fun p q => gA d k p q + lam d / 2 * DA k p q) = _ := Eop_cut n Φ nm (A := gK d k) fun p q h => by simp only [gK, gA, DA, h, if_false]; /-> k p q : ℕ;  h : ¬(p < n ∧ q < n)  ⊢ 0 + lam d / 2 * 0 = 0 -/ ring
  --> c2 : ∀ (k : ℕ), (Eop m Φ fun p q => gA d k p q + lam d / 2 * DA k p q) = Eop n Φ (gK d k)
  simp only [c1, c2, Eop_ip] at P
  rw [sum_sub_distrib, ← mul_sum, sum_comm] at P
  have Q : lam d * QF χ m Φ = ∑ k ∈ range 3, lam d / 2 * T2 m Φ fun p q r s => Dm χ k r p * Dm χ k q s := by
    rw [QF, sum_k3, mul_sum]; /-> ⊢ ∑ i ∈ range 3, lam d * (1 / 2 * T2 m Φ fun p q r s => ⟪(DD (k3 i)) (χ p), ↑(χ r)⟫ * ⟪↑(χ q), (DD (k3 i)) (χ s)⟫) = … -/ exact pl0 fun k _ => by simp only [Dm, real_inner_comm (DD _ _)]; /-> k : ℕ;  x✝ : k ∈ range 3  ⊢ lam d * (1 / 2 * T2 m Φ fun p q r s => ⟪(DD (k3 k)) (χ p), ↑(χ r)⟫ * ⟪(DD (k3 k)) (χ s), ↑(χ q)⟫) = lam d / 2 * T2 m Φ fun p q r s => ⟪(DD (k3 k)) (χ p), ↑(χ r)⟫ * ⟪(DD (k3 k)) (χ s), ↑(χ q)⟫ -/ ring
  let X (N b) (A : ℕ → ℕ → ℝ) := ∑ p ∈ range N, ∑ q ∈ range N, A p q * g2 Φ p b q b
  have O (b) (hb : b ∈ range m) : LamC d 2 * X m b dl + X n b (MA d 2) + X nB b (Eps d) +
      (if b < n then (LamC d (kind b) - LamC d 2) * X m b dl + (X n b (MA d (kind b)) - X n b (MA d 2)) else 0) + ∑ k ∈ range 3, ∑ i, ∑ a ∈ range m,
      pterm (lam d) (ss d) (9 * ss d * ((if b < 5 then eta else 1) / if a < 5 then eta else 1))
        (mv m (Dm χ k) (G i · b) a) (mv m (DA k) (G i · b) a) (mv m (gA d k) (G i · b) a) (mv m (gR k) (G i · b) a) ≤ X m b (hone χ m) := by
    have hb := mem_range.1 hb
    --> hb : b < m
    obtain ⟨k1, k2⟩ := F.2.2.2.2.2.2.2.2.2.2.2.2.2.2.2.2.2.2.2.2.2.2.2.1 d h2 (kind b) (by unfold kind; /-> ⊢ (if b < 5 then 0 else if b < n then 1 else 2) < 3 -/ split_ifs <;> omega)
    --> k1 : LamC d (kind b) ≤ Lam (if kind b = 0 then d else 2 * d)
    --> k2 : psd nB fun p r => MB (if kind b = 0 then d else 2 * d) p r + (Lam (if kind b = 0 then d else 2 * d) - LamC d (kind b)) * de p r - Eps d p r - if p < n ∧ r < n then MA d (kind b) p r else 0
    have k0 : kind b = 0 ↔ b < 5 := by unfold kind; /-> ⊢ (if b < 5 then 0 else if b < n then 1 else 2) = 0 ↔ b < 5 -/ split_ifs <;> simp [*]
    simp only [k0] at k1 k2
    --> k1 : LamC d (kind b) ≤ Lam (if b < 5 then d else 2 * d)
    --> k2 : psd nB fun p r => MB (if b < 5 then d else 2 * d) p r + (Lam (if b < 5 then d else 2 * d) - LamC d (kind b)) * de p r - Eps d p r - …
    have v := sum_le_sum (s := univ) fun i _ => one_vec F ho hm he (q := if b < 5 then d else 2 * d) (d := d) (by split_ifs <;> omega) (by split_ifs <;> omega) (G i · b)
    --> v : ∑ i, (((Lam (if b < 5 then d else 2 * d) * qf m dl fun x => G i x b) + qf nB (MB (if b < 5 then d else 2 * d)) fun x => G i x b) + ∑ k ∈ range 3, ∑ a ∈ range m, pterm (lam d) (ss d) (wb (if b < 5 then d else 2 * d) a) (mv m (Dm χ k) (fun x => G i x b) a) (mv m (DA k) (fun x => G i x b) a) (mv m (gA d k) (fun x => G i x b) a) (mv m (gR k) (fun x => G i x b) a)) ≤ ∑ i, qf m (hone χ m) fun x => G i x b
    have w (a) : wb (if b < 5 then d else 2 * d) a = 9 * ss d * ((if b < 5 then eta else 1) / if a < 5 then eta else 1) := by
      clear * - h2 et
      interval_cases d <;> by_cases x : b < 5 <;> by_cases y : a < 5 <;> simp [wb, sb, ss, x, y, -mul_eq_mul_right_iff] <;> field_simp
    have k2 := sum_nonneg (s := univ) fun i _ => psd_qf k2 (G i · b)
    --> k2 : 0 ≤ ∑ i, qf nB (fun p r => …) fun x => G i x b
    have k3 : ∑ i, qf nB dl (G i · b) ≤ ∑ i, qf m dl (G i · b) := sum_le_sum fun i _ => by
      --> i : ι;  x✝ : i ∈ univ  ⊢ (qf nB dl fun x => G i x b) ≤ qf m dl fun x => G i x b
      rw [qf_dl, qf_dl]; /-> ⊢ ∑ p ∈ range nB, G i p b ^ 2 ≤ ∑ p ∈ range m, G i p b ^ 2 -/ exact sum_le_sum_of_subset_of_nonneg (range_mono (nu.trans hm)) fun _ _ _ => sq_nonneg _
    have k3 := mul_le_mul_of_nonneg_left k3 (sub_nonneg.2 k1)
    --> k3 : ((Lam (if b < 5 then d else 2 * d) - LamC d (kind b)) * ∑ i, qf nB dl fun x => G i x b) ≤ (Lam (if b < 5 then d else 2 * d) - LamC d (kind b)) * ∑ i, qf m dl fun x => G i x b
    simp only [qf_add, qf_sub, qf_mul, qf_cut nb] at k2
    --> k2 : 0 ≤ ∑ x, ((((qf nB (MB (if b < 5 then d else 2 * d)) fun x_1 => G x x_1 b) + … * qf nB de fun x_1 => G x x_1 b) - qf nB (Eps d) fun x_1 => G x x_1 b) - qf n (MA d (kind b)) fun x_1 => G x x_1 b)
    simp only [w, de_eq, sum_add_distrib, sum_sub_distrib, ← mul_sum, ← rep2 e le_rfl hb, ← rep2 e nm hb, ← rep2 e (nu.trans hm) hb] at v k2 k3
    --> k2 : 0 ≤ ∑ p ∈ range nB, ∑ q ∈ range nB, MB (if b < 5 then d else 2 * d) p q * g2 Φ p b q b + … * ∑ p ∈ range nB, ∑ q ∈ range nB, dl p q * g2 Φ p b q b - ∑ p ∈ range nB, ∑ q ∈ range nB, Eps d p q * g2 Φ p b q b - ∑ p ∈ range n, ∑ q ∈ range n, MA d (kind b) p q * g2 Φ p b q b
    --> k3 : … * ∑ p ∈ range nB, ∑ q ∈ range nB, dl p q * g2 Φ p b q b ≤ … * ∑ p ∈ range m, ∑ q ∈ range m, dl p q * g2 Φ p b q b
    rw [sum_comm]; simp only [X]
    by_cases x : b < n
    --> x : b < n  ⊢ (long)
    · rw [if_pos x]; linear_combination v + k2 + k3
    --> x : ¬b < n  ⊢ (long)
    · rw [show kind b = 2 by rw [kind, if_neg (by omega), if_neg x]] at k2 k3
      --> k2 : 0 ≤ … + (Lam (if b < 5 then d else 2 * d) - LamC d 2) * … - … - ∑ p ∈ range n, ∑ q ∈ range n, MA d 2 p q * g2 Φ p b q b
      --> k3 : (Lam (if b < 5 then d else 2 * d) - LamC d 2) * … ≤ (Lam (if b < 5 then d else 2 * d) - LamC d 2) * …
      --> ⊢ (long)
      rw [if_neg x]; linear_combination v + k2 + k3
  have O := sum_le_sum O
  have t {N} (h : N ≤ m) (A) : ∑ b ∈ range m, X N b A = 9 * T1 N Φ A := by rw [T1_g2 hN h]; simp only [X]; /-> ⊢ ∑ x ∈ range m, ∑ p ∈ range N, ∑ q ∈ range N, A p q * g2 Φ p x q x = 9 * (1 / 9 * ∑ x ∈ range m, ∑ p ∈ range N, ∑ q ∈ range N, A p q * g2 Φ p x q x) -/ ring
  simp only [sum_add_distrib, sum_cut nm, ← mul_sum, t le_rfl, t nm, t (nu.trans hm), T1_dl, tr_g1 hN] at O
  have a : ∑ b ∈ range n, (LamC d (kind b) - LamC d 2) * X m b dl = 9 * T1 n Φ fun p q => dl p q * (LamC d (kind p) - LamC d 2) := by
    rw [T1, mul_sum]; refine pl0 fun b hb => ?_
    --> b : ℕ;  hb : b ∈ range n
    --> ⊢ (LamC d (kind b) - LamC d 2) * X m b dl = 9 * ∑ q ∈ range n, dl b q * (LamC d (kind b) - LamC d 2) * g1 Φ b q
    have : X m b dl = 9 * g1 Φ b b := by
      rw [← tr_g2 hN b ((mem_range.1 hb).trans_le nm)]; /-> ⊢ X m b dl = ∑ b_1 ∈ range m, g2 Φ b b_1 b b_1 -/ exact pl0 fun p hp => by rw [sum_dl hp, g2_swap]
    simp only [this, mul_assoc, sum_dl hb]; /-> ⊢ (LamC d (kind b) - LamC d 2) * (9 * g1 Φ b b) = 9 * ((LamC d (kind b) - LamC d 2) * g1 Φ b b) -/ ring
  have b : ∑ b ∈ range n, (X n b (MA d (kind b)) - X n b (MA d 2)) = T2 n Φ fun p q r s => (MA d (kind q) p r - MA d 2 p r) * dl q s := by
    rw [T2_dl fun p q r => MA d (kind q) p r - MA d 2 p r]; /-> ⊢ … = ∑ b ∈ range n, ∑ p ∈ range n, ∑ q ∈ range n, (MA d (kind b) p q - MA d 2 p q) * g2 Φ p b q b -/ simp only [X, sub_mul, sum_sub_distrib]
  rw [a, b] at O; linarith

lemma sos_all {m} (hm : n ≤ m) {Φ} (hN : HasN m 10 Φ) (d) :
    0 ≤ GZ n Φ (ZF d 0) + 2 * T1 n Φ (Z0 d) + (∑ t ∈ range (rk d 0), L0 d t ^ 2) * ⟪Φ, Φ⟫ ∧
    0 ≤ 2 * ∑ k ∈ range n, T1 n Φ (fun p q => ZF d 1 k p k q) - T2 n Φ (fun p q r s => ZF d 1 s p q r) - 1 / 2 * GZ n Φ (ZF d 1) ∧
    0 ≤ T2 n Φ (ZF d 2) + (∑ p ∈ range n, ∑ q ∈ range n, (4 * ZF d 2 p q p q - 2 * ZF d 2 p q q p)) * ⟪Φ, Φ⟫ -
      ∑ k ∈ range n, T1 n Φ fun p q => 2 * ZF d 2 k p k q + 2 * ZF d 2 p k q k - ZF d 2 k p q k - ZF d 2 p k k q := by
  let L (f) (t : ℕ × ℕ) (p q) := if cls p q % 2 = t.1 then LF d f p q t.2 else 0
  let l (t : ℕ × ℕ) := if t.1 = 0 then L0 d t.2 else 0
  have z (f) : ZF d f = fun p q r s => ∑ t ∈ range 2 ×ˢ range (rk d f), L f t p q * L f t r s := by
    funext p q r s
    --> p q r s : ℕ  ⊢ ZF d f p q r s = ∑ t ∈ range 2 ×ˢ range (rk d f), L f t p q * L f t r s
    have e : Lprod d f p q r s = ∑ t ∈ range (rk d f), LF d f p q t * LF d f r s t := by
      simp only [Lprod, Lsum, LF]
      --> ⊢ Lsc d f p q * Lsc d f r s * (↑(∑ t ∈ range (rk d f), LI d f p q t * LI d f r s t + rk d f * 67108864 * 67108864) - ↑(67108864 * (∑ t ∈ range (rk d f), LI d f p q t + ∑ t ∈ range (rk d f), LI d f r s t))) = ∑ t ∈ range (rk d f), Lsc d f p q * (↑(LI d f p q t) - 67108864) * (Lsc d f r s * (↑(LI d f r s t) - 67108864))
      induction rk d f with
      --> ⊢ Lsc d f p q * Lsc d f r s * (↑(∑ t ∈ range 0, LI d f p q t * LI d f r s t + 0 * 67108864 * 67108864) - ↑(67108864 * (∑ t ∈ range 0, LI d f p q t + ∑ t ∈ range 0, LI d f r s t))) = ∑ t ∈ range 0, …
      | zero => simp
      --> k : ℕ
      --> ih : Lsc d f p q * Lsc d f r s * (↑(∑ t ∈ range k, LI d f p q t * LI d f r s t + k * 67108864 * 67108864) - ↑(67108864 * (∑ t ∈ range k, LI d f p q t + ∑ t ∈ range k, LI d f r s t))) = ∑ t ∈ range k, Lsc d f p q * (↑(LI d f p q t) - 67108864) * (Lsc d f r s * (↑(LI d f r s t) - 67108864))
      --> ⊢ Lsc d f p q * Lsc d f r s * (↑(∑ t ∈ range (k + 1), LI d f p q t * LI d f r s t + (k + 1) * 67108864 * 67108864) - ↑(67108864 * (∑ t ∈ range (k + 1), LI d f p q t + ∑ t ∈ range (k + 1), LI d f r s t))) = ∑ t ∈ range (k + 1), …
      | succ k ih => simp only [sum_range_succ, ← ih]; push_cast; ring
    rcases Nat.mod_two_eq_zero_or_one (cls p q) with a | a <;> rcases Nat.mod_two_eq_zero_or_one (cls r s) with b | b <;>
      simp [ZF, e, L, sum_product, sum_range_succ, a, b]
  have z0 : Z0 d = fun p q => ∑ t ∈ range 2 ×ˢ range (rk d 0), l t * L 0 t p q := by
    funext p q
    --> p q : ℕ  ⊢ Z0 d p q = ∑ t ∈ range 2 ×ˢ range (rk d 0), l t * L 0 t p q
    rcases Nat.mod_two_eq_zero_or_one (cls p q) with a | a <;> simp [Z0, L, l, sum_product, sum_range_succ, a]
  have z1 : ∑ t ∈ range (rk d 0), L0 d t ^ 2 = ∑ t ∈ range 2 ×ˢ range (rk d 0), l t ^ 2 := by simp [l, sum_product, sum_range_succ]
  have a := sum_nonneg (s := range 2 ×ˢ range (rk d 0)) fun t _ => G1_pos n Φ (L 0 t) (l t)
  --> a : 0 ≤ ∑ i ∈ range 2 ×ˢ range (rk d 0), (((GZ n Φ fun p q r s => L 0 i p q * L 0 i r s) + 2 * T1 n Φ fun p q => l i * L 0 i p q) + l i ^ 2 * ⟪Φ, Φ⟫)
  have b := sum_nonneg (s := range 2 ×ˢ range (rk d 1)) fun t _ => G3_pos n Φ (L 1 t)
  --> b : 0 ≤ ∑ i ∈ range 2 ×ˢ range (rk d 1), (((2 * ∑ k ∈ range n, T1 n Φ fun p q => L 1 i k p * L 1 i k q) - T2 n Φ fun p q r s => L 1 i s p * L 1 i q r) - 1 / 2 * GZ n Φ fun p q r s => L 1 i p q * L 1 i r s)
  have c := sum_nonneg (s := range 2 ×ˢ range (rk d 2)) fun t _ => Q_pos n Φ (L 2 t)
  --> c : 0 ≤ ∑ i ∈ range 2 ×ˢ range (rk d 2), ((T2 n Φ fun p q r s => L 2 i p q * L 2 i r s) + (∑ p ∈ range n, ∑ q ∈ range n, (4 * (L 2 i p q * L 2 i p q) - 2 * (L 2 i p q * L 2 i q p))) * ⟪Φ, Φ⟫ - ∑ k ∈ range n, T1 n Φ fun p q => 2 * (L 2 i k p * L 2 i k q) + 2 * (L 2 i p k * L 2 i q k) - L 2 i k p * L 2 i q k - L 2 i p k * L 2 i k q)
  simp only [z, z0, z1, GZ, T1_add, T1_sub, T1_mul, T1_sum, T2_sum, sum_add_distrib, sum_sub_distrib, ← mul_sum, ← sum_mul, sum_comm (γ := ℕ) (α := ℕ × ℕ)] at a b c ⊢
  --> a : 0 ≤ ((∑ x ∈ range 2 ×ˢ range (rk d 0), ∑ x_1 ∈ range n, T1 n Φ fun p q => L 0 x x_1 p * L 0 x x_1 q) + ∑ x ∈ range 2 ×ˢ range (rk d 0), T2 n Φ fun p q r s => L 0 x r p * L 0 x q s) + 2 * ∑ i ∈ range 2 ×ˢ range (rk d 0), l i * T1 n Φ (L 0 i) + (∑ i ∈ range 2 ×ˢ range (rk d 0), l i ^ 2) * ⟪Φ, Φ⟫
  --> b : 0 ≤ ((2 * ∑ i ∈ range 2 ×ˢ range (rk d 1), …) - ∑ x ∈ range 2 ×ˢ range (rk d 1), T2 n Φ fun p q r s => L 1 x s p * L 1 x q r) - 1 / 2 * ((∑ i ∈ range 2 ×ˢ range (rk d 1), ∑ k ∈ range n, T1 n Φ fun p q => L 1 i k p * L 1 i k q) + ∑ x ∈ range 2 ×ˢ range (rk d 1), T2 n Φ fun p q r s => L 1 x r p * L 1 x q s)
  --> ⊢ (long)
  exact ⟨a, b, c⟩

set_option maxHeartbeats 1000000 in
theorem lower_all {d} (h2 : d < 2) {ψ} (h : Mol.IsState ψ) : Low d ≤ Mol.energy ψ + lam d * momentumCorrelation ψ := by
  refine lower_red (φo_on F) _ _ (fun χ m Φ hm ho he hN => ?_) h
  --> χ : ℕ → ↥NF;  m : ℕ;  Φ : FS;  hm : nU ≤ m;  ho : ON χ m;  he : ∀ p < nU, χ p = φo p
  --> hN : HasN m 10 Φ  ⊢ Low d * ⟪Φ, Φ⟫ ≤ EF χ m Φ + lam d * QF χ m Φ
  have nm : n ≤ m := by have := F.2.2.2.2.2.2.2.2.2.2.2.2.2.2.2.1; /-> this : 5 ≤ n ∧ n ≤ nB ∧ nB ≤ nU -/ omega
  have a := baz_all F ho hm he hN h2; have b := w_all F ho hm hN; have c := mom_all F ho hm he hN h2
  --> b : (T1 m Φ fun p q => ∑ k ∈ range nH, qh k * ⟪↑(ga (nU + k)), (mu ↑(χ p)) ↑(χ q)⟫ - ∑ k ∈ range nY, ∑ b ∈ range m, yc k b p * ⟪↑(ga (nU + k)), (mu ↑(χ b)) ↑(χ q)⟫) - Ehar * ⟪Φ, Φ⟫ - 1 / 2 * GZ n Φ ZY ≤ 1 / 2 * ∑ k ∈ range nK, kco k * T2 m Φ fun p q r s => kint (fun r => rexp (-kal k * r ^ 2)) ((mu ↑(χ p)) ↑(χ r)) ((mu ↑(χ q)) ↑(χ s))
  --> c : ((∑ k ∈ range 3, ((lam d / 2 * GZ n Φ fun p q r s => DA k p q * DA k r s) - 1 / (lam d / 2 + ss d) * GZ n Φ fun p q r s => gK d k p q * gK d k r s) + 10 * LamC d 2 * ⟪Φ, Φ⟫ + T1 n Φ (MA d 2) + T1 nB Φ (Eps d) + T1 n Φ fun p q => dl p q * (LamC d (kind p) - LamC d 2)) + 1 / 9 * T2 n Φ fun p q r s => (MA d (kind q) p r - MA d 2 p r) * dl q s) ≤ T1 m Φ (hone χ m) + lam d * QF χ m Φ
  obtain ⟨s1, s2, s3⟩ := sos_all F nm hN d
  --> s1 : 0 ≤ GZ n Φ (ZF d 0) + 2 * T1 n Φ (Z0 d) + (∑ t ∈ range (rk d 0), L0 d t ^ 2) * ⟪Φ, Φ⟫
  --> s2 : 0 ≤ ((2 * ∑ k ∈ range n, T1 n Φ fun p q => ZF d 1 k p k q) - T2 n Φ fun p q r s => ZF d 1 s p q r) - 1 / 2 * GZ n Φ (ZF d 1)
  --> s3 : 0 ≤ T2 n Φ (ZF d 2) + (∑ p ∈ range n, ∑ q ∈ range n, (4 * ZF d 2 p q p q - 2 * ZF d 2 p q q p)) * ⟪Φ, Φ⟫ - ∑ k ∈ range n, T1 n Φ fun p q => 2 * ZF d 2 k p k q + 2 * ZF d 2 p k q k - ZF d 2 k p q k - ZF d 2 p k k q
  have s4 := sum_le_sum (s := range n) fun t _ => (N_pos hN nm (LN d 0 · t)).1
  --> s4 : (∑ i ∈ range n, T2 n Φ fun p q r s => LN d 0 p i * LN d 0 r i * dl q s) ≤ ∑ i ∈ range n, 9 * T1 n Φ fun p q => LN d 0 p i * LN d 0 q i
  have s5 := sum_le_sum (s := range n) fun t _ => (N_pos hN nm (LN d 1 · t)).2
  --> s5 : ∑ i ∈ range n, ((9 * T1 n Φ fun p q => LN d 1 p i * LN d 1 q i) - T2 n Φ fun p q r s => LN d 1 p i * LN d 1 r i * dl q s) ≤ ∑ i ∈ range n, (2 * ∑ p ∈ range n, LN d 1 p i * LN d 1 p i) * (10 * ⟪Φ, Φ⟫ - T1 n Φ dl)
  have s6 := mul_nonneg (sq_nonneg (LS d)) (S_pos hN nm)
  --> s6 : 0 ≤ LS d ^ 2 * ((T2 n Φ fun p q r s => dl p r * dl q s) - 18 * T1 n Φ dl + 90 * ⟪Φ, Φ⟫)
  simp only [sum_sub_distrib, ← mul_sum, ← sum_mul, ← T1_sum, ← T2_sum, ← ZN.eq_1] at s4 s5
  --> s4 : (T2 n Φ fun p q r s => ZN d 0 p r * dl q s) ≤ 9 * T1 n Φ fun p q => ZN d 0 p q
  --> s5 : ((9 * T1 n Φ fun p q => ZN d 1 p q) - T2 n Φ fun p q r s => ZN d 1 p r * dl q s) ≤ (2 * ∑ i ∈ range n, …) * (10 * ⟪Φ, Φ⟫ - T1 n Φ dl)
  rw [sum_comm] at s5; simp only [← ZN.eq_1] at s5
  --> s5 : … ≤ (2 * ∑ x ∈ range n, ZN d 1 x x) * (10 * ⟪Φ, Φ⟫ - T1 n Φ dl)
  obtain ⟨p1, p2⟩ := F.2.2.2.2.2.2.2.2.2.2.2.2.2.2.2.2.2.2.2.2.2.2.2.2.1 d h2
  --> p1 : psd n fun p q => Atot d p q - 2 * Z0 d p q
  --> p2 : psd (n * n) fun a b => Wtot d (a / n) (a % n) (b / n) (b % n) + Wtot d (a % n) (a / n) (b % n) (b / n)
  have p1 := T1_pos hN nm (psd_qf p1)
  --> p1 : 0 ≤ T1 n Φ fun p q => Atot d p q - 2 * Z0 d p q
  have p2 := T2_psd (N := n) (Φ := Φ) (W := Wtot d) p2
  --> p2 : 0 ≤ T2 n Φ (Wtot d)
  have k : ∑ k, 1 / 2 * T1 m Φ (fun p q => ⟪DD k (χ p), DD k (χ q)⟫) = 1 / 2 * T1 m Φ fun p q => ⟪grad (χ p), grad (χ q)⟫ := by
    simp only [grad_ip, T1_sum, mul_sum]
  rw [EF, k, enuc_eq, Low]
  unfold Wtot at p2; unfold hone at c
  --> c : … ≤ (T1 m Φ fun p q => 1 / 2 * ⟪grad (χ p), grad (χ q)⟫ - nuc ((mu ↑(χ p)) ↑(χ q)) + (∑ k ∈ range nH, qh k * ⟪↑(ga (nU + k)), (mu ↑(χ p)) ↑(χ q)⟫ - ∑ k ∈ range nY, ∑ b ∈ range m, yc k b p * ⟪↑(ga (nU + k)), (mu ↑(χ b)) ↑(χ q)⟫)) + lam d * QF χ m Φ
  --> p2 : 0 ≤ T2 n Φ fun p q r s => ((Wbaz p q r s + if r < 5 ∧ s < 5 then Res d p q r s else 0) - if p < 5 ∧ q < 5 ∧ r < 5 ∧ s < 5 then Cost d p q r s else 0) + ZG d r p q s + ZF d 1 s p q r - ZF d 2 p q r s + (ZN d 0 p r - ZN d 1 p r - LS d ^ 2 * de p r) * de q s + 1 / 9 * ((MA d (kind q) p r - MA d 2 p r) * de q s)
  --> ⊢ (long)
  simp only [Atot, ZG, de_eq, T1_add, T1_sub, T1_mul, T1_sum] at p1
  simp only [ZG, de_eq, sub_mul _ _ (dl _ _), mul_assoc (LS d ^ 2), T2_add, T2_sub, T2_mul, T2_sum] at p2
  simp only [GZ, T1_add, T1_sub, T1_mul, sub_mul _ _ (dl _ _), T2_sub] at b c s1 s2 s3
  --> s1 : 0 ≤ ((∑ k ∈ range n, T1 n Φ fun p q => ZF d 0 k p k q) + T2 n Φ fun p q r s => ZF d 0 r p q s) + 2 * T1 n Φ (Z0 d) + …
  --> s2 : 0 ≤ … - 1 / 2 * ((∑ k ∈ range n, T1 n Φ fun p q => ZF d 1 k p k q) + T2 n Φ fun p q r s => ZF d 1 r p q s)
  --> b : ((T1 m Φ fun p q => …) - T1 m Φ fun p q => …) - Ehar * ⟪Φ, Φ⟫ - 1 / 2 * ((∑ k ∈ range n, T1 n Φ fun p q => ZY k p k q) + T2 n Φ fun p q r s => ZY r p q s) ≤ …
  --> s3 : 0 ≤ … - ∑ x ∈ range n, ((((2 * T1 n Φ fun p => ZF d 2 x p x) + 2 * T1 n Φ fun p q => ZF d 2 p x q x) - T1 n Φ fun p q => ZF d 2 x p q x) - T1 n Φ fun p => ZF d 2 p x x)
  --> ⊢ (long)
  have three (f : ℕ → ℝ) : ∑ k ∈ range 3, f k = f 0 + f 1 + f 2 := by simp [sum_range_succ]
  simp only [three, sum_add_distrib, sum_sub_distrib, ← mul_sum] at p1 p2 c s3 ⊢
  --> s3 : 0 ≤ T2 n Φ (ZF d 2) + (4 * ∑ i ∈ range n, ∑ i_1 ∈ range n, ZF d 2 i i_1 i i_1 - 2 * ∑ i ∈ range n, ∑ i_1 ∈ range n, ZF d 2 i i_1 i_1 i) * ⟪Φ, Φ⟫ - ((((2 * ∑ i ∈ range n, T1 n Φ fun p => ZF d 2 i p i) + 2 * ∑ i ∈ range n, T1 n Φ fun p q => ZF d 2 p i q i) - ∑ x ∈ range n, T1 n Φ fun p q => ZF d 2 x p q x) - ∑ x ∈ range n, T1 n Φ fun p => ZF d 2 p x x)
  --> ⊢ (long)
  linear_combination a + b + c + s1 + s2 + s3 + s4 + s5 + s6 + p1 + p2

theorem result {lo hi : ℝ} (h : Etrial + 0.0000001 + lam 0 * lo ≤ Low 0 ∧ Etrial + 0.0000001 + lam 1 * hi < Low 1) : Claim lo ∧ ¬Claim hi := by
  obtain ⟨χ, m, ho, c, a, b⟩ := trial F
  --> χ : ℕ → ↥NF;  m : ℕ;  ho : ON χ m;  c : (Fin 10 → Fin m) → ℝ;  a : ⟪Ph c, Ph c⟫ = 1
  --> b : EF χ m (Ph c) = Etrial
  exact final_red (upper_red ho c a (by rw [b]; norm_num)) F.2.2.2.2.2.2.2.2.2.2.2.2.2.2.2.2.2.2.2.2.2.2.1.1 F.2.2.2.2.2.2.2.2.2.2.2.2.2.2.2.2.2.2.2.2.2.2.1.2.1 (fun _ => lower_all F (by omega)) (fun _ => lower_all F (by omega)) h.1 h.2
end

end QM
end

theorem main : Facts → Claim (-4.7345) ∧ ¬Claim (18.1695) :=
  fun F => QM.result F F.2.2.2.2.2.2.2.2.2.2.2.2.2.2.2.2.2.2.2.2.2.2.2.2.2.2.2.2.1
```
